# Beryllium-like iron by the Feshbach–Schur method: bounds proved in Lean

## Problem

I want a rigorous lower bound on the ground-state energy of the highly charged ion Fe²²⁺, which has four electrons around a nucleus of charge 26, and is seen in solar flares and fusion plasmas. Its configurations 1s²2s² and 1s²2p² are nearly degenerate. The Hamiltonian is the nonrelativistic Coulomb one, with a fixed point nucleus. The known value, from my own variational and coupled-cluster calculations, is -805.338 hartree.

Please use the Feshbach–Schur method, also called Löwdin's partitioning, as a rigorous form of degenerate perturbation theory. Split off a small space of hydrogen-like configurations, bound H from below on its complement, and control the coupling between the two with the Schur complement. I want the tightest bound that this approach can give.

## Result

The exact value is between -805.337903993 and -805.337885043. The bounds differ by 2.4e-8 of the size of the lower one. The known value quoted above is only approximate. The proof may go beyond the method asked for, which alone could give a much weaker bound.

## The claim in Lean 4

```lean
import Mathlib

open MeasureTheory

abbrev Space := EuclideanSpace ℝ (Fin 3)

/-- The Coulomb energy of electrons at `x`, among nuclei given as (charge, position). -/
noncomputable def potential {N : ℕ} (nuclei : List (ℝ × Space)) (x : Fin N → Space) : ℝ :=
  ∑ i, ((∑ j ∈ Finset.Iio i, 1 / ‖x i - x j‖) - (nuclei.map fun n => n.1 / ‖x i - n.2‖).sum)

noncomputable def kinetic {N : ℕ} (ψ : (Fin N → Space) → ℝ) (x : Fin N → Space) : ℝ :=
  ∑ i, ∑ k, fderiv ℝ ψ x (Pi.single i (EuclideanSpace.single k 1)) ^ 2 / 2

/-- Every state of `N` electrons, of which the first `up` have spin up, has energy at least `E`. -/
def EnergyAtLeast (N up : ℕ) (nuclei : List (ℝ × Space)) (E : ℝ) : Prop :=
  ∀ ψ : (Fin N → Space) → ℝ, ContDiff ℝ (⊤ : ℕ∞) ψ → HasCompactSupport ψ →
    (∀ i j : Fin N, i ≠ j → (i.val < up ↔ j.val < up) → ∀ x, ψ (x ∘ Equiv.swap i j) = -ψ x) →
    E * ∫ x, ψ x ^ 2 ≤ ∫ x, (kinetic ψ x + potential nuclei x * ψ x ^ 2)

/-- The charge of the nucleus. -/
noncomputable def Z : ℝ := 26

/-- The number of electrons. -/
abbrev electrons : ℕ := 4

/-- Every state has energy at least `bound`. The smallest spin projection holds a member of every
multiplet, so this assumes nothing about the spin. -/
def Claim (bound : ℝ) : Prop :=
  EnergyAtLeast electrons ((electrons + 1) / 2) [(Z, !₂[0, 0, 0])] bound
```

## Numerical facts

These assertions were checked in ball arithmetic. The proof assumes them, as the proposition `Facts` about exact real numbers, with their definitions in the namespace `Numerics`. A body of `...` stands for an array in the certificate.

```python
bits = 192
# Finite facts for the Feshbach-Schur bound with explicitly correlated pair functions. See solver/README.md.
Zc = real(26)
EL = -805.337903993
EU = -805.337885043

def par(i: Nat) -> Real: ...
def dim(i: Nat) -> Nat: ...
# Angular classes.
def aL(q: Nat) -> Nat: ...
def ae(q: Nat) -> Nat: ...
def aM(q: Nat) -> Nat: ...
def al(q: Nat, o: Nat) -> Nat: ...
def aS(q: Nat, m: Nat, n: Nat) -> Real: ...
# Channels: class, state, rank, first polynomial, first spectator matrix, orbital counts, largest degree, parities and spin weights.
def cq(h: Nat) -> Nat: ...
def cst(h: Nat) -> Nat: ...
def cR(h: Nat) -> Nat: ...
def cp(h: Nat) -> Nat: ...
def cg(h: Nat) -> Nat: ...
def cn(h: Nat, o: Nat) -> Nat: ...
def cd(h: Nat) -> Nat: ...
def ca(h: Nat, g: Nat) -> Nat: ...
def cx(h: Nat) -> Nat: ...
def cc(h: Nat) -> Nat: ...
def cw(h: Nat, i: Nat) -> Real: ...
def gdat(i: Nat, b: Nat, c: Nat) -> Real: ...
# Polynomials in r1, r2 and r12.
def pL(p: Nat) -> Nat: ...
def pE(p: Nat) -> Nat: ...
def pg(p: Nat) -> Nat: ...
def pd(p: Nat) -> Nat: ...
def pc(p: Nat) -> Nat: ...
def pz(p: Nat) -> Nat: ...
def pw(p: Nat) -> Nat: ...
def pa(p: Nat) -> Nat: ...
def ps(p: Nat) -> Real: ...
def pn(p: Nat) -> Nat: ...
def vdat(p: Nat, j: Nat) -> Real: ...
def hoff(p: Nat) -> Nat: ...
def hdat(f: Nat, i: Nat) -> Real: ...
# Spectator orbitals.
def no(l: Nat) -> Nat: ...
def na(l: Nat) -> Nat: ...
def odat(l: Nat, b: Nat, n: Nat) -> Real: ...
# Rows of the tables of partial integrals.
def rbase(p: Nat, l: Nat) -> Nat: ...
def rp(r: Nat) -> Nat: ...
def rl(r: Nat) -> Nat: ...
def rk(r: Nat) -> Nat: ...
def ra(r: Nat) -> Nat: ...
def so(p: Nat, i: Nat) -> Nat: ...
def sp(x: Nat, i: Nat) -> Nat: ...

ze = par(0)
kap = par(1)
alp = par(2)
NH = dim(0)
NP = dim(1)
NL = dim(2)
NR = dim(3)
NDG = dim(4)
NC = dim(5)
NO = dim(6)
NA = dim(7)
NG = dim(8)
NJ = dim(9)
OFF = dim(10)
NM = dim(11)
gap = -(85 / 72) * Zc ** 2 - EL
bet = 1 / (4 * alp) + alp * EL

assert 0 < ze and 0 < kap and 0 < alp and 0 < gap and 0 < Zc and 0 < par(3) and 0 < par(4)

# The three exponents of pair functions.
def zz(z: Nat) -> Real:
    return ze if z == 0 else par(3) if z == 1 else par(4)

def pid(h: Nat, t: Nat, g: Nat) -> Nat:
    return cp(h) + t * (aL(cq(h)) + 1) + g
def pl1(p: Nat) -> Nat:
    return pg(p) + pE(p)
def pl2(p: Nat) -> Nat:
    return pL(p) - pg(p) + pE(p)
def row(p: Nat, l: Nat, k: Nat, a: Nat) -> Nat:
    return rbase(p, l) + k * na(l) + a
def lsum(q: Nat) -> Nat:
    return aL(q) + 2 * ae(q) + al(q, 0) + al(q, 1)

assert all(ae(cq(h)) <= 1 and aM(cq(h)) <= 2 * lsum(cq(h)) and cw(h, 0) * cw(h, 0) == 1 and cw(h, 1) * cw(h, 1) == 1 and (cw(h, 0) == -1 and cw(h, 1) == -1 or cw(h, 3) == 0 and cw(h, 4) == 0) for h in range(NH))
assert all(al(cq(h), o) < NL and cn(h, o) <= na(al(cq(h), o)) for h in range(NH) for o in range(2))
assert all(pid(h, t, g) < NP and pL(pid(h, t, g)) == aL(cq(h)) and pE(pid(h, t, g)) == ae(cq(h)) and pg(pid(h, t, g)) == g and pd(pid(h, t, g)) == pd(pid(h, t, 0)) and pc(pid(h, t, g)) == pc(pid(h, t, 0)) and pd(pid(h, t, g)) <= cd(h) and ps(pid(h, t, g)) == cw(h, 0) * (-1) ** ae(cq(h)) and pz(pid(h, t, g)) == cx(h) and pa(pid(h, t, g)) == ca(h, g) for h in range(NH) for t in range(cR(h)) for g in range(aL(cq(h)) + 1))
assert all(pa(p) == 0 or rp(row(p, l, k, a)) == p and rl(row(p, l, k, a)) == l and rk(row(p, l, k, a)) == k and ra(row(p, l, k, a)) == a and pl2(p) + l + 2 <= OFF for p in range(NP) for l in range(NL) for k in range(min(pl2(p), l) + 1) for a in range(na(l)))

# ---- Products of spherical harmonics.
def cA(i: Nat, k: Real, n: Real) -> Real:
    return ((2 * k + 2 - n) * (2 * k + 1 - n) if i == 0 else 2 * n * (2 * k + 2 - n) if i == 1 else n * (n - 1)) / (2 * (k + 1) * (2 * k + 1))
def cB(i: Nat, k: Real) -> Real:
    return (4 * k if i == 1 else -2 * k) / (2 * k + 1)
@table(NG, 2 * NG, 2 * NG, 4 * NG, NG)
def ga0(l: Nat, m: Nat, j: Nat, n: Nat, k: Nat) -> Real:
    return (real(1) if m == 0 else 0) if l == 0 else 0 if j < l or l < k else sum(((ga0(l - 1, m - i, j, n, k) * cA(i, l - 1 + j - 2 * k, real(m + n) - 2 * k) if k < l else 0) + (0 if k == 0 else ga0(l - 1, m - i, j, n, k - 1) * cB(i, l - 1 + j - 2 * (k - 1))) if i <= m else 0) for i in range(3))
def ga(l: Nat, m: Nat, j: Nat, n: Nat, k: Nat) -> Real:
    return 0 if 2 * l < m or 2 * j < n else ga0(l, m, j, n, k) if l <= j else ga0(j, n, l, m, k)
@table(3 * NG, 6 * NG, 3 * NG)
def nn(l: Nat, m: Nat, j: Nat) -> Real:
    return (real(1) if m == 0 else 0) if l == 0 else sum((nn(l - 1, m - i, j) * cB(i, l - 1 + j - 2 * (l - 1)) if i <= m else 0) for i in range(3))
# The mean of y(l, m - a) y(j, n - b) on the sphere.
def n2(l: Nat, m: Nat, a: Nat, j: Nat, n: Nat, b: Nat) -> Real:
    return nn(l, m - a, l) if l == j and a <= m and b <= n and m + n == 2 * l + a + b else 0
def uc(e: Nat, l: Nat, j: Nat, m: Real, n: Real) -> Real:
    return 1 if e == 0 else n / j - m / l
def TT(e: Nat, l: Nat, j: Nat, M: Nat, n: Nat, la: Nat, ma: Nat, k: Nat, w: Nat) -> Real:
    return sum((uc(e, l, j, M - n - m, m) * ga(j, m, la, ma, k) * ga(l, M - n - m, j + la - 2 * k, m + ma - 2 * k, w) if n + m <= M and 2 * k <= m + ma else 0) for m in range(2 * j + 1))
def PJ(e: Nat, l: Nat, j: Nat, M: Nat, n: Nat, la: Nat, ma: Nat, lb: Nat, mb: Nat, nb: Nat, k: Nat) -> Real:
    return sum((TT(e, l, j, M, n, la, ma, k, w) * n2(l + (j + la - 2 * k) - 2 * w, M + ma, n + 2 * k + 2 * w, lb, mb, nb) if l + j + la == lb + 2 * k + 2 * w and M + ma + mb == l + j + la + lb + n + nb else 0) for w in range(min(l, j + la - 2 * k) + 1))
def So(q: Nat, o: Nat, m: Nat, n: Nat) -> Real:
    return aS(q, m, n) if o == 0 else aS(q, n, m)
def Mc(q: Nat) -> Nat:
    return 2 * lsum(q) - aM(q)
def Sc(q: Nat, o: Nat, m: Nat, n: Nat) -> Real:
    return (-1) ** (lsum(q) + aM(q) + ae(q)) * So(q, o, 2 * al(q, o) - m, 2 * al(q, 1 - o) - n)
def l1(q: Nat, g: Nat) -> Nat:
    return g + ae(q)
def l2(q: Nat, g: Nat) -> Nat:
    return aL(q) - g + ae(q)

# ---- The trial functions, from Laguerre polynomials to powers. The proof doesn't depend on what these tables hold.
@table(NG, max(NDG, NO), max(NDG, NO))
def LG(l: Nat, n: Nat, i: Nat) -> Real:
    return sqrt((2 * ze) ** (2 * l + 3) * factorial(n) / factorial(n + 2 * l + 2)) * (-2 * ze) ** i * choose(n + 2 * l + 2, n - i) / factorial(i) if i <= n else 0
@table(NL, NA, NO)
def oc(l: Nat, b: Nat, i: Nat) -> Real:
    return sum(odat(l, b, n) * LG(l, n, i) for n in range(no(l)))
def raw(f: Nat, p: Nat, i: Nat, j: Nat, c: Nat) -> Real:
    return sum(LG(pl1(p), i + a, i) * sum(LG(pl2(p), j + b, j) * hdat(f, hoff(p) + (c * pd(p) + i + a) * pd(p) + j + b) for b in range(pd(p) - c - i - j - a)) for a in range(pd(p) - c - i - j)) * ze ** c * (zz(pz(p)) / ze) ** (i + j + c + 3) if 2 * pg(p) <= pL(p) else 0
# A third function puts three electrons in the first orbital, so it cancels when the pairs are added.
def vv(p: Nat, j: Nat) -> Real:
    return oc(0, 0, j) if pw(p) == 1 else sum(vdat(p, n) * LG(0, n, j) for n in range(pn(p)))
def half(f: Nat, p: Nat, i: Nat, j: Nat, c: Nat) -> Real:
    return raw(f, p, i, j, c) if f < 2 else oc(0, 0, i) * vv(p, j) if c == 0 and i < 6 and j < pn(p) else 0
assert 6 <= no(0) and all(i < 6 or oc(0, 0, i) == 0 for i in range(no(0)))
assert all(pn(pid(h, t, g)) == 0 or lsum(cq(h)) == 0 and cw(h, 0) == 1 and cx(h) == 0 and 0 < pc(pid(h, t, g)) and 6 + pn(pid(h, t, g)) <= pd(pid(h, t, g)) and (pw(pid(h, t, g)) != 1 or pn(pid(h, t, g)) == 6) and all(b == 0 and (c == 0 or pw(pid(h, t, g)) == 1) or gdat(cg(h) + t, b, c) == 0 for b in range(cn(h, 0)) for c in range(cn(h, 1))) for h in range(NH) for t in range(cR(h)) for g in range(aL(cq(h)) + 1))
@table(3, NP, NDG, NDG, NC)
def CX(f: Nat, p: Nat, i: Nat, j: Nat, c: Nat) -> Real:
    return half(f, p, i, j, c) + ps(p) * half(f, p + pL(p) - 2 * pg(p), j, i, c) if c < pc(p) and i + j + c < pd(p) else 0

# ---- h1 + h2 - EL on a pair function. Step s moves the generator by sg - 1, and the powers by si - 2, sj - 2 and sc - 2.
def sg(s: Nat) -> Nat:
    return 0 if s == 12 else 2 if s == 13 else 1
def si(s: Nat) -> Nat:
    return 222412340222012 // 10 ** s % 10
def sj(s: Nat) -> Nat:
    return 222143204201222 // 10 ** s % 10
def sc(s: Nat) -> Nat:
    return 2 if s < 5 else 1 if s == 14 else 0
# The step's coefficient in x + y / r12 + v (1 / r1 + 1 / r2) + w (h1 + h2 - EL).
def hs(s: Nat, z: Real, x: Real, y: Real, v: Real, w: Real, e: Real, g: Real, d: Real, i: Real, j: Real, c: Real) -> Real:
    return (x - w * (z ** 2 + EL) if s == 0 else w * (z * (i + 1 + g + e + c / 2) - Zc) + v if s == 1 else -w * i * (i + 1 + 2 * (g + e) + c) / 2 if s == 2
        else w * (z * (j + 1 + d + e + c / 2) - Zc) + v if s == 3 else -w * j * (j + 1 + 2 * (d + e) + c) / 2 if s == 4
        else -w * c * (c + 1 + g + d + 2 * e + (i + j) / 2) if s == 5 else w * i * c / 2 if s == 6 else w * j * c / 2 if s == 7
        else w * z * c / 2 if s < 10 else -w * z * c / 2 if s < 12 else w * c * g if s == 12 else w * c * d if s == 13 else y)
# The families of pair functions: 0 is X, 1 is Phi, 2 is the residual, 3 and 5 are for the lower bound, and 4, 6 and 7 for the upper.
@table(8, 3)
def fx(n: Nat, f: Nat) -> Real:
    return ((1 if n == 0 else -6 * kap if n == 3 else EL - EU - 3 * alp * EL + 6 * (bet + (1 + 3 * alp) * kap) if n == 4 else 0) if f == 0 else (real(1) if n == 2 else 0) if f == 2
        else (1 if n == 1 else 2 * kap if n == 3 else -2 * (bet + (1 + 3 * alp) * kap) if n == 4 else -kap if n == 5 else bet + (1 + 3 * alp) * kap if n == 6 else 0))
@table(8, 3)
def fy(n: Nat, f: Nat) -> Real:
    return 0 if f != 1 or n < 2 or n == 7 else 1 if n < 4 else 1 - 3 * alp if n == 4 else -1
@table(8, 3)
def fw(n: Nat, f: Nat) -> Real:
    return (real(1) if n == 2 else 0) if f == 0 else 0 if f == 2 else (-2 * alp if n == 4 else alp if n == 6 else 0)
@table(8, 3)
def fv(n: Nat, f: Nat) -> Real:
    return (6 * alp * Zc if n == 4 else -1 if n == 7 else 0) if f == 0 else Zc * fw(n, f)
def src(n: Nat, f: Nat, s: Nat, p: Nat, g: Nat, i: Nat, j: Nat, c: Nat) -> Real:
    return CX(f, p - pg(p) + g, i, j, c) * hs(s, zz(pz(p)), fx(n, f), fy(n, f), fv(n, f), fw(n, f), pE(p), g, pL(p) - g, i, j, c) if g <= pL(p) and c < pc(p) and i + j + c < pd(p) else 0
# The coefficient of r1^(i - 1) r2^(j - 1) r12^(c - 1).
def cf(n: Nat, p: Nat, c: Nat, i: Nat, j: Nat) -> Real:
    return sum((src(n, f, s, p, pg(p) + 1 - sg(s), i + 1 - si(s), j + 1 - sj(s), c + 1 - sc(s)) if sg(s) <= pg(p) + 1 and si(s) <= i + 1 and sj(s) <= j + 1 and sc(s) <= c + 1 else 0) for f in range(3) for s in range(15)) if c < pc(p) + 1 and i + j + c < pd(p) + 3 else 0
@table(8, NC + 1, dim(13))
def CT(n: Nat, c: Nat, x: Nat) -> Real:
    return cf(n, sp(x, 0), c, sp(x, 1), sp(x, 2))
def CF(n: Nat, p: Nat, c: Nat, i: Nat, j: Nat) -> Real:
    return CT(n, c, so(p, i) + j) if sp(so(p, i) + j, 0) == p and sp(so(p, i) + j, 1) == i and sp(so(p, i) + j, 2) == j else cf(n, p, c, i, j)

# ---- One-electron integrals.
def mom(n: Nat, g: Real) -> Real:
    return factorial(n) / g ** (n + 1)
@table(2 * NO + 2 * NL + 4 + NJ + NM)
def mo(n: Nat) -> Real:
    return mom(n, 2 * ze)
# The orbital (s = 0), h applied to it (1), and the orbital over r (2).
@table(3, NL, NA, NO, 3)
def oh(s: Nat, l: Nat, b: Nat, n: Nat, e: Nat) -> Real:
    return oc(l, b, n) * ((real(1) if e == 2 else 0) if s == 0 else (real(1) if e == 1 else 0) if s == 2 else -real(n) * (real(n) + 1 + 2 * real(l)) / 2 if e == 0 else ze * (real(n) + 1 + l) - Zc if e == 1 else -ze ** 2 / 2)
@table(3, 3, NL, NA, NA)
def OV(s: Nat, t: Nat, l: Nat, a: Nat, b: Nat) -> Real:
    return sum(oh(s, l, a, n, e) * sum(oh(t, l, b, m, d) * mo(2 * l + (n + e - 1) + (m + d - 1)) for m in range(no(l)) for d in range(3)) for n in range(no(l)) for e in range(3))
def rate(z: Nat, s: Nat) -> Real:
    return zz(z) + s * (zz(z) + ze)
# The finite part of the integral of r^(n - 2 OFF) exp(-(rate(y, s) + rate(z, t)) r).
def fpn(m: Nat, g: Real) -> Real:
    return -log(g) if m == 0 else ((-g) ** m / factorial(m) - g * fpn(m - 1, g)) / m
@table(3, 2, 3, 2, 2 * NM + 2 * OFF + 2 * NG)
def FP(y: Nat, s: Nat, z: Nat, t: Nat, n: Nat) -> Real:
    return mom(n - 2 * OFF, rate(y, s) + rate(z, t)) if 2 * OFF <= n else fpn(2 * OFF - 1 - n, rate(y, s) + rate(z, t))

# ---- Two-electron integrals.
@table(NJ)
def nu(m: Nat) -> Real:
    return 0 if m == 0 else log(2) if m == 1 else nu(m - 2) + 1 / (real(m) - 1)
@table(2 * NJ, NJ)
def mu(n: Nat, c: Nat) -> Real:
    return (pi ** 2 / 8 if c == 0 else nu(c) / c) if n == 0 else 0 if n == 1 else mu(n - 2, c) - (1 + (-1) ** n) / (2 * (real(n) - 1) * (real(n) + c - 1))
@table(NJ, 2 * NJ, NJ)
def j1(b: Nat, n: Nat, c: Nat) -> Real:
    return sum(choose(b, i) * (-1) ** i * mu(n - b + i, c) for i in range(b + 1)) if b <= n else 0
@table(NJ, NJ, NJ)
def j2(a: Nat, b: Nat, c: Nat) -> Real:
    return sum(choose(a, i) * j1(b, b + i, c) for i in range(a + 1))
# (r1 r2)^k P_k r1^(a - 2) r2^(b - 2) r12^(c - 2) exp(-r1 - r2), where d = a + b + c + 2 k.
@table(2 * NG, NJ, NJ, NJ)
def JT(k: Nat, d: Nat, a: Nat, c: Nat) -> Real:
    return (0 if d < a + c + 2 * k else factorial(d - 1) * 2 / real(2) ** (d - c) * j2(a, d - a - c, c) if k == 0
        else ((real(k) - 1 / 2) * (JT(k - 1, d, a + 2, c) + JT(k - 1, d, a, c) - JT(k - 1, d, a, c + 2)) - (real(k) - 1) * JT(k - 2, d, a + 2, c)) / k)

# ---- A pair function integrated against an orbital in its second electron.
# The coefficients of the multipole k of r12^(c - 1), where s = 2 k + c.
@table(NC + 1, 2 * OFF + NC + 1, NC + 1)
def kc(c: Nat, s: Nat, n: Nat) -> Real:
    return ((1 / (real(s) + 1) if n == 0 else 0) if c == 0 else (real(1) if n == 0 and s == 1 else 0) if c == 1
        else (kc(c - 2, s - 2, n) - (real(s) - c) / (real(s) - c + 1) * kc(c - 2, s - 4, n) if n < c // 2 else 0) + (0 if n == 0 else kc(c - 2, s - 2, n - 1) - (real(s) - c + 2) / (real(s) - c + 1) * kc(c - 2, s, n - 1)))
def fam(f: Nat) -> Nat:
    return 0 if f == 0 else f + 2
def sh(s: Nat, c: Nat, n: Nat) -> Nat:
    return c - 2 * n if s == 0 else 2 * n
def ss(f: Nat, p: Nat, k: Nat, s: Nat, i: Nat, j: Nat) -> Real:
    return sum((CF(fam(f), p, c, i - sh(s, c, n), j - sh(1 - s, c, n)) * kc(c, 2 * k + c, n) if sh(s, c, n) <= i and sh(1 - s, c, n) <= j else 0) for c in range(pc(p) + 1) for n in range(c // 2 + 1))
assert all(sp(so(p, i) + j, 0) == p and sp(so(p, i) + j, 1) == i and sp(so(p, i) + j, 2) == j for p in range(NP) for i in range(pd(p) + 3) for j in range(pd(p) + 3 - i))
@table(3, OFF - 1, 2, dim(13))
def SS(f: Nat, k: Nat, s: Nat, x: Nat) -> Real:
    return ss(f, sp(x, 0), k, s, sp(x, 1), sp(x, 2))
@table(3, NM + NO)
def mz(z: Nat, n: Nat) -> Real:
    return mom(n, zz(z) + ze)
@table(3, NL, NA, NM, NM)
def TL(z: Nat, l: Nat, a: Nat, m: Nat, N: Nat) -> Real:
    return sum((oc(l, a, n) * mz(z, N + n) if m <= N + n else 0) for n in range(no(l))) * ((zz(z) + ze) ** m / factorial(m))
def tls(f: Nat, p: Nat, k: Nat, s: Nat, l: Nat, a: Nat, N: Nat, b: Nat, m: Nat) -> Real:
    return sum(SS(f, k, s, so(p, i) + j) * TL(pz(p), l, a, m - b - i, N + j) for i in range(min(pd(p) + 3, m + 1 - b)) for j in range(pd(p) + 3 - i))
def ln(s: Nat, d: Nat, j: Nat, l: Nat, k: Nat) -> Nat:
    return d + 3 if s == 0 else d + 3 + 2 * (j + l - k) + no(l)
def lf(f: Nat, p: Nat, l: Nat, k: Nat, a: Nat, s: Nat, m: Nat) -> Real:
    K = pl2(p) + l - 2 * k
    return (sum(SS(f, K, 0, so(p, m) + j) * TL(pz(p), l, a, 0, 2 * k + 2 * K + 1 + j) for j in range(pd(p) + 3 - m)) if s == 0
        else tls(f, p, K, 1, l, a, 2 * k, 2 * K + 1, m) - tls(f, p, K, 0, l, a, 2 * k + 2 * K + 1, 0, m)) if m < ln(s, pd(p), pl2(p), l, k) else 0
# The coefficient of r^(m + l1 - K - 2) exp(-rate(pz(p), s) r).
@table(3, NR, 2, NM)
def LF(f: Nat, r: Nat, s: Nat, m: Nat) -> Real:
    return lf(f, rp(r), rl(r), rk(r), ra(r), s, m)
def lo(i: Nat, j: Nat, l: Nat, k: Nat) -> Nat:
    return i + OFF + 2 * k - (j + l + 2)
def ug(p: Nat, l: Nat, k: Nat, r: Nat, z: Nat, t: Nat, n: Nat) -> Real:
    b = lo(pl1(p), pl2(p), l, k)
    return sum(LF(0, r, s, m) * FP(pz(p), s, z, t, b + m + n + 1) for s in range(2) for m in range(ln(s, pd(p), pl2(p), l, k)))
@table(NR, 2, dim(12))
def UG(r: Nat, t: Nat, n: Nat) -> Real:
    return ug(rp(r), rl(r), rk(r), r, 0, t, n)
@table(2, dim(14), 2, dim(12))
def UZ(z: Nat, r: Nat, t: Nat, n: Nat) -> Real:
    return ug(rp(r), rl(r), rk(r), r, z + 1, t, n)
@table(NL, NA, 3, 2, dim(12))
def OM(l: Nat, a: Nat, z: Nat, s: Nat, m: Nat) -> Real:
    return sum(oc(l, a, n) * FP(z, s, 0, 0, m + (OFF + l + n) + 2) for n in range(no(l)))

# ---- Four-electron integrals. The two correlated pairs share one electron, none, or both.
def tree(f: Nat, v: Nat, e: Nat, h: Nat, o: Nat, H: Nat, O: Nat) -> Real:
    q = cq(h)
    Q = cq(H)
    la = al(Q, O)
    lb = al(q, o)
    lc = al(q, 1 - o)
    @table(aL(q) + 1, min(aL(q) + ae(q), la) + 1, 2 * (lb + lc) + 1, 2 * la + 1, aL(q) + ae(q) + 1)
    def TA(g: Nat, k: Nat, n: Nat, m: Nat, w: Nat) -> Real:
        return TT(ae(q), l1(q, g), l2(q, g), aM(q), n, la, m, k, w) if k <= l2(q, g) and w <= l1(q, g) and ca(h, g) != 0 else 0
    @table(aL(Q) + 1, min(aL(Q) + ae(Q), lb) + 1, 2 * (la + lc) + 1, 2 * lb + 1, aL(Q) + ae(Q) + 1)
    def TB(g: Nat, k: Nat, n: Nat, m: Nat, w: Nat) -> Real:
        return TT(ae(Q), l1(Q, g), l2(Q, g), Mc(Q), n, lb, m, k, w) if k <= l2(Q, g) and w <= l1(Q, g) and ca(H, g) != 0 else 0
    @table(aL(Q) + 1, lb + 1, aL(q) + 1, la + 1)
    def A(G: Nat, K: Nat, g: Nat, k: Nat) -> Real:
        u = l2(q, g) + la - 2 * k
        U = l2(Q, G) + lb - 2 * K
        return sum((So(q, o, m, n) * Sc(Q, O, M, N) * n2(lc, n, 0, lc, N, 0) * sum((TA(g, k, m + n, M, w) * TB(G, K, M + N, m, W) * n2(l1(q, g) + u - 2 * w, aM(q) + M, m + n + 2 * k + 2 * w, l1(Q, G) + U - 2 * W, Mc(Q) + m, M + N + 2 * K + 2 * W) if l1(q, g) + u - 2 * w == l1(Q, G) + U - 2 * W else 0)
            for w in range(min(l1(q, g), u) + 1) for W in range(min(l1(Q, G), U) + 1)) if n + N == 2 * lc else 0)
            for m in range(2 * lb + 1) for n in range(2 * lc + 1) for M in range(2 * la + 1) for N in range(2 * lc + 1)) if k <= l2(q, g) and K <= l2(Q, G) and ca(h, g) != 0 and ca(H, G) != 0 else 0
    def part(t: Nat, a: Nat) -> Real:
        @table(aL(q) + 1, la + 1)
        def rw(g: Nat, k: Nat) -> Nat:
            return row(pid(h, t, g), la, k, a)
        @table(aL(Q) + 1, min(aL(Q) + ae(Q), lb) + 1, 2, ln(1, cd(H), aL(Q) + ae(Q), lb, 0))
        def V(G: Nat, K: Nat, s: Nat, m: Nat) -> Real:
            n = lo(l1(Q, G), l2(Q, G), lb, K) + m + (1 - v)
            return sum((0 if ca(h, g) == 0 else sum(A(G, K, g, k) * (UG(rw(g, k), s, n) if cx(H) == 0 else UZ(cx(H) - 1, rw(g, k), s, n)) for k in range(min(l2(q, g), la) + 1))) for g in range(aL(q) + 1)) if ca(H, G) != 0 and K <= l2(Q, G) and m < ln(s, cd(H), l2(Q, G), lb, K) else 0
        def dot(G: Nat, K: Nat, r: Nat, d: Nat) -> Real:
            return sum(LF(f, r, s, m) * V(G, K, s, m) for s in range(2) for m in range(ln(s, d, l2(Q, G), lb, K)))
        @table(cn(h, o), cn(H, 1 - O))
        def Y(b: Nat, d: Nat) -> Real:
            return sum((gdat(cg(h) + t, b, c) if o == 0 else gdat(cg(h) + t, c, b)) * OV(e, 0, lc, c, d) for c in range(cn(h, 1 - o)))
        return sum(sum(Y(b, d) * (gdat(cg(H) + T, a, d) if O == 0 else gdat(cg(H) + T, d, a)) for d in range(cn(H, 1 - O)))
            * sum((0 if ca(H, G) == 0 else sum(dot(G, K, row(pid(H, T, G), lb, K, b), pd(pid(H, T, G))) for K in range(min(l2(Q, G), lb) + 1))) for G in range(aL(Q) + 1)) for T in range(cR(H)) for b in range(cn(h, o)))
    return sum(part(t, a) for t in range(cR(h)) for a in range(cn(H, O)))

def pro(f: Nat, p: Nat, la: Nat, k: Nat, a: Nat, lb: Nat, b: Nat) -> Real:
    r = row(p, la, k, a)
    n = lo(pl1(p), pl2(p), la, k)
    return 0 if pa(p) == 0 else sum(LF(f, r, s, m) * OM(lb, b, pz(p), s, n + m) for s in range(2) for m in range(ln(s, pd(p), pl2(p), la, k)))
def apart(f: Nat, h: Nat, H: Nat) -> Real:
    q = cq(h)
    Q = cq(H)
    @table(aL(q) + 1, al(Q, 1) + 1, 2 * (al(q, 0) + al(q, 1)) + 1, 2 * al(Q, 0) + 1, 2 * al(Q, 1) + 1)
    def TA(g: Nat, k: Nat, n: Nat, a: Nat, b: Nat) -> Real:
        return PJ(ae(q), l1(q, g), l2(q, g), aM(q), n, al(Q, 1), b, al(Q, 0), a, 0, k) if ca(h, g) != 0 else 0
    @table(aL(Q) + 1, al(q, 1) + 1, 2 * (al(Q, 0) + al(Q, 1)) + 1, 2 * al(q, 0) + 1, 2 * al(q, 1) + 1)
    def TB(g: Nat, k: Nat, n: Nat, a: Nat, b: Nat) -> Real:
        return PJ(ae(Q), l1(Q, g), l2(Q, g), Mc(Q), n, al(q, 1), b, al(q, 0), a, 0, k) if ca(H, g) != 0 else 0
    @table(cR(h), aL(q) + 1, al(Q, 1) + 1, cn(H, 0), cn(H, 1))
    def PA(t: Nat, g: Nat, k: Nat, a: Nat, b: Nat) -> Real:
        return pro(0, pid(h, t, g), al(Q, 1), k, b, al(Q, 0), a) if k <= l2(q, g) else 0
    @table(cR(H), aL(Q) + 1, al(q, 1) + 1, cn(h, 0), cn(h, 1))
    def PB(t: Nat, g: Nat, k: Nat, a: Nat, b: Nat) -> Real:
        return pro(f, pid(H, t, g), al(q, 1), k, b, al(q, 0), a) if k <= l2(Q, g) else 0
    @table(aL(q) + 1, al(Q, 1) + 1, aL(Q) + 1, al(q, 1) + 1)
    def A(g: Nat, k: Nat, G: Nat, K: Nat) -> Real:
        return sum(So(q, 0, m, n) * Sc(Q, 0, M, N) * (TA(g, k, m + n, M, N) * TB(G, K, M + N, m, n)) for m in range(2 * al(q, 0) + 1) for n in range(2 * al(q, 1) + 1) for M in range(2 * al(Q, 0) + 1) for N in range(2 * al(Q, 1) + 1)) if ca(h, g) != 0 and ca(H, G) != 0 and k <= l2(q, g) and K <= l2(Q, G) else 0
    def part(t: Nat, T: Nat) -> Real:
        @table(aL(q) + 1, al(Q, 1) + 1)
        def X(g: Nat, k: Nat) -> Real:
            return sum(gdat(cg(H) + T, a, b) * PA(t, g, k, a, b) for a in range(cn(H, 0)) for b in range(cn(H, 1)))
        @table(aL(Q) + 1, al(q, 1) + 1)
        def Y(G: Nat, K: Nat) -> Real:
            return sum(gdat(cg(h) + t, a, b) * PB(T, G, K, a, b) for a in range(cn(h, 0)) for b in range(cn(h, 1)))
        return sum(A(g, k, G, K) * (X(g, k) * Y(G, K)) for g in range(aL(q) + 1) for G in range(aL(Q) + 1) for k in range(min(l2(q, g), al(Q, 1)) + 1) for K in range(min(l2(Q, G), al(q, 1)) + 1))
    return sum(part(t, T) for t in range(cR(h)) for T in range(cR(H)))

# The index s applies h to the first or second spectator (1 and 2), or divides it by r (3 and 4).
def s3(s: Nat) -> Nat:
    return 1 if s == 1 else 2 if s == 3 else 0
def s4(s: Nat) -> Nat:
    return 1 if s == 2 else 2 if s == 4 else 0
# Is this a part of the residual?
def inr(n: Nat, s: Nat) -> Real:
    return real(1) if n == 2 and s == 0 or n == 0 and s != 0 and s < 3 else 0
@table(3, 3, 3, 8, 5)
def wt(u: Nat, n: Nat, s: Nat, N: Nat, S: Nat) -> Real:
    return (real(1) if n == 0 and s == 0 and (N == 7 and S == 0 or N == 0 and 2 < S) else 0) if u == 2 else ((real(1) if s == 0 and S == 0 and (n == 0 and N == 3 + u or n == 1 and N == 5 + u) else 0)
        + ((1 if u == 0 else 1 + 3 * alp) * inr(N, S) if n == 1 and s == 0 else 0)
        + (-(1 / (4 * kap) + 6 / gap) if u == 0 else (1 + 3 * alp) / (4 * kap)) * inr(n, s) * inr(N, S))
@table(NJ)
def fc(n: Nat) -> Real:
    return factorial(n)
@table(NDG + 3, NDG + 3)
def bino(n: Nat, k: Nat) -> Real:
    return choose(n, k)
def same(u: Nat, f: Nat, h: Nat, H: Nat, O: Nat) -> Real:
    q = cq(h)
    Q = cq(H)
    lb = al(q, 0)
    lc = al(q, 1)
    @table(3, 3, cR(h), cn(h, 0), cn(H, 1 - O))
    def SA(s: Nat, S: Nat, t: Nat, b: Nat, d: Nat) -> Real:
        return sum(gdat(cg(h) + t, b, c) * OV(s, S, lc, c, d) for c in range(cn(h, 1)))
    @table(3, 3, cR(H), cn(h, 0), cn(H, 1 - O))
    def SB(s: Nat, S: Nat, T: Nat, b: Nat, d: Nat) -> Real:
        return sum((gdat(cg(H) + T, a, d) if O == 0 else gdat(cg(H) + T, d, a)) * OV(s, S, lb, b, a) for a in range(cn(H, O)))
    @table(3, 5, cR(h), cR(H))
    def SP(s: Nat, S: Nat, t: Nat, T: Nat) -> Real:
        return sum(SA(s4(s), s4(S), t, b, d) * SB(s3(s), s3(S), T, b, d) for b in range(cn(h, 0)) for d in range(cn(H, 1 - O)))
    def part(g: Nat, G: Nat) -> Real:
        la = l1(q, g) + l1(Q, G)
        ld = l2(q, g) + l2(Q, G)
        @table(min(l2(q, g), l2(Q, G)) + 1)
        def A(k: Nat) -> Real:
            return sum((So(q, 0, m, n) * Sc(Q, O, M, N) * (n2(lb, m, 0, lb, M, 0) * n2(lc, n, 0, lc, N, 0)) * sum(uc(ae(Q), l1(Q, G), l2(Q, G), real(Mc(Q)) - (M + N) - j, j) * PJ(ae(q), l1(q, g), l2(q, g), aM(q), m + n, l2(Q, G), j, l1(Q, G), Mc(Q), M + N + j, k) for j in range(2 * l2(Q, G) + 1))
                if m + M == 2 * lb and n + N == 2 * lc else 0) for m in range(2 * lb + 1) for n in range(2 * lc + 1) for M in range(2 * lb + 1) for N in range(2 * lc + 1))
        @table(cc(h) + cc(H) + 1, cd(h) + cd(H) + 5, cd(h) + cd(H) + 5)
        def HK(c: Nat, i: Nat, d: Nat) -> Real:
            return sum((A(k) * JT(ld - 2 * k, d + la + ld, i + la - (ld - 2 * k), c) if ld - 2 * k <= la else 0) for k in range(min(l2(q, g), l2(Q, G)) + 1)) / fc(d + la + ld - 1) if c + i <= d else 0
        @table(cd(h) + cd(H) + 5)
        def GM(d: Nat) -> Real:
            return fc(d + la + ld - 1) / (zz(cx(h)) + zz(cx(H))) ** (d + la + ld)
        def one(t: Nat) -> Real:
            p = pid(h, t, g)
            @table(pc(p) + 1, pd(p) + 3, pd(p) + 3)
            def CL(c: Nat, i: Nat, j: Nat) -> Real:
                return CF(f, p, c, i, j)
            # Multiplying by (r1 + r2)^m brings every term to the top degree, and only rescales its integrals.
            @table(pc(p) + 1, pd(p) + 3, pd(p) + 3)
            def CE(c: Nat, j: Nat, m: Nat) -> Real:
                return sum((CL(c, i, pd(p) + 2 - c - m - i) * bino(m, j - i) if i <= j else 0) for i in range(pd(p) + 3 - c - m))
            @table(cd(H) + 3, pc(p) + 1, pd(p) + 3)
            def CB(D: Nat, c: Nat, j: Nat) -> Real:
                return sum(GM(pd(p) + 2 - m + D) * CE(c, j, m) for m in range(pd(p) + 3 - c))
            @table(cc(H) + 1, cd(H) + 3, cd(H) + 3)
            def GA(C: Nat, I: Nat, D: Nat) -> Real:
                return sum(CB(D, c, j) * HK(c + C, j + I, pd(p) + 2 + D) for c in range(pc(p) + 1) for j in range(pd(p) + 3 - c)) if C + I <= D else 0
            def dot(N: Nat, P: Nat) -> Real:
                return sum(CF(N, P, c, i, j) * GA(c, i, c + i + j) for c in range(pc(P) + 1) for i in range(pd(P) + 3 - c) for j in range(pd(P) + 3 - c - i))
            return sum((0 if sum(abs(wt(u, f, s, N, S)) for s in range(3) for S in range(5)) == 0 else sum(sum(wt(u, f, s, N, S) * SP(s, S, t, T) for s in range(3) for S in range(5)) * dot(N, pid(H, T, G)) for T in range(cR(H)))) for N in range(8))
        return sum(one(t) for t in range(cR(h)))
    return sum((0 if ca(h, g) == 0 or ca(H, G) == 0 else part(g, G)) for g in range(aL(q) + 1) for G in range(aL(Q) + 1))

# ---- The Schur complement (u = 0), and the bound on the Rayleigh quotient (u = 1).
def w0(h: Nat, H: Nat) -> Real:
    return (4 * cw(h, 2) * cw(H, 2) + cw(h, 3) * cw(H, 3) + cw(h, 4) * cw(H, 4)) * ((1 + cw(h, 0) * cw(H, 0)) * (1 + cw(h, 1) * cw(H, 1)) / 2)
def w1(h: Nat, H: Nat) -> Real:
    return 4 * (cw(h, 2) * (cw(H, 3) + cw(h, 0) * cw(h, 1) * cw(H, 4)) + cw(H, 2) * (cw(h, 3) + cw(H, 0) * cw(H, 1) * cw(h, 4)) - cw(h, 2) * cw(H, 2) * (cw(h, 0) * cw(H, 0) + cw(h, 1) * cw(H, 1)))
def w2(h: Nat, H: Nat) -> Real:
    return (4 * cw(h, 2) * cw(H, 2) + cw(h, 3) * cw(H, 4) + cw(h, 4) * cw(H, 3)) * ((1 + cw(h, 1) * cw(H, 0)) * (1 + cw(h, 0) * cw(H, 1)))
def live(q: Nat, Q: Nat) -> Nat:
    return 1 if aM(q) + Mc(Q) == lsum(q) + lsum(Q) and (lsum(q) + lsum(Q)) % 2 == 0 else 0
@table(2, 3, 2, NH, NH)
def same1(u: Nat, f: Nat, O: Nat, h: Nat, H: Nat) -> Real:
    return 0 if w0(h, H) == 0 or u * (cst(h) + cst(H)) != 0 else same(u, f, h, H, O) if live(cq(h), cq(H)) == 1 and al(cq(H), O) == al(cq(h), 0) and al(cq(H), 1 - O) == al(cq(h), 1) else 0
@table(2, 2, 2, NH, NH)
def tree1(u: Nat, o: Nat, O: Nat, h: Nat, H: Nat) -> Real:
    return 0 if w1(h, H) == 0 or u * (cst(h) + cst(H)) != 0 else tree(u + 1, 0, 0, h, o, H, O) if live(cq(h), cq(H)) == 1 and al(cq(H), 1 - O) == al(cq(h), 1 - o) else 0
@table(2, NH, NH)
def apart1(u: Nat, h: Nat, H: Nat) -> Real:
    return 0 if w2(h, H) == 0 or u * (cst(h) + cst(H)) != 0 else apart(u + 1, h, H) if live(cq(h), cq(H)) == 1 else 0
def QQ(u: Nat, h: Nat, H: Nat) -> Real:
    return (w0(h, H) * sum(cw(H, 1) ** O * sum(same1(u, f, O, h, H) for f in range(3)) for O in range(2))
        + w1(h, H) * sum(cw(h, 1) ** o * cw(H, 1) ** O * tree1(u, o, O, h, H) for o in range(2) for O in range(2)) + w2(h, H) * apart1(u, h, H))
@table(2, 16, 16)
def MM(u: Nat, a: Nat, b: Nat) -> Real:
    return sum((sum((QQ(u, h, H) if cst(H) == b else 0) for H in range(NH)) if cst(h) == a else 0) for h in range(NH))

# The part of the nuclear attraction that the pair functions alone leave out.
@table(2, NH, NH)
def same2(O: Nat, h: Nat, H: Nat) -> Real:
    return 0 if w0(h, H) == 0 or h < H or cst(h) + cst(H) != 0 else same(2, 0, h, H, O) if live(cq(h), cq(H)) == 1 and al(cq(H), O) == al(cq(h), 0) and al(cq(H), 1 - O) == al(cq(h), 1) else 0
@table(2, 2, 2, NH, NH)
def tree2(v: Nat, o: Nat, O: Nat, h: Nat, H: Nat) -> Real:
    return 0 if w1(h, H) == 0 or h < H or cst(h) + cst(H) != 0 else tree(0, v, 2 - 2 * v, h, o, H, O) if live(cq(h), cq(H)) == 1 and al(cq(H), 1 - O) == al(cq(h), 1 - o) else 0
def QV(h: Nat, H: Nat) -> Real:
    return w0(h, H) * sum(cw(H, 1) ** O * same2(O, h, H) for O in range(2)) + w1(h, H) * sum(cw(h, 1) ** o * cw(H, 1) ** O * (tree2(0, o, O, h, H) - tree2(1, o, O, h, H)) for o in range(2) for O in range(2))
MV = sum((QV(h, h) + 2 * sum((QV(h, H) if cst(H) == 0 else 0) for H in range(h)) if cst(h) == 0 else 0) for h in range(NH))
upper = MM(1, 0, 0) + 3 * alp * Zc * MV
# The polynomials that were skipped are zero.
assert all(pa(p) != 0 or all(CF(n, p, c, i, j) == 0 for n in range(8) for c in range(pc(p) + 1) for i in range(pd(p) + 3 - c) for j in range(pd(p) + 3 - c - i)) for p in range(NP))

#FINAL
assert show(upper) < 0
assert psd(16, lambda a, b: MM(0, a, b) - (0.000000000001 if a == b else 0))
```

The certificate's arrays, by value or by size: aL: 82; ae: 82; aM: 82; al: 82 × 2; aS: 82 × 24 × 24; cq: 178; cst: 178; cR: 178; cp: 178; cg: 178; cn: 178 × 2; cd: 178; cc: 178; cw: 178 × 5; gdat: 488 × 19 × 19; pL: 1274; pg: 1274; pd: 1274; pc: 1274; ps: 1274; pn: 1274; pz: 1274; pw: 1274; pa: 1274; ca: 178 × 24; cx: 178; vdat: 1274 × 40; hoff: 1274; rp: 268274; rl: 268274; rk: 268274; ra: 268274; so: 1274 × 29; sp: 168967 × 3; hdat: 2 × 445944; rbase: 1274 × 12; odat: 12 × 19 × 32; no = [32, 29, 25, 24, 23, 22, 22, 21, 18, 14, 12, 10]; na = [19, 19, 15, 13, 12, 11, 10, 9, 8, 6, 5, 4]; par = [28.0, 2.428582995371758, 0.007124325424472082, 196.0, 11.200000000000001]; dim = [178, 1274, 12, 268274, 26, 9, 32, 19, 12, 62, 24, 71, 85, 168917, 52516]; pE: 1274.

The calls to `show` printed:

```text
[-1.039156080346623907068507e-7 +/- 5.99e-12]
```

## Proof

Comments that start with `-->` or `/->` are Lean's own output: what is new in the first goal and its hypotheses before the next tactic, apart from very long entries. In them, … is a subterm that hasn't changed since that goal or hypothesis was last shown.

```lean
/-! Calculus along almost every line, for functions of polynomial growth or rapid decay. -/
noncomputable section
open MeasureTheory Filter Topology Finset
namespace FS

section HasInt
variable {α : Type*} [MeasurableSpace α] {μ : Measure α} {𝕜 : Type*} [RCLike 𝕜] {f g : α → 𝕜} {a b : 𝕜}
def HasInt (μ : Measure α) (f : α → 𝕜) (a : 𝕜) : Prop := Integrable f μ ∧ ∫ x, f x ∂μ = a
lemma HasInt.zero : HasInt μ (fun _ => (0:𝕜)) 0 := ⟨integrable_zero _ _ _, by simp⟩
lemma HasInt.add (h : HasInt μ f a) (k : HasInt μ g b) : HasInt μ (fun x => f x + g x) (a + b) :=
  ⟨h.1.add k.1, by rw [integral_add h.1 k.1, h.2, k.2]⟩
lemma HasInt.sub (h : HasInt μ f a) (k : HasInt μ g b) : HasInt μ (fun x => f x - g x) (a - b) :=
  ⟨h.1.sub k.1, by rw [integral_sub h.1 k.1, h.2, k.2]⟩
lemma HasInt.mul (h : HasInt μ f a) (c : 𝕜) : HasInt μ (fun x => c * f x) (c * a) :=
  ⟨h.1.const_mul c, by rw [integral_const_mul, h.2]⟩
lemma HasInt.sum {ι} {s : Finset ι} {f : ι → α → 𝕜} {a : ι → 𝕜} (h : ∀ i ∈ s, HasInt μ (f i) (a i)) :
    HasInt μ (fun x => ∑ i ∈ s, f i x) (∑ i ∈ s, a i) :=
  ⟨integrable_finset_sum _ fun i hi => (h i hi).1, by
    --> ⊢ ∫ (x : α), (fun x => ∑ i ∈ s, f i x) x ∂μ = ∑ i ∈ s, a i
    rw [integral_finset_sum _ fun i hi => (h i hi).1]; /-> ⊢ ∑ i ∈ s, ∫ (a : α), f i a ∂μ = ∑ i ∈ s, a i -/ exact sum_congr rfl fun i hi => (h i hi).2⟩
lemma HasInt.ae (h : HasInt μ f a) (e : ∀ᵐ x ∂μ, f x = g x) (e' : a = b) : HasInt μ g b :=
  ⟨h.1.congr e, by rw [← integral_congr_ae e, h.2, e']⟩
lemma HasInt.congr (h : HasInt μ f a) (e : ∀ x, f x = g x) (e' : a = b) : HasInt μ g b := h.ae (ae_of_all _ e) e'
lemma HasInt.on {s : Set α} (h : HasInt (μ.restrict s) f a) (hs : MeasurableSet s) (e : ∀ x ∈ s, f x = g x) (e' : a = b) :
    HasInt (μ.restrict s) g b := h.ae (ae_restrict_of_forall_mem hs e) e'
lemma HasInt.cast {f : α → ℝ} {a : ℝ} (h : HasInt μ f a) : HasInt μ (fun x => (f x : ℂ)) a :=
  ⟨h.1.ofReal, by rw [← h.2]; /-> ⊢ ∫ (x : α), (fun x => ↑(f x)) x ∂μ = ↑(∫ (x : α), f x ∂μ) -/ exact integral_ofReal⟩
lemma HasInt.prod {β} [MeasurableSpace β] {ν : Measure β} [SFinite μ] [SFinite ν] {g : β → 𝕜}
    (h : HasInt μ f a) (k : HasInt ν g b) : HasInt (μ.prod ν) (fun x => f x.1 * g x.2) (a * b) :=
  ⟨h.1.mul_prod k.1, by rw [integral_prod_mul, h.2, k.2]⟩
lemma imul (h : MemLp f 2 μ) (k : MemLp g 2 μ) : Integrable (fun x => f x * g x) μ := h.integrable_mul k
end HasInt

section Gen
variable {V : Type*} [NormedAddCommGroup V] [NormedSpace ℝ V] [FiniteDimensional ℝ V] [MeasureSpace V] [BorelSpace V]
  [(volume : Measure V).IsAddHaarMeasure] {𝕜 𝕜' : Type*} [RCLike 𝕜] [RCLike 𝕜'] {f g f1 g1 f2 g2 : V → 𝕜} {v : V}

abbrev L2 (f : V → 𝕜) : Prop := MemLp f 2 volume
def PB (f : V → 𝕜) : Prop := Measurable f ∧ ∃ (C : ℝ) (n : ℕ), ∀ x, ‖f x‖ ≤ C * (1 + ‖x‖) ^ n
def Dec (f : V → 𝕜) : Prop := Measurable f ∧ ∀ n : ℕ, ∃ C : ℝ, ∀ x, (1 + ‖x‖) ^ n * ‖f x‖ ≤ C
def Sg (f : V → 𝕜) : Prop := ∀ g : V → ℝ, Dec g → L2 (fun x => g x • f x)

lemma PB.const (c : 𝕜) : PB (fun _ : V => c) := ⟨measurable_const, ‖c‖, 0, by simp⟩
lemma PB.mul (h : PB f) (k : PB g) : PB (fun x => f x * g x) := by
  obtain ⟨m, C, n, h⟩ := h; obtain ⟨m', C', n', k⟩ := k
  --> m : Measurable f;  C : ℝ;  n : ℕ;  h : ∀ (x : V), ‖f x‖ ≤ C * (1 + ‖x‖) ^ n;  m' : Measurable g
  --> C' : ℝ;  n' : ℕ;  k : ∀ (x : V), ‖g x‖ ≤ C' * (1 + ‖x‖) ^ n'
  refine ⟨m.mul m', C * C', n + n', fun x => ?_⟩
  --> x : V  ⊢ ‖(fun x => f x * g x) x‖ ≤ C * C' * (1 + ‖x‖) ^ (n + n')
  rw [norm_mul]; /-> ⊢ ‖f x‖ * ‖g x‖ ≤ C * C' * (1 + ‖x‖) ^ (n + n') -/ exact (mul_le_mul (h x) (k x) (norm_nonneg _) ((norm_nonneg _).trans (h x))).trans_eq (by ring)
lemma PB.add (h : PB f) (k : PB g) : PB (fun x => f x + g x) := by
  obtain ⟨m, C, n, h⟩ := h; obtain ⟨m', C', n', k⟩ := k
  --> m : Measurable f;  C : ℝ;  n : ℕ;  h : ∀ (x : V), ‖f x‖ ≤ C * (1 + ‖x‖) ^ n;  m' : Measurable g
  --> C' : ℝ;  n' : ℕ;  k : ∀ (x : V), ‖g x‖ ≤ C' * (1 + ‖x‖) ^ n'
  refine ⟨m.add m', |C| + |C'|, n + n', fun x => (norm_add_le _ _).trans ((add_le_add (h x) (k x)).trans ?_)⟩
  --> x : V  ⊢ C * (1 + ‖x‖) ^ n + C' * (1 + ‖x‖) ^ n' ≤ (|C| + |C'|) * (1 + ‖x‖) ^ (n + n')
  rw [add_mul]; /-> ⊢ C * (1 + ‖x‖) ^ n + C' * (1 + ‖x‖) ^ n' ≤ |C| * (1 + ‖x‖) ^ (n + n') + |C'| * (1 + ‖x‖) ^ (n + n') -/ gcongr <;> simp [le_abs_self]
lemma PB.map (h : PB f) (L : 𝕜 →L[ℝ] 𝕜') : PB (fun x => L (f x)) := by
  obtain ⟨m, C, n, h⟩ := h
  --> m : Measurable f;  C : ℝ;  n : ℕ;  h : ∀ (x : V), ‖f x‖ ≤ C * (1 + ‖x‖) ^ n
  exact ⟨L.measurable.comp m, ‖L‖ * C, n, fun x => (L.le_opNorm _).trans (by rw [mul_assoc]; gcongr; /-> x : V  ⊢ ‖f x‖ ≤ C * (1 + ‖x‖) ^ n -/ exact h x)⟩
lemma PB.lin (L : V →L[ℝ] 𝕜) : PB L :=
  ⟨L.measurable, ‖L‖, 1, fun x => (L.le_opNorm _).trans (by gcongr; /-> ⊢ ‖x‖ ≤ (1 + ‖x‖) ^ 1 -/ simp)⟩
lemma Dec.bd (h : Dec f) : ∃ C, ∀ x, ‖f x‖ ≤ C := by simpa using h.2 0
lemma Dec.pb (h : Dec f) : PB f := let ⟨C, k⟩ := h.bd; ⟨h.1, C, 0, by simpa using k⟩
lemma Dec.zero : Dec (fun _ : V => (0:𝕜)) := ⟨measurable_const, fun _ => ⟨0, by simp⟩⟩
lemma Dec.add (h : Dec f) (k : Dec g) : Dec (fun x => f x + g x) := by
  refine ⟨h.1.add k.1, fun n => ?_⟩
  --> n : ℕ  ⊢ ∃ C, ∀ (x : V), (1 + ‖x‖) ^ n * ‖(fun x => f x + g x) x‖ ≤ C
  obtain ⟨C, h⟩ := h.2 n; obtain ⟨C', k⟩ := k.2 n
  --> C : ℝ;  h : ∀ (x : V), (1 + ‖x‖) ^ n * ‖f x‖ ≤ C;  C' : ℝ;  k : ∀ (x : V), (1 + ‖x‖) ^ n * ‖g x‖ ≤ C'
  refine ⟨C + C', fun x => le_trans ?_ (add_le_add (h x) (k x))⟩
  --> x : V  ⊢ (1 + ‖x‖) ^ n * ‖(fun x => f x + g x) x‖ ≤ (1 + ‖x‖) ^ n * ‖f x‖ + (1 + ‖x‖) ^ n * ‖g x‖
  rw [← mul_add]; gcongr; /-> ⊢ ‖(fun x => f x + g x) x‖ ≤ ‖f x‖ + ‖g x‖ -/ exact norm_add_le _ _
lemma Dec.mul (h : Dec f) (k : PB g) : Dec (fun x => f x * g x) := by
  obtain ⟨m', C', n', k⟩ := k
  --> m' : Measurable g;  C' : ℝ;  n' : ℕ;  k : ∀ (x : V), ‖g x‖ ≤ C' * (1 + ‖x‖) ^ n'
  refine ⟨h.1.mul m', fun n => ?_⟩
  --> n : ℕ  ⊢ ∃ C, ∀ (x : V), (1 + ‖x‖) ^ n * ‖(fun x => f x * g x) x‖ ≤ C
  obtain ⟨C, h⟩ := h.2 (n + n')
  --> C : ℝ;  h : ∀ (x : V), (1 + ‖x‖) ^ (n + n') * ‖f x‖ ≤ C
  refine ⟨C * |C'|, fun x => ?_⟩
  --> x : V  ⊢ (1 + ‖x‖) ^ n * ‖(fun x => f x * g x) x‖ ≤ C * |C'|
  calc _ ≤ (1 + ‖x‖) ^ n * (‖f x‖ * (|C'| * (1 + ‖x‖) ^ n')) := by
        rw [norm_mul]; gcongr; /-> ⊢ ‖g x‖ ≤ |C'| * (1 + ‖x‖) ^ n' -/ exact (k x).trans (by gcongr; /-> ⊢ C' ≤ |C'| -/ exact le_abs_self _)
    _ = (1 + ‖x‖) ^ (n + n') * ‖f x‖ * |C'| := by ring
    _ ≤ _ := by gcongr; /-> ⊢ (1 + ‖x‖) ^ (n + n') * ‖f x‖ ≤ C -/ exact h x
lemma Dec.smul (h : Dec f) (c : 𝕜) : Dec (fun x => c * f x) := by simpa [mul_comm] using h.mul (PB.const c)
lemma Dec.int (h : Dec f) : Integrable f := by
  obtain ⟨C, k⟩ := h.2 (Module.finrank ℝ V + 1)
  --> C : ℝ;  k : ∀ (x : V), (1 + ‖x‖) ^ (Module.finrank ℝ V + 1) * ‖f x‖ ≤ C
  refine ((integrable_one_add_norm (E := V) (r := (Module.finrank ℝ V + 1 : ℕ)) (by simp)).const_mul C).mono' h.1.aestronglyMeasurable (ae_of_all _ fun x => ?_)
  --> x : V  ⊢ ‖f x‖ ≤ C * (1 + ‖x‖) ^ (-↑(Module.finrank ℝ V + 1))
  rw [Real.rpow_neg (by positivity), Real.rpow_natCast, le_mul_inv_iff₀' (by positivity)]; /-> ⊢ (1 + ‖x‖) ^ (Module.finrank ℝ V + 1) * ‖f x‖ ≤ C -/ exact k x
lemma Dec.l2 (h : Dec f) : L2 f :=
  (memLp_two_iff_integrable_sq_norm h.1.aestronglyMeasurable).2 (by simpa [sq] using (h.mul h.pb).int.norm)
lemma Dec.cs (h : Continuous f) (k : HasCompactSupport f) : Dec f := by
  refine ⟨h.measurable, fun n => ?_⟩
  --> n : ℕ  ⊢ ∃ C, ∀ (x : V), (1 + ‖x‖) ^ n * ‖f x‖ ≤ C
  obtain ⟨C, hC⟩ := (show Continuous fun x => (1 + ‖x‖) ^ n * ‖f x‖ by fun_prop).bounded_above_of_compact_support k.norm.mul_left
  --> C : ℝ;  hC : ∀ (x : V), ‖(1 + ‖x‖) ^ n * ‖f x‖‖ ≤ C
  exact ⟨C, fun x => (le_abs_self _).trans (hC x)⟩
lemma PB.norm (h : PB f) : PB (fun x => ‖f x‖) := ⟨h.1.norm, by simpa using h.2⟩
lemma PB.sg (h : PB f) : Sg f := fun g k =>
  (k.mul h.norm).l2.of_le (k.1.smul h.1).aestronglyMeasurable (ae_of_all _ fun x => by simp [norm_smul])
lemma Sg.add (h : Sg f) (k : Sg g) : Sg (fun x => f x + g x) := fun u d => by
  --> ⊢ L2 fun x => u x • (fun x => f x + g x) x
  simp only [smul_add]; /-> ⊢ L2 fun x => u x • f x + u x • g x -/ exact (h u d).add (k u d)
lemma Sg.mul (h : Sg f) (k : PB g) : Sg (fun x => f x * g x) := fun u d => by
  --> ⊢ L2 fun x => u x • (fun x => f x * g x) x
  refine (h _ (d.mul k.norm)).of_le ?_ (ae_of_all _ fun x => le_of_eq (by simp [norm_smul]; /-> x : V  ⊢ |u x| * (‖f x‖ * ‖g x‖) = |u x| * ‖g x‖ * ‖f x‖ -/ ring))
  --> ⊢ AEStronglyMeasurable (fun x => u x • (fun x => f x * g x) x) volume
  simp only [← smul_mul_assoc]; /-> ⊢ AEStronglyMeasurable (fun x => u x • f x * g x) volume -/ exact (h u d).1.mul k.1.aestronglyMeasurable

def HasD (v : V) (f g : V → 𝕜) : Prop := ∀ᵐ x, ∀ t : ℝ, HasDerivAt (fun s : ℝ => f (x + s • v)) (g (x + t • v)) t
lemma HasD.const (c : 𝕜) : HasD v (fun _ => c) (fun _ => 0) := ae_of_all _ fun _ _ => hasDerivAt_const _ _
lemma HasD.add (h : HasD v f f1) (k : HasD v g g1) : HasD v (fun x => f x + g x) (fun x => f1 x + g1 x) := by
  filter_upwards [h, k] with x h k t using (h t).add (k t)
lemma HasD.mul (h : HasD v f f1) (k : HasD v g g1) : HasD v (fun x => f x * g x) (fun x => f1 x * g x + f x * g1 x) := by
  filter_upwards [h, k] with x h k t using (h t).mul (k t)
lemma HasD.smul (h : HasD v f f1) (c : 𝕜) : HasD v (fun x => c * f x) (fun x => c * f1 x) := by
  filter_upwards [h] with x h t using (h t).const_mul c
lemma HasD.map (h : HasD v f f1) (L : 𝕜 →L[ℝ] 𝕜') : HasD v (fun x => L (f x)) (fun x => L (f1 x)) := by
  filter_upwards [h] with x h t using L.hasFDerivAt.comp_hasDerivAt t (h t)
lemma line_deriv (x v : V) (t : ℝ) : HasDerivAt (fun s : ℝ => x + s • v) v t := by
  simpa using ((hasDerivAt_id t).smul_const v).const_add x
lemma HasD.of_diff (h : Differentiable ℝ f) : HasD v f (fun x => fderiv ℝ f x v) :=
  ae_of_all _ fun x t => (h _).hasFDerivAt.comp_hasDerivAt t (line_deriv x v t)
def Dv (v : V) (f : V → ℝ) (x : V) : ℝ := lineDeriv ℝ f x v
lemma HasD.eq {f g : V → ℝ} (h : HasD v f g) : ∀ᵐ x, g x = Dv v f x := by
  filter_upwards [h] with x h; /-> x : V;  h : ∀ (t : ℝ), HasDerivAt (fun s => f (x + s • v)) (g (x + t • v)) t -/ simpa [Dv, lineDeriv] using (h 0).deriv.symm

lemma HasD.int {f g : V → ℝ} (h : HasD v f g) (hf : Integrable f) (hg : Integrable g) : ∫ x, g x = 0 := by
  let ν : Measure ℝ := volume.restrict (Set.Ioc 0 1)
  have mp : MeasurePreserving (fun p : ℝ × V => (p.1, p.2 + p.1 • v)) (ν.prod volume) (ν.prod volume) :=
    (MeasurePreserving.id ν).skew_product (g := fun t x => x + t • v) (by fun_prop) (ae_of_all _ fun t => map_add_right_eq_self _ _)
  have I : Integrable (fun p : ℝ × V => g (p.2 + p.1 • v)) (ν.prod volume) := mp.integrable_comp_of_integrable (hg.comp_snd ν)
  have e := integral_integral_swap (f := fun (t : ℝ) x => g (x + t • v)) I
  --> e : ∫ (x : ℝ), ∫ (y : V), g (y + x • v) ∂ν = ∫ (y : V), ∫ (x : ℝ), g (y + x • v) ∂ν
  have e2 : ∀ᵐ x, ∫ t, g (x + t • v) ∂ν = f (x + v) - f x := by
    filter_upwards [h, I.prod_left_ae] with x h i
    --> x : V;  h : ∀ (t : ℝ), HasDerivAt (fun s => f (x + s • v)) (g (x + t • v)) t
    --> i : Integrable (fun x_1 => g (x + x_1 • v)) ν
    rw [← intervalIntegral.integral_of_le zero_le_one, intervalIntegral.integral_eq_sub_of_hasDerivAt (fun t _ => h t)
      ((intervalIntegrable_iff_integrableOn_Ioc_of_le zero_le_one).2 i)]; /-> ⊢ f (x + 1 • v) - f (x + 0 • v) = f (x + v) - f x -/ simp
  rw [integral_congr_ae e2, integral_sub (hf.comp_add_right v) hf] at e
  --> e : ∫ (x : ℝ), ∫ (y : V), g (y + x • v) ∂ν = (∫ (a : V), f (a + v)) - ∫ (a : V), f a
  simpa [integral_add_right_eq_self, ν] using e

/-- `f` has first and second derivatives `g1` and `g2` along `v`. If `d` holds they all decay. -/
def Jet (d : Prop) (v : V) (f g1 g2 : V → 𝕜) : Prop := ∃ f1 f2, HasD v f f1 ∧ HasD v f1 f2 ∧ PB f ∧ PB f1 ∧ Sg f2 ∧
  (d → Dec f ∧ Dec f1 ∧ ∀ u : V → 𝕜, PB u → L2 (fun x => f2 x * u x)) ∧ ∀ᵐ x, f1 x = g1 x ∧ f2 x = g2 x
variable {d : Prop}
lemma Jet.ae (h : Jet d v f f1 f2) (e : ∀ x, f x = g x) (k : ∀ᵐ x, f1 x = g1 x ∧ f2 x = g2 x) : Jet d v g g1 g2 := by
  obtain rfl := funext e
  --> e : ∀ (x : V), f x = f x  ⊢ Jet d v f g1 g2
  obtain ⟨a, b, h1, h2, h3, h4, h5, h6, h7⟩ := h
  --> a b : V → 𝕜;  h1 : HasD v f a;  h2 : HasD v a b;  h3 : PB f;  h4 : PB a;  h5 : Sg b
  --> h6 : d → Dec f ∧ Dec a ∧ ∀ (u : V → 𝕜), PB u → L2 fun x => b x * u x
  --> h7 : ∀ᵐ (x : V), a x = f1 x ∧ b x = f2 x
  exact ⟨a, b, h1, h2, h3, h4, h5, h6, by filter_upwards [h7, k] with x h k using ⟨h.1.trans k.1, h.2.trans k.2⟩⟩
lemma Jet.congr (h : Jet d v f f1 f2) (e : ∀ x, f x = g x) (e1 : ∀ x, f1 x = g1 x) (e2 : ∀ x, f2 x = g2 x) : Jet d v g g1 g2 :=
  h.ae e (ae_of_all _ fun x => ⟨e1 x, e2 x⟩)
lemma Jet.const (v : V) (c : 𝕜) : Jet False v (fun _ => c) (fun _ => 0) (fun _ => 0) :=
  ⟨_, _, .const c, .const 0, .const c, .const 0, (PB.const 0).sg, False.elim, by simp⟩
lemma Jet.lin (v : V) (L : V →L[ℝ] 𝕜) : Jet False v L (fun _ => L v) (fun _ => 0) :=
  ⟨_, _, by simpa using HasD.of_diff (v := v) L.differentiable, .const (L v), .lin L, .const _, (PB.const 0).sg, False.elim, by simp⟩
lemma Jet.add (h : Jet False v f f1 f2) (k : Jet False v g g1 g2) :
    Jet False v (fun x => f x + g x) (fun x => f1 x + g1 x) (fun x => f2 x + g2 x) := by
  obtain ⟨a, b, h1, h2, h3, h4, h5, -, h7⟩ := h; obtain ⟨a', b', k1, k2, k3, k4, k5, -, k7⟩ := k
  --> a b : V → 𝕜;  h1 : HasD v f a;  h2 : HasD v a b;  h3 : PB f;  h4 : PB a;  h5 : Sg b
  --> h7 : ∀ᵐ (x : V), a x = f1 x ∧ b x = f2 x;  a' b' : V → 𝕜;  k1 : HasD v g a';  k2 : HasD v a' b'
  --> k3 : PB g;  k4 : PB a';  k5 : Sg b';  k7 : ∀ᵐ (x : V), a' x = g1 x ∧ b' x = g2 x
  exact ⟨_, _, h1.add k1, h2.add k2, h3.add k3, h4.add k4, h5.add k5, False.elim, by filter_upwards [h7, k7] with x h k; /-> x : V;  h : a x = f1 x ∧ b x = f2 x;  k : a' x = g1 x ∧ b' x = g2 x  ⊢ a x + a' x = f1 x + g1 x ∧ b x + b' x = f2 x + g2 x -/ simp [h, k]⟩
lemma Jet.sum {ι} (s : Finset ι) {f f1 f2 : ι → V → 𝕜} (h : ∀ i, Jet False v (f i) (f1 i) (f2 i)) :
    Jet False v (fun x => ∑ i ∈ s, f i x) (fun x => ∑ i ∈ s, f1 i x) (fun x => ∑ i ∈ s, f2 i x) := by
  classical
  induction s using Finset.induction with
  --> ⊢ Jet False v (fun x => ∑ i ∈ ∅, f i x) (fun x => ∑ i ∈ ∅, f1 i x) fun x => ∑ i ∈ ∅, f2 i x
  | empty => simpa using Jet.const v (0:𝕜)
  --> a : ι;  ha : a ∉ s
  --> ih : Jet False v (fun x => ∑ i ∈ s, f i x) (fun x => ∑ i ∈ s, f1 i x) fun x => ∑ i ∈ s, f2 i x
  --> ⊢ Jet False v (fun x => ∑ i ∈ insert a s, f i x) (fun x => ∑ i ∈ insert a s, f1 i x) fun x => ∑ i ∈ insert a s, f2 i x
  | insert a s ha ih => simpa [sum_insert ha] using (h a).add ih
lemma Jet.map (h : Jet False v f f1 f2) (L : 𝕜 →L[ℝ] 𝕜') : Jet False v (fun x => L (f x)) (fun x => L (f1 x)) (fun x => L (f2 x)) := by
  obtain ⟨a, b, h1, h2, h3, h4, h5, -, h7⟩ := h
  --> a b : V → 𝕜;  h1 : HasD v f a;  h2 : HasD v a b;  h3 : PB f;  h4 : PB a;  h5 : Sg b
  --> h7 : ∀ᵐ (x : V), a x = f1 x ∧ b x = f2 x
  exact ⟨_, _, h1.map L, h2.map L, h3.map L, h4.map L, fun u hu => by simpa [Function.comp_def] using L.comp_memLp' (h5 u hu),
    False.elim, by filter_upwards [h7] with x h; /-> x : V;  h : a x = f1 x ∧ b x = f2 x  ⊢ L (a x) = L (f1 x) ∧ L (b x) = L (f2 x) -/ simp [h]⟩
lemma Sg.dec (h : Sg g) (k : Dec f) : L2 (fun x => f x * g x) := by
  have A : ∀ L : 𝕜 →L[ℝ] ℝ, Dec (fun x => L (f x)) := fun L => ⟨L.measurable.comp k.1, fun n => by
    --> L : 𝕜 →L[ℝ] ℝ;  n : ℕ  ⊢ ∃ C, ∀ (x : V), (1 + ‖x‖) ^ n * ‖(fun x => L (f x)) x‖ ≤ C
    obtain ⟨C, k⟩ := k.2 n
    --> C : ℝ;  k : ∀ (x : V), (1 + ‖x‖) ^ n * ‖f x‖ ≤ C
    refine ⟨‖L‖ * C, fun x => le_trans ?_ (mul_le_mul_of_nonneg_left (k x) (norm_nonneg L))⟩
    --> x : V  ⊢ (1 + ‖x‖) ^ n * ‖(fun x => L (f x)) x‖ ≤ ‖L‖ * ((1 + ‖x‖) ^ n * ‖f x‖)
    rw [mul_left_comm]; gcongr; /-> ⊢ ‖(fun x => L (f x)) x‖ ≤ ‖L‖ * ‖f x‖ -/ exact L.le_opNorm _⟩
  refine ((h _ (A RCLike.reCLM)).add ((h _ (A RCLike.imCLM)).const_mul RCLike.I)).ae_eq (ae_of_all _ fun x => ?_)
  --> x : V
  --> ⊢ ((fun x => RCLike.reCLM (f x) • g x) + fun x => RCLike.I * RCLike.imCLM (f x) • g x) x = (fun x => f x * g x) x
  simp only [Pi.add_apply, RCLike.reCLM_apply, RCLike.imCLM_apply, RCLike.real_smul_eq_coe_mul]
  --> ⊢ ↑(RCLike.re (f x)) * g x + RCLike.I * (↑(RCLike.im (f x)) * g x) = f x * g x
  linear_combination g x * RCLike.re_add_im (f x)
lemma Jet.mul (h : Jet d v f f1 f2) (k : Jet False v g g1 g2) :
    Jet d v (fun x => f x * g x) (fun x => f1 x * g x + f x * g1 x) (fun x => f2 x * g x + 2 * (f1 x * g1 x) + f x * g2 x) := by
  obtain ⟨a, b, h1, h2, h3, h4, h5, h6, h7⟩ := h; obtain ⟨a', b', k1, k2, k3, k4, k5, -, k7⟩ := k
  --> a b : V → 𝕜;  h1 : HasD v f a;  h2 : HasD v a b;  h3 : PB f;  h4 : PB a;  h5 : Sg b
  --> h6 : d → Dec f ∧ Dec a ∧ ∀ (u : V → 𝕜), PB u → L2 fun x => b x * u x
  --> h7 : ∀ᵐ (x : V), a x = f1 x ∧ b x = f2 x;  a' b' : V → 𝕜;  k1 : HasD v g a';  k2 : HasD v a' b'
  --> k3 : PB g;  k4 : PB a';  k5 : Sg b';  k7 : ∀ᵐ (x : V), a' x = g1 x ∧ b' x = g2 x
  refine ⟨_, _, h1.mul k1, (h2.mul k1).add (h1.mul k2), h3.mul k3, (h4.mul k3).add (h3.mul k4),
    ((h5.mul k3).add (h4.mul k4).sg).add ((h4.mul k4).sg.add (by simpa only [mul_comm] using k5.mul h3)), fun hd => ?_,
    by filter_upwards [h7, k7] with x h k; simp [h, k]; /-> x : V;  h : a x = f1 x ∧ b x = f2 x;  k : a' x = g1 x ∧ b' x = g2 x  ⊢ f2 x * g x + f1 x * g1 x + (f1 x * g1 x + f x * g2 x) = f2 x * g x + 2 * (f1 x * g1 x) + f x * g2 x -/ ring⟩
  --> hd : d
  --> ⊢ (Dec fun x => f x * g x) ∧ (Dec fun x => a x * g x + f x * a' x) ∧ ∀ (u : V → 𝕜), PB u → L2 fun x => (b x * g x + a x * a' x + (a x * a' x + f x * b' x)) * u x
  obtain ⟨d0, d1, d2⟩ := h6 hd
  --> d0 : Dec f;  d1 : Dec a;  d2 : ∀ (u : V → 𝕜), PB u → L2 fun x => b x * u x
  refine ⟨d0.mul k3, (d1.mul k3).add (d0.mul k4), fun u hu => ?_⟩
  --> u : V → 𝕜;  hu : PB u
  exact (((d2 _ (k3.mul hu)).add (((d1.mul k4).mul hu).smul 2).l2).add (k5.dec (d0.mul hu))).ae_eq (ae_of_all _ fun x => by simp only [Pi.add_apply]; /-> x : V  ⊢ b x * (g x * u x) + 2 * (a x * a' x * u x) + f x * u x * b' x = … -/ ring)
lemma Jet.pow (h : Jet False v f f1 (fun _ => 0)) (n : ℕ) : Jet False v (fun x => f x ^ n) (fun x => n * f x ^ (n - 1) * f1 x)
    (fun x => n * (n - 1) * f x ^ (n - 2) * f1 x ^ 2) := by
  induction n with
  --> ⊢ Jet False v (fun x => f x ^ 0) (fun x => ↑0 * f x ^ (0 - 1) * f1 x) fun x => ↑0 * (↑0 - 1) * f x ^ (0 - 2) * f1 x ^ 2
  | zero => simpa using Jet.const v (1:𝕜)
  --> ih : Jet False v (fun x => f x ^ n) (fun x => ↑n * f x ^ (n - 1) * f1 x) fun x => ↑n * (↑n - 1) * f x ^ (n - 2) * f1 x ^ 2
  --> ⊢ Jet False v (fun x => f x ^ (n + 1)) (fun x => ↑(n + 1) * f x ^ (n + 1 - 1) * f1 x) fun x => ↑(n + 1) * (↑(n + 1) - 1) * f x ^ (n + 1 - 2) * f1 x ^ 2
  | succ n ih => apply (ih.mul h).congr <;> intro x <;> rcases n with _ | _ | n <;> (try simp) <;> ring
lemma Jet.exp {f f1 f2 : V → ℝ} (h : Jet False v f f1 f2) (k : Dec fun x => Real.exp (f x)) :
    Jet True v (fun x => Real.exp (f x)) (fun x => Real.exp (f x) * f1 x) (fun x => Real.exp (f x) * (f1 x ^ 2 + f2 x)) := by
  obtain ⟨a, b, h1, h2, h3, h4, h5, -, h7⟩ := h
  --> a b : V → ℝ;  h1 : HasD v f a;  h2 : HasD v a b;  h3 : PB f;  h4 : PB a;  h5 : Sg b
  --> h7 : ∀ᵐ (x : V), a x = f1 x ∧ b x = f2 x
  have e : HasD v (fun x => Real.exp (f x)) (fun x => Real.exp (f x) * a x) := by filter_upwards [h1] with x h t using (h t).exp
  refine ⟨_, _, e, e.mul h2, k.pb, k.pb.mul h4, ((k.pb.mul h4).mul h4).sg.add (by simpa only [mul_comm] using h5.mul k.pb),
    fun _ => ⟨k, k.mul h4, fun u hu => ?_⟩, by filter_upwards [h7] with x h; simp [h]; /-> x : V;  h : a x = f1 x ∧ b x = f2 x  ⊢ Real.exp (f x) * f1 x * f1 x + Real.exp (f x) * f2 x = Real.exp (f x) * (f1 x ^ 2 + f2 x) -/ ring⟩
  --> x✝ : True;  u : V → ℝ;  hu : PB u
  --> ⊢ L2 fun x => (Real.exp (f x) * a x * a x + Real.exp (f x) * b x) * u x
  exact ((((k.mul h4).mul h4).mul hu).l2.add (h5.dec (k.mul hu))).ae_eq (ae_of_all _ fun x => by simp only [Pi.add_apply]; /-> x : V  ⊢ Real.exp (f x) * a x * a x * u x + Real.exp (f x) * u x * b x = … -/ ring)

/-- The form domain that we use: rapid decay of the function, and of its derivatives along the directions `e`. -/
def Hs {ι : Type*} (e : ι → V) : Submodule ℝ (V → ℝ) where
  carrier := {f | Dec f ∧ ∀ i, ∃ g, HasD (e i) f g ∧ Dec g}
  zero_mem' := ⟨Dec.zero, fun _ => ⟨_, HasD.const 0, Dec.zero⟩⟩
  add_mem' h k := ⟨h.1.add k.1, fun i => let ⟨_, a, b⟩ := h.2 i; let ⟨_, c, d⟩ := k.2 i; ⟨_, a.add c, b.add d⟩⟩
  smul_mem' c _ h := ⟨h.1.smul c, fun i => let ⟨_, a, b⟩ := h.2 i; ⟨_, a.smul c, b.smul c⟩⟩
variable {ι : Type*} {e : ι → V}
lemma Hs.dl2 {f : V → ℝ} (h : f ∈ Hs e) (i) : L2 (Dv (e i) f) := let ⟨_, a, b⟩ := h.2 i; b.l2.ae_eq a.eq
lemma Hs.test {f : V → ℝ} (h : ContDiff ℝ (⊤ : ℕ∞) f) (k : HasCompactSupport f) : f ∈ Hs e :=
  ⟨.cs h.continuous k, fun i => ⟨_, .of_diff (h.differentiable (by simp)),
    .cs ((h.continuous_fderiv (by simp)).clm_apply continuous_const) (k.fderiv_apply ℝ _)⟩⟩
lemma Hs.jet [Nonempty ι] {f : V → ℝ} (h : ∀ i, ∃ f1 f2, Jet True (e i) f f1 f2) : f ∈ Hs e := by
  have : ∀ i, Dec f ∧ ∃ g, HasD (e i) f g ∧ Dec g := fun i => by
    --> i : ι  ⊢ Dec f ∧ ∃ g, HasD (e i) f g ∧ Dec g
    obtain ⟨_, _, a, b, h1, -, -, -, -, h6, -⟩ := h i
    --> a b : V → ℝ;  h1 : HasD (e i) f a
    --> h6 : True → Dec f ∧ Dec a ∧ ∀ (u : V → ℝ), PB u → L2 fun x => b x * u x
    exact ⟨(h6 trivial).1, a, h1, (h6 trivial).2.1⟩
  exact ⟨(this (Classical.arbitrary ι)).1, fun i => (this i).2⟩
lemma Jet.l2 (h : Jet True v f f1 f2) : L2 f2 := by
  obtain ⟨a, b, h1, h2, -, -, -, h6, h7⟩ := h
  --> a b : V → 𝕜;  h1 : HasD v f a;  h2 : HasD v a b
  --> h6 : True → Dec f ∧ Dec a ∧ ∀ (u : V → 𝕜), PB u → L2 fun x => b x * u x
  --> h7 : ∀ᵐ (x : V), a x = f1 x ∧ b x = f2 x
  exact ((h6 trivial).2.2 _ (.const 1)).ae_eq (h7.mono fun x h => by simp [h])
lemma Jet.ibp {f f1 f2 u : V → ℝ} {i} (h : Jet True (e i) f f1 f2) (hu : u ∈ Hs e) :
    HasInt volume (fun x => f2 x * u x) (-∫ x, Dv (e i) f x * Dv (e i) u x) := by
  obtain ⟨a, b, h1, h2, -, -, -, h6, h7⟩ := h
  --> a b : V → ℝ;  h1 : HasD (e i) f a;  h2 : HasD (e i) a b
  --> h6 : True → Dec f ∧ Dec a ∧ ∀ (u : V → ℝ), PB u → L2 fun x => b x * u x
  --> h7 : ∀ᵐ (x : V), a x = f1 x ∧ b x = f2 x
  obtain ⟨-, d1, d2⟩ := h6 trivial; obtain ⟨g, k1, k2⟩ := hu.2 i
  --> d1 : Dec a;  d2 : ∀ (u : V → ℝ), PB u → L2 fun x => b x * u x;  g : V → ℝ;  k1 : HasD (e i) u g
  --> k2 : Dec g
  have i1 := imul (show L2 b by simpa using d2 _ (.const 1)) hu.1.l2
  --> i1 : Integrable (fun x => b x * u x) volume
  have i2 := imul d1.l2 k2.l2
  --> i2 : Integrable (fun x => a x * g x) volume
  have := (h2.mul k1).int (imul d1.l2 hu.1.l2) (i1.add i2)
  --> this : ∫ (x : V), b x * u x + a x * g x = 0
  rw [integral_add i1 i2] at this
  --> this : (∫ (a : V), b a * u a) + ∫ (a_1 : V), a a_1 * g a_1 = 0
  refine HasInt.ae ⟨i1, eq_neg_of_add_eq_zero_left this⟩ (h7.mono fun x h => by rw [h.2]) ?_
  --> ⊢ -∫ (a_1 : V), a a_1 * g a_1 = -∫ (x : V), Dv (e i) f x * Dv (e i) u x
  congr 1; apply integral_congr_ae; filter_upwards [h1.eq, k1.eq] with x h k; /-> x : V;  h : a x = Dv (e i) f x;  k : g x = Dv (e i) u x  ⊢ a x * g x = Dv (e i) f x * Dv (e i) u x -/ rw [h, k]

abbrev HL (V : Type*) [MeasureSpace V] := Lp ℝ 2 (volume : Measure V)
open Classical in
def tl (f : V → ℝ) : HL V := if h : L2 f then h.toLp f else 0
lemma tl_ae {f : V → ℝ} (h : L2 f) : ⇑(tl f) =ᵐ[volume] f := by rw [tl, dif_pos h]; /-> ⊢ ↑↑(MemLp.toLp f h) =ᵐ[volume] f -/ exact h.coeFn_toLp
lemma tl_inner {f g : V → ℝ} (h : L2 f) (k : L2 g) : inner ℝ (tl f) (tl g) = ∫ x, f x * g x := by
  rw [MeasureTheory.L2.inner_def]; apply integral_congr_ae
  --> ⊢ (fun a => inner ℝ (↑↑(tl f) a) (↑↑(tl g) a)) =ᵐ[volume] fun a => f a * g a
  filter_upwards [tl_ae h, tl_ae k] with x h k; /-> x : V;  h : ↑↑(tl f) x = f x;  k : ↑↑(tl g) x = g x  ⊢ inner ℝ (↑↑(tl f) x) (↑↑(tl g) x) = f x * g x -/ simp [h, k, mul_comm]
lemma tl_congr {f g : V → ℝ} (h : L2 f) (e : ∀ᵐ x, f x = g x) : tl f = tl g :=
  Lp.ext ((tl_ae h).trans (EventuallyEq.trans e (tl_ae (h.ae_eq e)).symm))
lemma tl_add {f g : V → ℝ} (h : L2 f) (k : L2 g) : tl (f + g) = tl f + tl g := by
  rw [tl, tl, tl, dif_pos h, dif_pos k, dif_pos (h.add k)]; /-> ⊢ MemLp.toLp (f + g) ⋯ = MemLp.toLp f h + MemLp.toLp g k -/ rfl
lemma tl_smul {f : V → ℝ} (h : L2 f) (c : ℝ) : tl (c • f) = c • tl f := by
  rw [tl, tl, dif_pos h, dif_pos (h.const_smul c)]; /-> ⊢ MemLp.toLp (c • f) ⋯ = c • MemLp.toLp f h -/ rfl
def j0 (e : ι → V) : Hs e →ₗ[ℝ] HL V where
  toFun f := tl f.1
  map_add' f g := tl_add f.2.1.l2 g.2.1.l2
  map_smul' c f := tl_smul f.2.1.l2 c
def jM (e : ι → V) {w : V → ℝ} (h : Sg w) : Hs e →ₗ[ℝ] HL V where
  toFun f := tl fun x => f.1 x * w x
  map_add' f g := by rw [← tl_add (h.dec f.2.1) (h.dec g.2.1)]; congr 1; ext; /-> ⊢ ↑(f + g) x✝ * w x✝ = ((fun x => ↑f x * w x) + fun x => ↑g x * w x) x✝ -/ simp [add_mul]
  map_smul' c f := by rw [← tl_smul (h.dec f.2.1)]; congr 1; ext; /-> ⊢ ↑(c • f) x✝ * w x✝ = ((RingHom.id ℝ) c • fun x => ↑f x * w x) x✝ -/ simp [mul_assoc]
def jD (e : ι → V) (i : ι) : Hs e →ₗ[ℝ] HL V where
  toFun f := tl (Dv (e i) f.1)
  map_add' f g := by
    --> ⊢ tl (Dv (e i) ↑(f + g)) = tl (Dv (e i) ↑f) + tl (Dv (e i) ↑g)
    rw [← tl_add (Hs.dl2 f.2 i) (Hs.dl2 g.2 i)]; apply tl_congr (Hs.dl2 (f + g).2 i)
    --> ⊢ ∀ᵐ (x : V), Dv (e i) (↑(f + g)) x = (Dv (e i) ↑f + Dv (e i) ↑g) x
    obtain ⟨_, a, -⟩ := f.2.2 i; obtain ⟨_, b, -⟩ := g.2.2 i
    --> w✝¹ : V → ℝ;  a : HasD (e i) (↑f) w✝¹;  w✝ : V → ℝ;  b : HasD (e i) (↑g) w✝
    filter_upwards [a.eq, b.eq, (a.add b).eq] with x h k l; rw [Pi.add_apply, ← h, ← k, l]; /-> x : V;  h : w✝¹ x = Dv (e i) (↑f) x;  k : w✝ x = Dv (e i) (↑g) x;  l : w✝¹ x + w✝ x = Dv (e i) (fun x => ↑f x + ↑g x) x  ⊢ Dv (e i) (↑(f + g)) x = Dv (e i) (fun x => ↑f x + ↑g x) x -/ rfl
  map_smul' c f := by
    --> ⊢ tl (Dv (e i) ↑(c • f)) = (RingHom.id ℝ) c • tl (Dv (e i) ↑f)
    rw [← tl_smul (Hs.dl2 f.2 i)]; apply tl_congr (Hs.dl2 (c • f).2 i)
    --> ⊢ ∀ᵐ (x : V), Dv (e i) (↑(c • f)) x = ((RingHom.id ℝ) c • Dv (e i) ↑f) x
    obtain ⟨_, a, -⟩ := f.2.2 i
    --> w✝ : V → ℝ;  a : HasD (e i) (↑f) w✝
    filter_upwards [a.eq, (a.smul c).eq] with x h l; rw [Pi.smul_apply, ← h]; /-> x : V;  h : w✝ x = Dv (e i) (↑f) x;  l : c * w✝ x = Dv (e i) (fun x => c * ↑f x) x  ⊢ Dv (e i) (↑(c • f)) x = (RingHom.id ℝ) c • w✝ x -/ exact l.symm
lemma j0_int (f g : Hs e) : HasInt volume (fun x => f.1 x * g.1 x) (inner ℝ (j0 e f) (j0 e g)) :=
  ⟨imul f.2.1.l2 g.2.1.l2, (tl_inner f.2.1.l2 g.2.1.l2).symm⟩
lemma jM_int {w : V → ℝ} (h : Sg w) (f g : Hs e) : HasInt volume (fun x => f.1 x * w x * g.1 x) (inner ℝ (jM e h f) (j0 e g)) :=
  ⟨imul (h.dec f.2.1) g.2.1.l2, (tl_inner (h.dec f.2.1) g.2.1.l2).symm⟩
lemma jD_int (i) (f g : Hs e) : HasInt volume (fun x => Dv (e i) f.1 x * Dv (e i) g.1 x) (inner ℝ (jD e i f) (jD e i g)) :=
  ⟨imul (Hs.dl2 f.2 i) (Hs.dl2 g.2 i), (tl_inner (Hs.dl2 f.2 i) (Hs.dl2 g.2 i)).symm⟩
lemma jM_symm {w : V → ℝ} (h : Sg w) (f g : Hs e) : inner ℝ (jM e h f) (j0 e g) = inner ℝ (jM e h g) (j0 e f) := by
  rw [← (jM_int h f g).2, ← (jM_int h g f).2]; congr 1; ext; /-> x✝ : V  ⊢ (fun x => ↑f x * w x * ↑g x) x✝ = (fun x => ↑g x * w x * ↑f x) x✝ -/ ring
lemma jM_pos {w : V → ℝ} (h : Sg w) (p : ∀ x, 0 ≤ w x) (f : Hs e) : 0 ≤ inner ℝ (jM e h f) (j0 e f) := by
  rw [← (jM_int h f f).2]; /-> ⊢ 0 ≤ ∫ (x : V), (fun x => ↑f x * w x * ↑f x) x -/ exact integral_nonneg fun x => by have := mul_nonneg (p x) (sq_nonneg (f.1 x)); simp only [Pi.zero_apply]; /-> x : V;  this : 0 ≤ w x * ↑f x ^ 2  ⊢ 0 ≤ ↑f x * w x * ↑f x -/ linarith

/-- A vector between two particles. -/
structure Rel (L : V →L[ℝ] Space) : Prop where
  surj : Function.Surjective L
  sg : Sg fun x => ‖L x‖⁻¹
variable {L : V →L[ℝ] Space}
lemma Rel.line (h : Rel L) (v : V) : ∀ᵐ x, ∀ t : ℝ, L (x + t • v) ≠ 0 := by
  have : (Submodule.comap L.toLinearMap (ℝ ∙ L v)) ≠ ⊤ := fun e => by
    --> e : Submodule.comap (↑L) (ℝ ∙ L v) = ⊤  ⊢ False
    have : (ℝ ∙ L v) = ⊤ := eq_top_iff.2 fun y _ => by
      --> y : Space;  x✝ : y ∈ ⊤  ⊢ y ∈ ℝ ∙ L v
      obtain ⟨x, rfl⟩ := h.surj y; /-> x : V;  x✝ : L x ∈ ⊤  ⊢ L x ∈ ℝ ∙ L v -/ exact (e ▸ Submodule.mem_top : x ∈ Submodule.comap L.toLinearMap (ℝ ∙ L v))
    have k := finrank_span_le_card (R := ℝ) ({L v} : Set Space)
    --> k : Module.finrank ℝ ↥(ℝ ∙ L v) ≤ #{L v}.toFinset
    rw [this] at k; /-> k : Module.finrank ℝ ↥⊤ ≤ #{L v}.toFinset -/ simp at k
  filter_upwards [measure_eq_zero_iff_ae_notMem.1 (Measure.addHaar_submodule volume _ this)] with x hx t e
  --> x : V;  hx : x ∉ ↑(Submodule.comap (↑L) (ℝ ∙ L v));  t : ℝ;  e : L (x + t • v) = 0  ⊢ False
  exact hx (Submodule.mem_span_singleton.2 ⟨-t, by simp at e; /-> e : L x + t • L v = 0  ⊢ -t • L v = ↑L x -/ simp [eq_neg_of_add_eq_zero_left e]⟩)
lemma Rel.ne (h : Rel L) : ∀ᵐ x, ‖L x‖ ≠ 0 := (h.line 0).mono fun x h => by simpa using h 0
lemma norm_line (x v : V) (t : ℝ) (h : L (x + t • v) ≠ 0) :
    HasDerivAt (fun s : ℝ => ‖L (x + s • v)‖) (inner ℝ (L (x + t • v)) (L v) / ‖L (x + t • v)‖) t := by
  have := (L.hasFDerivAt.comp_hasDerivAt t (line_deriv x v t)).norm_sq.sqrt (pow_ne_zero 2 (norm_ne_zero_iff.2 h))
  --> this : HasDerivAt (fun y => √(‖(⇑L ∘ fun s => x + s • v) y‖ ^ 2)) (2 * inner ℝ ((⇑L ∘ fun s => x + s • v) t) (L v) / (2 * √(‖(⇑L ∘ fun s => x + s • v) t‖ ^ 2))) t
  simp only [Function.comp, Real.sqrt_sq (norm_nonneg _)] at this
  --> this : HasDerivAt (fun y => ‖L (x + y • v)‖) (2 * inner ℝ (L (x + t • v)) (L v) / (2 * ‖L (x + t • v)‖)) t
  exact this.congr_deriv (by ring)
lemma dir_le (x y : Space) : |inner ℝ x y / ‖x‖| ≤ ‖y‖ := by
  rw [abs_div, abs_norm]; /-> ⊢ |inner ℝ x y| / ‖x‖ ≤ ‖y‖ -/ exact div_le_of_le_mul₀ (norm_nonneg _) (norm_nonneg _) (by rw [mul_comm]; /-> ⊢ |inner ℝ x y| ≤ ‖x‖ * ‖y‖ -/ exact abs_real_inner_le_norm _ _)
lemma dir_pb (L : V →L[ℝ] Space) (y : Space) : PB fun x => inner ℝ (L x) y / ‖L x‖ :=
  ⟨by fun_prop, ‖y‖, 0, fun x => by rw [pow_zero, mul_one]; /-> ⊢ ‖(fun x => inner ℝ (L x) y / ‖L x‖) x‖ ≤ ‖y‖ -/ exact dir_le _ _⟩
lemma Rel.dir (h : Rel L) (v : V) : HasD v (fun x => inner ℝ (L x) (L v) / ‖L x‖)
    (fun x => ‖L x‖⁻¹ * (‖L v‖ ^ 2 + -1 * (inner ℝ (L x) (L v) / ‖L x‖ * (inner ℝ (L x) (L v) / ‖L x‖)))) := by
  filter_upwards [h.line v] with x h t
  --> x : V;  h : ∀ (t : ℝ), L (x + t • v) ≠ 0;  t : ℝ
  --> ⊢ HasDerivAt (fun s => inner ℝ (L (x + s • v)) (L v) / ‖L (x + s • v)‖) (‖L (x + t • v)‖⁻¹ * (‖L v‖ ^ 2 + -1 * (inner ℝ (L (x + t • v)) (L v) / ‖L (x + t • v)‖ * (inner ℝ (L (x + t • v)) (L v) / ‖L (x + t • v)‖)))) t
  have n := norm_ne_zero_iff.2 (h t)
  --> n : ‖L (x + t • v)‖ ≠ 0
  refine (((L.hasFDerivAt.comp_hasDerivAt t (line_deriv x v t)).inner ℝ (hasDerivAt_const t (L v))).div (norm_line x v t (h t)) n).congr_deriv ?_
  --> ⊢ ((inner ℝ ((⇑L ∘ fun s => x + s • v) t) 0 + inner ℝ (L v) (L v)) * ‖L (x + t • v)‖ - inner ℝ ((⇑L ∘ fun s => x + s • v) t) (L v) * …) / ‖L (x + t • v)‖ ^ 2 = ‖L (x + t • v)‖⁻¹ * (‖L v‖ ^ 2 + -1 * (inner ℝ (L (x + t • v)) (L v) / ‖L (x + t • v)‖ * (inner ℝ (L (x + t • v)) (L v) / ‖L (x + t • v)‖)))
  simp only [Function.comp, inner_zero_right, real_inner_self_eq_norm_sq]; field_simp; /-> ⊢ (0 + ‖L v‖ ^ 2) * ‖L (x + t • v)‖ ^ 2 - inner ℝ (L (x + t • v)) (L v) ^ 2 = ‖L v‖ ^ 2 * ‖L (x + t • v)‖ ^ 2 + -inner ℝ (L (x + t • v)) (L v) ^ 2 -/ ring
lemma Rel.sg2 (h : Rel L) (y : Space) : Sg (fun x => ‖L x‖⁻¹ * (‖y‖ ^ 2 + -1 * (inner ℝ (L x) y / ‖L x‖ * (inner ℝ (L x) y / ‖L x‖)))) :=
  h.sg.mul ((PB.const _).add ((PB.const _).mul ((dir_pb L y).mul (dir_pb L y))))
lemma Rel.jet (h : Rel L) (v : V) : Jet False v (fun x => ‖L x‖) (fun x => inner ℝ (L x) (L v) / ‖L x‖)
    (fun x => ‖L v‖ ^ 2 / ‖L x‖ - inner ℝ (L x) (L v) ^ 2 / ‖L x‖ ^ 3) :=
  ⟨_, _, (h.line v).mono fun x h t => norm_line x v t (h t), h.dir v,
    ⟨by fun_prop, ‖L‖, 1, fun x => by rw [norm_norm]; exact (L.le_opNorm _).trans (by gcongr; simp)⟩, dir_pb L _, h.sg2 _, False.elim,
    ae_of_all _ fun x => ⟨rfl, by ring⟩⟩
/-- The same, with the derivatives of the logarithm. -/
def LJet (d : Prop) (v : V) (f a b : V → ℝ) : Prop := Jet d v f (fun x => f x * a x) (fun x => f x * (a x ^ 2 + b x))
lemma LJet.mul {f a b g a' b' : V → ℝ} (h : LJet d v f a b) (k : LJet False v g a' b') :
    LJet d v (fun x => f x * g x) (fun x => a x + a' x) (fun x => b x + b' x) := by
  apply (Jet.mul h k).congr <;> intro x <;> ring
lemma Rel.pow (h : Rel L) (v : V) (n : ℕ) : LJet False v (fun x => ‖L x‖ ^ n) (fun x => n * (inner ℝ (L x) (L v) / ‖L x‖ ^ 2))
    (fun x => n * (‖L v‖ ^ 2 / ‖L x‖ ^ 2 - 2 * inner ℝ (L x) (L v) ^ 2 / ‖L x‖ ^ 4)) := by
  induction n with
  --> ⊢ LJet False v (fun x => ‖L x‖ ^ 0) (fun x => ↑0 * (inner ℝ (L x) (L v) / ‖L x‖ ^ 2)) fun x => ↑0 * …
  | zero => simpa [LJet] using Jet.const v (1:ℝ)
  | succ n ih =>
    --> ih : LJet False v (fun x => ‖L x‖ ^ n) (fun x => ↑n * (inner ℝ (L x) (L v) / ‖L x‖ ^ 2)) fun x => ↑n * (‖L v‖ ^ 2 / ‖L x‖ ^ 2 - 2 * inner ℝ (L x) (L v) ^ 2 / ‖L x‖ ^ 4)
    --> ⊢ LJet False v (fun x => ‖L x‖ ^ (n + 1)) (fun x => ↑(n + 1) * (inner ℝ (L x) (L v) / ‖L x‖ ^ 2)) fun x => ↑(n + 1) * …
    refine (Jet.mul ih (h.jet v)).ae (fun x => by ring) ?_
    filter_upwards [h.ne] with x hx; push_cast; /-> x : V;  hx : ‖L x‖ ≠ 0  ⊢ (long) -/ constructor <;> field_simp <;> ring

def e3 (k : Fin 3) : Space := EuclideanSpace.single k 1
@[simp] lemma inner_e3 (x : Space) (k) : inner ℝ x (e3 k) = x k := by simp [e3, EuclideanSpace.inner_single_right]
@[simp] lemma norm_e3 (k) : ‖e3 k‖ = 1 := by simp [e3]
lemma nsq (x : Space) : ‖x‖ ^ 2 = x 0 ^ 2 + x 1 ^ 2 + x 2 ^ 2 := by simp [EuclideanSpace.norm_sq_eq, Fin.sum_univ_three]

/-- The ground state of hydrogen, as an inequality for any vector between particles. -/
lemma Rel.kato (h : Rel L) (i : Fin 3 → ι) (hi : ∀ k, L (e (i k)) = e3 k) (f : Hs e) (c : ℝ) :
    2 * c * inner ℝ (jM e h.sg f) (j0 e f) ≤ ∑ k, inner ℝ (jD e (i k) f) (jD e (i k) f) + c ^ 2 * inner ℝ (j0 e f) (j0 e f) := by
  have A : ∀ k ∈ univ, HasInt volume (fun x => 2 * f.1 x * Dv (e (i k)) f.1 x * (L x k / ‖L x‖) + f.1 x ^ 2 * ‖L x‖⁻¹ * (1 - (L x k / ‖L x‖) ^ 2)) 0 := by
    intro k _
    --> k : Fin 3;  a✝ : k ∈ univ
    obtain ⟨g, a, b⟩ := f.2.2 (i k); have d := f.2.1
    --> g : V → ℝ;  a : HasD (e (i k)) (↑f) g;  b : Dec g;  d : Dec ↑f
    have I := (((b.mul d.pb).add (d.mul b.pb)).mul (dir_pb L (L (e (i k))))).int.add
      ((imul d.l2 ((h.sg2 (L (e (i k)))).dec d)).congr (ae_of_all _ fun x => (mul_assoc _ _ _).symm))
    --> I : Integrable ((fun x => (g x * ↑f x + ↑f x * g x) * (inner ℝ (L x) (L (e (i k))) / ‖L x‖)) + fun x => ↑f x * ↑f x * (‖L x‖⁻¹ * (‖L (e (i k))‖ ^ 2 + -1 * (inner ℝ (L x) (L (e (i k))) / ‖L x‖ * (inner ℝ (L x) (L (e (i k))) / ‖L x‖))))) volume
    refine HasInt.ae ⟨I, ((a.mul a).mul (h.dir (e (i k)))).int ((d.mul d.pb).mul (dir_pb L _)).int I⟩ ?_ rfl
    --> ⊢ ∀ᵐ (x : V), ((fun x => (g x * ↑f x + ↑f x * g x) * (inner ℝ (L x) (L (e (i k))) / ‖L x‖)) + fun x => ↑f x * ↑f x * (‖L x‖⁻¹ * (‖L (e (i k))‖ ^ 2 + -1 * (inner ℝ (L x) (L (e (i k))) / ‖L x‖ * (inner ℝ (L x) (L (e (i k))) / ‖L x‖))))) x = …
    filter_upwards [a.eq] with x hx; simp only [Pi.add_apply, hx, hi, inner_e3, norm_e3]; /-> x : V;  hx : g x = Dv (e (i k)) (↑f) x  ⊢ (Dv (e (i k)) (↑f) x * ↑f x + ↑f x * Dv (e (i k)) (↑f) x) * ((L x).ofLp k / ‖L x‖) + ↑f x * ↑f x * (‖L x‖⁻¹ * (1 ^ 2 + -1 * ((L x).ofLp k / ‖L x‖ * ((L x).ofLp k / ‖L x‖)))) = … -/ ring
  have B := (((HasInt.sum fun k (_ : k ∈ univ) => jD_int (i k) f f).add ((j0_int f f).mul (c ^ 2))).sub ((jM_int h.sg f f).mul (2 * c))).add ((HasInt.sum A).mul c)
  --> B : HasInt volume (fun x => ∑ i_1, Dv (e (i i_1)) (↑f) x * Dv (e (i i_1)) (↑f) x + c ^ 2 * (↑f x * ↑f x) - 2 * c * (↑f x * ‖L x‖⁻¹ * ↑f x) + c * ∑ i_1, (2 * ↑f x * Dv (e (i i_1)) (↑f) x * ((L x).ofLp i_1 / ‖L x‖) + ↑f x ^ 2 * ‖L x‖⁻¹ * (1 - ((L x).ofLp i_1 / ‖L x‖) ^ 2))) (∑ i_1, inner ℝ ((jD e (i i_1)) f) ((jD e (i i_1)) f) + c ^ 2 * inner ℝ ((j0 e) f) ((j0 e) f) - 2 * c * inner ℝ ((jM e ⋯) f) ((j0 e) f) + c * ∑ i, 0)
  have := B.2 ▸ integral_nonneg_of_ae (h.ne.mono fun x hx => by
    --> x : V;  hx : ‖L x‖ ≠ 0
    --> ⊢ 0 x ≤ ∑ i_1, Dv (e (i i_1)) (↑f) x * Dv (e (i i_1)) (↑f) x + c ^ 2 * (↑f x * ↑f x) - 2 * c * (↑f x * ‖L x‖⁻¹ * ↑f x) + c * ∑ i_1, (2 * ↑f x * Dv (e (i i_1)) (↑f) x * ((L x).ofLp i_1 / ‖L x‖) + ↑f x ^ 2 * ‖L x‖⁻¹ * (1 - ((L x).ofLp i_1 / ‖L x‖) ^ 2))
    have n : (L x 0 / ‖L x‖) ^ 2 + (L x 1 / ‖L x‖) ^ 2 + (L x 2 / ‖L x‖) ^ 2 = 1 := by field_simp; /-> ⊢ (L x).ofLp 0 ^ 2 + (L x).ofLp 1 ^ 2 + (L x).ofLp 2 ^ 2 = ‖L x‖ ^ 2 -/ rw [nsq]
    have p : 0 ≤ ∑ k, (Dv (e (i k)) f.1 x + c * f.1 x * (L x k / ‖L x‖)) ^ 2 := by positivity
    simp only [Fin.sum_univ_three, Pi.zero_apply] at p ⊢
    --> p : 0 ≤ (Dv (e (i 0)) (↑f) x + c * ↑f x * ((L x).ofLp 0 / ‖L x‖)) ^ 2 + (Dv (e (i 1)) (↑f) x + c * ↑f x * ((L x).ofLp 1 / ‖L x‖)) ^ 2 + (Dv (e (i 2)) (↑f) x + c * ↑f x * ((L x).ofLp 2 / ‖L x‖)) ^ 2
    --> ⊢ (long)
    linear_combination p + (c ^ 2 * f.1 x ^ 2 + c * f.1 x ^ 2 * ‖L x‖⁻¹) * n)
  --> this : 0 ≤ ∑ i_1, inner ℝ ((jD e (i i_1)) f) ((jD e (i i_1)) f) + c ^ 2 * inner ℝ ((j0 e) f) ((j0 e) f) - 2 * c * inner ℝ ((jM e ⋯) f) ((j0 e) f) + c * ∑ i, 0
  linarith
end Gen
end FS
end

/-! The spectrum of hydrogen below the third shell, from the completeness of the Coulomb Sturmians. -/
noncomputable section
open MeasureTheory Filter Topology Finset
namespace FS

def bf {M H : Type*} [AddCommGroup M] [Module ℝ M] [NormedAddCommGroup H] [InnerProductSpace ℝ H] (A B : M →ₗ[ℝ] H) : M →ₗ[ℝ] M →ₗ[ℝ] ℝ :=
  (innerₗ H).compl₁₂ A B
lemma bf_apply {M H : Type*} [AddCommGroup M] [Module ℝ M] [NormedAddCommGroup H] [InnerProductSpace ℝ H] (A B : M →ₗ[ℝ] H) (f g) :
  bf A B f g = inner ℝ (A f) (B g) := rfl

lemma int_sing : Integrable fun x : Space => ((1 + ‖x‖) ^ 2)⁻¹ * (‖x‖ ^ 2)⁻¹ := by
  refine (integrable_fun_norm_addHaar (E := Space) volume (f := fun r => ((1 + r) ^ 2)⁻¹ * (r ^ 2)⁻¹)).2 ?_
  --> ⊢ IntegrableOn (fun y => y ^ (Module.finrank ℝ Space - 1) • (((1 + y) ^ 2)⁻¹ * (y ^ 2)⁻¹)) (Set.Ioi 0) volume
  refine (integrable_one_add_norm (E := ℝ) (μ := volume) (r := 2) (by simp)).integrableOn.congr_fun (fun r (h : 0 < r) => ?_) measurableSet_Ioi
  --> r : ℝ;  h : 0 < r
  --> ⊢ (fun x => (1 + ‖x‖) ^ (-2)) r = r ^ (Module.finrank ℝ Space - 1) • (((1 + r) ^ 2)⁻¹ * (r ^ 2)⁻¹)
  simp [abs_of_pos h]; /-> ⊢ ((1 + r) ^ 2)⁻¹ = r ^ 2 * (((1 + r) ^ 2)⁻¹ * (r ^ 2)⁻¹) -/ field_simp
lemma rel3 : Rel (ContinuousLinearMap.id ℝ Space) := ⟨fun x => ⟨x, rfl⟩, fun g h => by
  --> ⊢ L2 fun x => g x • (fun x => ‖(ContinuousLinearMap.id ℝ Space) x‖⁻¹) x
  have m : Measurable fun x : Space => g x • ‖x‖⁻¹ := h.1.smul (by fun_prop)
  refine (memLp_two_iff_integrable_sq m.aestronglyMeasurable).2 ?_
  --> ⊢ Integrable (fun x => (g x • ‖x‖⁻¹) ^ 2) volume
  obtain ⟨C, k⟩ := (h.mul h.pb).2 2
  --> C : ℝ;  k : ∀ (x : Space), (1 + ‖x‖) ^ 2 * ‖(fun x => g x * g x) x‖ ≤ C
  refine (int_sing.const_mul C).mono' (m.pow_const 2).aestronglyMeasurable (ae_of_all _ fun x => ?_)
  --> x : Space  ⊢ ‖(g x • ‖x‖⁻¹) ^ 2‖ ≤ C * (((1 + ‖x‖) ^ 2)⁻¹ * (‖x‖ ^ 2)⁻¹)
  calc _ = ‖g x * g x‖ * (‖x‖ ^ 2)⁻¹ := by simp [mul_pow, ← sq]
    _ ≤ _ := by rw [← mul_assoc]; gcongr; rw [le_mul_inv_iff₀' (by positivity)]; /-> ⊢ (1 + ‖x‖) ^ 2 * ‖g x * g x‖ ≤ C -/ exact k x⟩
lemma exp_bd {c : ℝ} (hc : 0 < c) (n : ℕ) : ∃ C, ∀ r : ℝ, 0 ≤ r → (1 + r) ^ n * Real.exp (-c * r) ≤ C := by
  refine ⟨n.factorial / c ^ n * Real.exp c, fun r hr => ?_⟩
  have := Real.pow_div_factorial_le_exp (c * (1 + r)) (by positivity) n
  calc _ = n.factorial / c ^ n * ((c * (1 + r)) ^ n / n.factorial * Real.exp (-c * r)) := by rw [mul_pow]; field_simp
    _ ≤ n.factorial / c ^ n * (Real.exp (c * (1 + r)) * Real.exp (-c * r)) := by gcongr
    _ = _ := by rw [← Real.exp_add]; ring_nf
lemma dec_exp {c : ℝ} (hc : 0 < c) : Dec fun x : Space => Real.exp (-c * ‖x‖) :=
  ⟨by fun_prop, fun n => let ⟨C, h⟩ := exp_bd hc n; ⟨C, fun x => by simpa using h _ (norm_nonneg x)⟩⟩

open ProbabilityTheory in
lemma moments_zero {g : Space → ℝ} {c : ℝ} (hc : 0 < c) (m : Measurable g) (I : Integrable fun x => g x * Real.exp (c * ‖x‖))
    (h : ∀ (k : Space) (n : ℕ), ∫ x, g x * inner ℝ x k ^ n = 0) : ∀ᵐ x, g x = 0 := …  -- left out, as it's proved elsewhere

abbrev H3 := Hs e3
def N3 := bf (j0 e3) (j0 e3)
def B3 := bf (jM e3 rel3.sg) (j0 e3)
def K3 := ∑ k, bf (jD e3 k) (jD e3 k)
lemma N3s (f g) : N3 f g = N3 g f := real_inner_comm (j0 e3 g) (j0 e3 f)
lemma B3s (f g) : B3 f g = B3 g f := jM_symm _ _ _
lemma K3a (f g) : K3 f g = ∑ k, inner ℝ (jD e3 k f) (jD e3 k g) := by simp [K3, bf_apply]
lemma K3s (f g) : K3 f g = K3 g f := by simp only [K3a, real_inner_comm]
def mon (κ : ℝ) (a b c n : ℕ) (x : Space) : ℝ := Real.exp (-κ * ‖x‖) * ‖x‖ ^ n * (x 0 ^ a * x 1 ^ b * x 2 ^ c)
variable {κ : ℝ}
lemma mon_jet (h : 0 < κ) (a b c n : ℕ) : ∃ f1 f2 : Fin 3 → Space → ℝ, (∀ k, Jet True (e3 k) (mon κ a b c n) (f1 k) (f2 k)) ∧ ∀ x : Space, ‖x‖ ≠ 0 →
    ∑ k, f2 k x = κ ^ 2 * mon κ a b c n x - ‖x‖⁻¹ * (2 * κ * (a + b + c + n + 1) * mon κ a b c n x - (n * (n + 1 + 2 * (a + b + c)) * mon κ a b c (n - 1) x
      + a * (a - 1) * mon κ (a - 2) b c (n + 1) x + b * (b - 1) * mon κ a (b - 2) c (n + 1) x + c * (c - 1) * mon κ a b (c - 2) (n + 1) x)) := by
  have p (k i : Fin 3) (a : ℕ) := (Jet.lin (e3 k) (EuclideanSpace.proj i : Space →L[ℝ] ℝ)).pow a
  --> p : ∀ (k i : Fin 3) (a : ℕ), Jet False (e3 k) (fun x => (EuclideanSpace.proj i) x ^ a) (fun x => ↑a * (EuclideanSpace.proj i) x ^ (a - 1) * (EuclideanSpace.proj i) (e3 k)) fun x => ↑a * (↑a - 1) * (EuclideanSpace.proj i) x ^ (a - 2) * (EuclideanSpace.proj i) (e3 k) ^ 2
  refine ⟨_, _, fun k => ((((Jet.const _ (-κ)).mul (rel3.jet (e3 k))).exp (dec_exp h)).mul (rel3.pow _ n)).mul (((p k 0 a).mul (p k 1 b)).mul (p k 2 c)), fun x hx => ?_⟩
  --> x : Space;  hx : ‖x‖ ≠ 0  ⊢ (long)
  have E (y : ℝ) (a : ℕ) : y * (a * y ^ (a - 1)) = a * y ^ a := by cases a <;> simp; /-> ⊢ y * ((↑n✝ + 1) * y ^ n✝) = (↑n✝ + 1) * y ^ (n✝ + 1) -/ ring
  have e : n * (n + 1 + 2 * (a + b + c)) * mon κ a b c (n - 1) x = n * (n + 1 + 2 * (a + b + c)) * mon κ a b c n x / ‖x‖ := by
    cases n <;> simp [mon]; field_simp; /-> ⊢ ‖x‖ * ‖x‖ ^ n✝ * x.ofLp 0 ^ a * x.ofLp 1 ^ b * x.ofLp 2 ^ c = x.ofLp 0 ^ a * x.ofLp 1 ^ b * x.ofLp 2 ^ c * ‖x‖ ^ (n✝ + 1) -/ ring
  rw [e]
  have u : ‖x‖ * ‖x‖⁻¹ = 1 := mul_inv_cancel₀ hx
  have s : (x 0 ^ 2 + x 1 ^ 2 + x 2 ^ 2) * ‖x‖⁻¹ ^ 2 = 1 := by rw [← nsq, ← mul_pow, u, one_pow]
  simp only [Fin.sum_univ_three, mon, ContinuousLinearMap.id_apply, inner_e3, norm_e3]
  simp [e3, -neg_mul]
  generalize Real.exp (-κ * ‖x‖) = w
  --> w : ℝ  ⊢ (long)
  linear_combination (w * ‖x‖ ^ n * x 0 ^ a * x 1 ^ b * x 2 ^ c * ((n * ‖x‖⁻¹ - κ) ^ 2 + κ * ‖x‖⁻¹ - 2 * n * ‖x‖⁻¹ ^ 2)) * s
    + 2 * w * ‖x‖ ^ n * (n * ‖x‖⁻¹ ^ 2 - κ * ‖x‖⁻¹) * (x 1 ^ b * x 2 ^ c * E (x 0) a + x 0 ^ a * x 2 ^ c * E (x 1) b + x 0 ^ a * x 1 ^ b * E (x 2) c)
    - w * ‖x‖ ^ n * (a * (a - 1) * x 0 ^ (a - 2) * x 1 ^ b * x 2 ^ c + b * (b - 1) * x 0 ^ a * x 1 ^ (b - 2) * x 2 ^ c + c * (c - 1) * x 0 ^ a * x 1 ^ b * x 2 ^ (c - 2)) * u
def Mon (h : 0 < κ) (a b c n : ℕ) : H3 := ⟨mon κ a b c n, let ⟨_, _, j, _⟩ := mon_jet h a b c n; Hs.jet fun k => ⟨_, _, j k⟩⟩
def Low (h : 0 < κ) (a b c n : ℕ) : H3 := (n * (n + 1 + 2 * (a + b + c)) : ℝ) • Mon h a b c (n - 1) + (a * (a - 1) : ℝ) • Mon h (a - 2) b c (n + 1)
  + (b * (b - 1) : ℝ) • Mon h a (b - 2) c (n + 1) + (c * (c - 1) : ℝ) • Mon h a b (c - 2) (n + 1)
lemma mon_eq (h : 0 < κ) (a b c n : ℕ) (f : H3) : K3 (Mon h a b c n) f =
    -κ ^ 2 * N3 (Mon h a b c n) f + 2 * κ * (a + b + c + n + 1) * B3 (Mon h a b c n) f - B3 (Low h a b c n) f := by
  obtain ⟨f1, f2, j, e⟩ := mon_jet h a b c n
  --> f1 f2 : Fin 3 → Space → ℝ;  j : ∀ (k : Fin 3), Jet True (e3 k) (mon κ a b c n) (f1 k) (f2 k)
  --> e : ∀ (x : Space), ‖x‖ ≠ 0 → ∑ k, f2 k x = κ ^ 2 * mon κ a b c n x - ‖x‖⁻¹ * (2 * κ * (↑a + ↑b + ↑c + ↑n + 1) * mon κ a b c n x - (↑n * (↑n + 1 + 2 * (↑a + ↑b + ↑c)) * mon κ a b c (n - 1) x + ↑a * (↑a - 1) * mon κ (a - 2) b c (n + 1) x + ↑b * (↑b - 1) * mon κ a (b - 2) c (n + 1) x + ↑c * (↑c - 1) * mon κ a b (c - 2) (n + 1) x))
  have A := HasInt.sum fun k (_ : k ∈ univ) => ((j k).ibp f.2).congr (fun _ => rfl) (congrArg Neg.neg (jD_int k (Mon h a b c n) f).2)
  --> A : HasInt volume (fun x => ∑ i, f2 i x * ↑f x) (∑ i, -inner ℝ ((jD e3 i) (Mon h a b c n)) ((jD e3 i) f))
  have B := (((j0_int (Mon h a b c n) f).mul (κ ^ 2)).sub ((jM_int rel3.sg (Mon h a b c n) f).mul (2 * κ * (a + b + c + n + 1)))).add (jM_int rel3.sg (Low h a b c n) f)
  have := A.2.symm.trans ((integral_congr_ae (rel3.ne.mono fun x hx => by rw [← sum_mul, e x hx]; simp [Low, Mon]; ring)).trans B.2)
  --> this : ∑ i, -inner ℝ ((jD e3 i) (Mon h a b c n)) ((jD e3 i) f) = κ ^ 2 * inner ℝ ((j0 e3) (Mon h a b c n)) ((j0 e3) f) - 2 * κ * (↑a + ↑b + ↑c + ↑n + 1) * inner ℝ ((jM e3 ⋯) (Mon h a b c n)) ((j0 e3) f) + inner ℝ ((jM e3 ⋯) (Low h a b c n)) ((j0 e3) f)
  simp only [K3a, N3, B3, bf_apply]; rw [sum_neg_distrib] at this; /-> this : -∑ x, inner ℝ ((jD e3 x) (Mon h a b c n)) ((jD e3 x) f) = …  ⊢ ∑ k, inner ℝ ((jD e3 k) (Mon h a b c n)) ((jD e3 k) f) = -κ ^ 2 * inner ℝ ((j0 e3) (Mon h a b c n)) ((j0 e3) f) + 2 * κ * (↑a + ↑b + ↑c + ↑n + 1) * inner ℝ ((jM e3 B3._proof_1) (Mon h a b c n)) ((j0 e3) f) - inner ℝ ((jM e3 B3._proof_1) (Low h a b c n)) ((j0 e3) f) -/ linarith
def PP (h : 0 < κ) (d : ℕ) : Submodule ℝ H3 := Submodule.span ℝ ((fun p : ℕ × ℕ × ℕ × ℕ => Mon h p.1 p.2.1 p.2.2.1 p.2.2.2) '' {p | p.1 + p.2.1 + p.2.2.1 + p.2.2.2 < d})
lemma PP_mem (h : 0 < κ) {a b c n d} (k : a + b + c + n < d) : Mon h a b c n ∈ PP h d := Submodule.subset_span ⟨(a, b, c, n), k, rfl⟩
lemma PP_mono (h : 0 < κ) : Monotone (PP h) := fun _ _ k => Submodule.span_mono (Set.image_mono fun _ l => lt_of_lt_of_le l k)
instance (h : 0 < κ) (d) : FiniteDimensional ℝ (PP h d) := FiniteDimensional.span_of_finite ℝ <| Set.Finite.image _ <|
  (Set.finite_Iic (d, d, d, d)).subset fun ⟨a, b, c, n⟩ k => by simp at k ⊢; /-> k : a + b + c + n < d  ⊢ a ≤ d ∧ b ≤ d ∧ c ≤ d ∧ n ≤ d -/ omega
lemma PP_tri (h : 0 < κ) (d : ℕ) {p : H3} (hp : p ∈ PP h (d + 1)) : ∃ q ∈ PP h d, ∀ f, K3 p f + κ ^ 2 * N3 p f = 2 * κ * (d + 1) * B3 p f + B3 q f := by
  induction hp using Submodule.span_induction with
  --> ⊢ ∃ q ∈ PP h d, ∀ (f : ↥(Hs e3)), (K3 0) f + κ ^ 2 * (N3 0) f = 2 * κ * (↑d + 1) * (B3 0) f + (B3 q) f
  | zero => exact ⟨0, zero_mem _, by simp⟩
  --> x y : ↥H3
  --> hx✝ : x ∈ Submodule.span ℝ ((fun p => Mon h p.1 p.2.1 p.2.2.1 p.2.2.2) '' {p | p.1 + p.2.1 + p.2.2.1 + p.2.2.2 < d + 1})
  --> hy✝ : y ∈ Submodule.span ℝ ((fun p => Mon h p.1 p.2.1 p.2.2.1 p.2.2.2) '' {p | p.1 + p.2.1 + p.2.2.1 + p.2.2.2 < d + 1})
  --> a : ∃ q ∈ PP h d, ∀ (f : ↥(Hs e3)), (K3 x) f + κ ^ 2 * (N3 x) f = 2 * κ * (↑d + 1) * (B3 x) f + (B3 q) f
  --> b : ∃ q ∈ PP h d, ∀ (f : ↥(Hs e3)), (K3 y) f + κ ^ 2 * (N3 y) f = 2 * κ * (↑d + 1) * (B3 y) f + (B3 q) f
  --> ⊢ ∃ q ∈ PP h d, ∀ (f : ↥(Hs e3)), (K3 (x + y)) f + κ ^ 2 * (N3 (x + y)) f = 2 * κ * (↑d + 1) * (B3 (x + y)) f + (B3 q) f
  | add x y _ _ a b => obtain ⟨q, m, a⟩ := a; obtain ⟨q', m', b⟩ := b; /-> q : ↥H3;  m : q ∈ PP h d;  a : ∀ (f : ↥(Hs e3)), (K3 x) f + κ ^ 2 * (N3 x) f = 2 * κ * (↑d + 1) * (B3 x) f + (B3 q) f;  q' : ↥H3;  m' : q' ∈ PP h d;  b : ∀ (f : ↥(Hs e3)), (K3 y) f + κ ^ 2 * (N3 y) f = 2 * κ * (↑d + 1) * (B3 y) f + (B3 q') f -/ exact ⟨_, add_mem m m', fun f => by simp; /-> f : ↥(Hs e3)  ⊢ (K3 x) f + (K3 y) f + κ ^ 2 * ((N3 x) f + (N3 y) f) = 2 * κ * (↑d + 1) * ((B3 x) f + (B3 y) f) + ((B3 q) f + (B3 q') f) -/ linarith [a f, b f]⟩
  --> c : ℝ;  x : ↥H3
  --> hx✝ : x ∈ Submodule.span ℝ ((fun p => Mon h p.1 p.2.1 p.2.2.1 p.2.2.2) '' {p | p.1 + p.2.1 + p.2.2.1 + p.2.2.2 < d + 1})
  --> a : ∃ q ∈ PP h d, ∀ (f : ↥(Hs e3)), (K3 x) f + κ ^ 2 * (N3 x) f = 2 * κ * (↑d + 1) * (B3 x) f + (B3 q) f
  --> ⊢ ∃ q ∈ PP h d, ∀ (f : ↥(Hs e3)), (K3 (c • x)) f + κ ^ 2 * (N3 (c • x)) f = 2 * κ * (↑d + 1) * (B3 (c • x)) f + (B3 q) f
  | smul c x _ a => obtain ⟨q, m, a⟩ := a; /-> q : ↥H3;  m : q ∈ PP h d;  a : ∀ (f : ↥(Hs e3)), (K3 x) f + κ ^ 2 * (N3 x) f = 2 * κ * (↑d + 1) * (B3 x) f + (B3 q) f -/ exact ⟨_, Submodule.smul_mem _ c m, fun f => by simp; /-> f : ↥(Hs e3)  ⊢ c * (K3 x) f + κ ^ 2 * (c * (N3 x) f) = 2 * κ * (↑d + 1) * (c * (B3 x) f) + c * (B3 q) f -/ linear_combination c * a f⟩
  | mem x hx =>
    --> x : ↥H3
    --> hx : x ∈ (fun p => Mon h p.1 p.2.1 p.2.2.1 p.2.2.2) '' {p | p.1 + p.2.1 + p.2.2.1 + p.2.2.2 < d + 1}
    --> ⊢ ∃ q ∈ PP h d, ∀ (f : ↥(Hs e3)), (K3 x) f + κ ^ 2 * (N3 x) f = 2 * κ * (↑d + 1) * (B3 x) f + (B3 q) f
    obtain ⟨⟨a, b, c, n⟩, (k : a + b + c + n < d + 1), rfl⟩ := hx
    --> a b c n : ℕ;  k : a + b + c + n < d + 1
    --> ⊢ ∃ q ∈ PP h d, ∀ (f : ↥(Hs e3)), (K3 ((fun p => Mon h p.1 p.2.1 p.2.2.1 p.2.2.2) (a, b, c, n))) f + κ ^ 2 * (N3 ((fun p => Mon h p.1 p.2.1 p.2.2.1 p.2.2.2) (a, b, c, n))) f = 2 * κ * (↑d + 1) * (B3 ((fun p => Mon h p.1 p.2.1 p.2.2.1 p.2.2.2) (a, b, c, n))) f + (B3 q) f
    have S (r : ℝ) (a b c n : ℕ) (k : d ≤ a + b + c + n → r = 0) : r • Mon h a b c n ∈ PP h d := by
      rcases le_or_gt d (a + b + c + n) with l | l
      --> l : d ≤ a + b + c + n
      · simp [k l]
      --> l : a + b + c + n < d
      · exact Submodule.smul_mem _ _ (PP_mem h l)
    have T (a : ℕ) (h : a < 2) : (a * (a - 1) : ℝ) = 0 := by interval_cases a <;> simp
    refine ⟨(2 * κ * (a + b + c + n - d)) • Mon h a b c n - Low h a b c n, sub_mem (S _ _ _ _ _ fun l => ?_) ?_, fun f => by simp [mon_eq]; /-> f : ↥(Hs e3)  ⊢ -(κ ^ 2 * (N3 (Mon h a b c n)) f) + 2 * κ * (↑a + ↑b + ↑c + ↑n + 1) * (B3 (Mon h a b c n)) f - (B3 (Low h a b c n)) f + κ ^ 2 * (N3 (Mon h a b c n)) f = 2 * κ * (↑d + 1) * (B3 (Mon h a b c n)) f + (2 * κ * (↑a + ↑b + ↑c + ↑n - ↑d) * (B3 (Mon h a b c n)) f - (B3 (Low h a b c n)) f) -/ ring⟩
    --> l : d ≤ a + b + c + n  ⊢ 2 * κ * (↑a + ↑b + ↑c + ↑n - ↑d) = 0
    · simp [show d = a + b + c + n by omega]
    --> ⊢ Low h a b c n ∈ PP h d
    · exact add_mem (add_mem (add_mem (S _ _ _ _ _ fun l => by simp [show n = 0 by omega]) (S _ _ _ _ _ fun l => T _ (by omega))) (S _ _ _ _ _ fun l => T _ (by omega))) (S _ _ _ _ _ fun l => T _ (by omega))
lemma sg_sqrt : Sg fun x : Space => √‖x‖⁻¹ := fun g h =>
  ((rel3.sg.add (PB.const 1).sg) g h).of_le (h.1.smul (by fun_prop)).aestronglyMeasurable (ae_of_all _ fun x => by
    --> ⊢ ‖g x • (fun x => √‖x‖⁻¹) x‖ ≤ ‖g x • (fun x => ‖(ContinuousLinearMap.id ℝ Space) x‖⁻¹ + 1) x‖
    simp only [norm_smul, ContinuousLinearMap.id_apply]; refine mul_le_mul_of_nonneg_left ?_ (norm_nonneg _)
    --> ⊢ ‖√‖x‖⁻¹‖ ≤ ‖‖x‖⁻¹ + 1‖
    have : 0 ≤ ‖x‖⁻¹ := by positivity
    rw [Real.norm_of_nonneg (by positivity), Real.norm_of_nonneg (by positivity), Real.sqrt_le_left (by positivity)]; /-> ⊢ ‖x‖⁻¹ ≤ (‖x‖⁻¹ + 1) ^ 2 -/ nlinarith)
def io := jM e3 sg_sqrt
lemma io_inner (f g : H3) : inner ℝ (io f) (io g) = B3 f g := by
  refine (tl_inner (sg_sqrt.dec f.2.1) (sg_sqrt.dec g.2.1)).trans (Eq.trans ?_ (jM_int rel3.sg f g).2)
  --> ⊢ ∫ (x : Space), ↑f x * √‖x‖⁻¹ * (↑g x * √‖x‖⁻¹) = ∫ (x : Space), (fun x => ↑f x * ‖(ContinuousLinearMap.id ℝ Space) x‖⁻¹ * ↑g x) x
  congr 1; ext x; simp only [ContinuousLinearMap.id_apply]
  --> x : Space  ⊢ ↑f x * √‖x‖⁻¹ * (↑g x * √‖x‖⁻¹) = ↑f x * ‖x‖⁻¹ * ↑g x
  linear_combination f.1 x * g.1 x * Real.mul_self_sqrt (show 0 ≤ ‖x‖⁻¹ by positivity)
lemma PP_dense (h : 0 < κ) : (⨆ d, (PP h d).map io).topologicalClosure = ⊤ := by
  rw [Submodule.topologicalClosure_eq_top_iff, Submodule.eq_bot_iff]
  --> ⊢ ∀ x ∈ (⨆ d, Submodule.map io (PP h d))ᗮ, x = 0
  intro u hu
  --> u : ↥(HL Space);  hu : u ∈ (⨆ d, Submodule.map io (PP h d))ᗮ  ⊢ u = 0
  let g (x : Space) := u x * (Real.exp (-κ * ‖x‖) * √‖x‖⁻¹)
  have A (k : Space) (n : ℕ) : ∀ a b c : ℕ, HasInt volume (fun x => g x * inner ℝ x k ^ n * (x 0 ^ a * x 1 ^ b * x 2 ^ c)) 0 := by
    induction n with
    | zero =>
      --> ⊢ ∀ (a b c : ℕ), HasInt volume (fun x => g x * inner ℝ x k ^ 0 * (x.ofLp 0 ^ a * x.ofLp 1 ^ b * x.ofLp 2 ^ c)) 0
      intro a b c
      --> a b c : ℕ
      have l := sg_sqrt.dec (Mon h a b c 0).2.1
      --> l : L2 fun x => ↑(Mon h a b c 0) x * √‖x‖⁻¹
      have := hu _ (Submodule.mem_iSup_of_mem _ (Submodule.mem_map_of_mem (PP_mem h (Nat.lt_succ_self (a + b + c + 0)))))
      --> this : inner ℝ (io (Mon h a b c 0)) u = 0
      rw [← show tl u = u from Lp.ext (tl_ae (Lp.memLp u))] at this
      --> this : inner ℝ (io (Mon h a b c 0)) (tl ↑↑u) = 0
      exact HasInt.congr ⟨imul l (Lp.memLp u), (tl_inner l (Lp.memLp u)).symm⟩ (fun x => by simp only [g, Mon, mon]; ring) this
    | succ n ih =>
      --> ih : ∀ (a b c : ℕ), HasInt volume (fun x => g x * inner ℝ x k ^ n * (x.ofLp 0 ^ a * x.ofLp 1 ^ b * x.ofLp 2 ^ c)) 0
      --> ⊢ ∀ (a b c : ℕ), HasInt volume (fun x => g x * inner ℝ x k ^ (n + 1) * …) 0
      exact fun a b c => ((((ih (a + 1) b c).mul (k 0)).add ((ih a (b + 1) c).mul (k 1))).add ((ih a b (c + 1)).mul (k 2))).congr
        (fun x => by rw [pow_succ _ n]; generalize inner ℝ x k ^ n = w; simp [PiLp.inner_apply, Fin.sum_univ_three]; ring) (by simp)
  have := moments_zero (g := g) (half_pos h) ((Lp.stronglyMeasurable u).measurable.mul (by fun_prop))
    ((imul (Lp.memLp u) (sg_sqrt.dec (dec_exp (half_pos h)))).congr (ae_of_all _ fun x => by
      --> x : Space
      --> ⊢ (fun x => ↑↑u x * (Real.exp (-(κ / 2) * ‖x‖) * √‖x‖⁻¹)) x = (fun x => g x * Real.exp (κ / 2 * ‖x‖)) x
      simp only [g]; rw [show -(κ / 2) * ‖x‖ = -κ * ‖x‖ + κ / 2 * ‖x‖ by ring, Real.exp_add]; ring)) (fun k n => by simpa using (A k n 0 0 0).2)
  --> this : ∀ᵐ (x : Space), g x = 0
  rw [Lp.eq_zero_iff_ae_eq_zero]
  --> ⊢ ↑↑u =ᵐ[volume] 0
  filter_upwards [this, rel3.ne] with x a b
  --> x : Space;  a : g x = 0;  b : ‖(ContinuousLinearMap.id ℝ Space) x‖ ≠ 0  ⊢ ↑↑u x = 0 x
  simpa [g, show x ≠ 0 by simpa using b] using a
lemma sturm (h : 0 < κ) (f : H3) (o : ∀ p ∈ PP h 2, B3 p f = 0) : 6 * κ * B3 f f ≤ K3 f f + κ ^ 2 * N3 f f := by
  have Bp f : 0 ≤ B3 f f := by rw [← io_inner]; /-> ⊢ 0 ≤ inner ℝ (io f) (io f) -/ exact real_inner_self_nonneg
  let c (f : H3) := K3 f f + κ ^ 2 * N3 f f - 6 * κ * B3 f f
  have A (d : ℕ) : ∃ g, f - g ∈ PP h (d + 2) ∧ (∀ p ∈ PP h (d + 2), B3 p g = 0) ∧ c g ≤ c f := by
    induction d with
    --> ⊢ ∃ g, f - g ∈ PP h (0 + 2) ∧ (∀ p ∈ PP h (0 + 2), (B3 p) g = 0) ∧ c g ≤ c f
    | zero => exact ⟨f, by simp, o, le_rfl⟩
    | succ d ih =>
      --> ih : ∃ g, f - g ∈ PP h (d + 2) ∧ (∀ p ∈ PP h (d + 2), (B3 p) g = 0) ∧ c g ≤ c f
      --> ⊢ ∃ g, f - g ∈ PP h (d + 1 + 2) ∧ (∀ p ∈ PP h (d + 1 + 2), (B3 p) g = 0) ∧ c g ≤ c f
      obtain ⟨g, m, o, l⟩ := ih
      --> g : ↥H3;  m : f - g ∈ PP h (d + 2);  o : ∀ p ∈ PP h (d + 2), (B3 p) g = 0;  l : c g ≤ c f
      obtain ⟨_, ⟨p, hp, rfl⟩, z, hz, e⟩ := ((PP h (d + 1 + 2)).map io).exists_add_mem_mem_orthogonal (io g)
      --> p : ↥(Hs e3);  hp : p ∈ ↑(PP h (d + 1 + 2));  z : ↥(HL Space)
      --> hz : z ∈ (Submodule.map io (PP h (d + 1 + 2)))ᗮ;  e : io g = io p + z
      obtain ⟨g, rfl⟩ : ∃ u, g = p + u := ⟨g - p, by abel⟩
      have o' : ∀ q ∈ PP h (d + 1 + 2), B3 q g = 0 := fun q hq => by
        --> q : ↥H3;  hq : q ∈ PP h (d + 1 + 2)  ⊢ (B3 q) g = 0
        rw [map_add, add_right_inj] at e; rw [← io_inner, e]; /-> e : io g = z  ⊢ inner ℝ (io q) z = 0 -/ exact hz _ ⟨q, hq, rfl⟩
      refine ⟨g, by convert add_mem (PP_mono h (Nat.le_succ _) m) hp using 1; abel, o', le_trans ?_ l⟩
      --> ⊢ c g ≤ c (p + g)
      obtain ⟨q, hq, t⟩ := PP_tri h (d + 2) hp
      --> q : ↥H3;  hq : q ∈ PP h (d + 2)
      --> t : ∀ (f : ↥(Hs e3)), (K3 p) f + κ ^ 2 * (N3 p) f = 2 * κ * (↑(d + 2) + 1) * (B3 p) f + (B3 q) f
      have a1 := o' q (PP_mono h (Nat.le_succ _) hq); have a2 := o q hq; have a3 := o' p hp
      --> a1 : (B3 q) g = 0;  a2 : (B3 q) (p + g) = 0;  a3 : (B3 p) g = 0
      have t1 := t p; have t2 := t g
      --> t1 : (K3 p) p + κ ^ 2 * (N3 p) p = 2 * κ * (↑(d + 2) + 1) * (B3 p) p + (B3 q) p
      --> t2 : (K3 p) g + κ ^ 2 * (N3 p) g = 2 * κ * (↑(d + 2) + 1) * (B3 p) g + (B3 q) g
      simp only [c, map_add, LinearMap.add_apply, K3s g p, N3s g p, B3s g p, a1, a3] at a2 t2 ⊢
      --> a2 : (B3 q) p + 0 = 0;  t2 : (K3 p) g + κ ^ 2 * (N3 p) g = 2 * κ * (↑(d + 2) + 1) * 0 + 0
      --> ⊢ (K3 g) g + κ ^ 2 * (N3 g) g - 6 * κ * (B3 g) g ≤ (K3 p) p + (K3 p) g + ((K3 p) g + (K3 g) g) + κ ^ 2 * ((N3 p) p + (N3 p) g + ((N3 p) g + (N3 g) g)) - 6 * κ * ((B3 p) p + 0 + (0 + (B3 g) g))
      push_cast at t1; /-> t1 : (K3 p) p + κ ^ 2 * (N3 p) p = 2 * κ * (↑d + 2 + 1) * (B3 p) p + (B3 q) p -/ nlinarith [mul_nonneg (mul_nonneg h.le d.cast_nonneg) (Bp p)]
  have B : ∀ u ∈ ⨆ d, (PP h d).map io, -(6 * κ) * ‖io f - u‖ ^ 2 ≤ c f := by
    intro u hu
    --> u : ↥(HL Space);  hu : u ∈ ⨆ d, Submodule.map io (PP h d)
    obtain ⟨d, p, hp, rfl⟩ := (Submodule.mem_iSup_of_directed _ (Monotone.directed_le fun _ _ k => Submodule.map_mono (PP_mono h k))).1 hu
    --> d : ℕ;  p : ↥H3;  hp : p ∈ ↑(PP h d);  hu : io p ∈ ⨆ d, Submodule.map io (PP h d)
    --> ⊢ -(6 * κ) * ‖io f - io p‖ ^ 2 ≤ c f
    obtain ⟨g, m, o, l⟩ := A d
    --> g : ↥H3;  m : f - g ∈ PP h (d + 2);  o : ∀ p ∈ PP h (d + 2), (B3 p) g = 0;  l : c g ≤ c f
    have a := o _ (sub_mem m (PP_mono h (by omega) hp))
    --> a : (B3 (f - g - p)) g = 0
    rw [← map_sub, show f - p = (f - g - p) + g by abel, map_add, norm_add_sq_real, ← real_inner_self_eq_norm_sq (io g), io_inner, io_inner, a]
    --> ⊢ -(6 * κ) * (‖io (f - g - p)‖ ^ 2 + 2 * 0 + (B3 g) g) ≤ c f
    have k : 0 ≤ K3 g g := by rw [K3a]; /-> ⊢ 0 ≤ ∑ k, inner ℝ ((jD e3 k) g) ((jD e3 k) g) -/ exact sum_nonneg fun _ _ => real_inner_self_nonneg
    have n : 0 ≤ N3 g g := real_inner_self_nonneg (x := j0 e3 g)
    refine le_trans ?_ l
    --> ⊢ -(6 * κ) * (‖io (f - g - p)‖ ^ 2 + 2 * 0 + (B3 g) g) ≤ c g
    simp only [c]; /-> ⊢ -(6 * κ) * (‖io (f - g - p)‖ ^ 2 + 2 * 0 + (B3 g) g) ≤ (K3 g) g + κ ^ 2 * (N3 g) g - 6 * κ * (B3 g) g -/ nlinarith [mul_nonneg h.le (sq_nonneg ‖io (f - g - p)‖), mul_nonneg (sq_nonneg κ) n]
  have := closure_minimal (t := {u | -(6 * κ) * ‖io f - u‖ ^ 2 ≤ c f}) B (isClosed_le (by fun_prop) (by fun_prop))
    (show io f ∈ (⨆ d, (PP h d).map io).topologicalClosure by rw [PP_dense]; /-> ⊢ io f ∈ ⊤ -/ trivial)
  --> this : io f ∈ {u | -(6 * κ) * ‖io f - u‖ ^ 2 ≤ c f}
  simpa [c] using this

lemma N3_pos (f : H3) (c : Continuous f.1) (x) (h : f.1 x ≠ 0) : 0 < N3 f f := by
  rw [N3, bf_apply, ← (j0_int f f).2]
  --> ⊢ 0 < ∫ (x : Space), (fun x => ↑f x * ↑f x) x
  exact integral_pos_of_integrable_nonneg_nonzero (x := x) (c.mul c) (j0_int f f).1 (fun x => mul_self_nonneg _) (mul_ne_zero h h)
lemma N3_odd (f g : H3) (k : Fin 3) (h : ∀ x y : Space, ‖y‖ = ‖x‖ → (∀ i, y i = if i = k then -x i else x i) → f.1 y * g.1 y = -(f.1 x * g.1 x)) : N3 f g = 0 := by
  let R : Space ≃ₗᵢ[ℝ] Space := LinearIsometryEquiv.piLpCongrRight 2 fun i => if i = k then .neg ℝ else .refl ℝ ℝ
  have := R.measurePreserving.integral_comp R.toHomeomorph.measurableEmbedding (fun x => f.1 x * g.1 x)
  --> this : ∫ (x : Space), ↑f (R x) * ↑g (R x) ∂volume = ∫ (y : Space), ↑f y * ↑g y ∂volume
  simp only [fun x => h x (R x) (R.norm_map x) (fun i => by by_cases e : i = k <;> simp [R, e]), integral_neg] at this
  --> this : -∫ (a : Space), ↑f a * ↑g a ∂volume = ∫ (a : Space), ↑f a * ↑g a ∂volume
  rw [N3, bf_apply, ← (j0_int f g).2]; /-> ⊢ ∫ (x : Space), (fun x => ↑f x * ↑g x) x = 0 -/ linarith

/-- How far orbital `μ` lies below the third shell. -/
def dep (Z : ℝ) (μ : Fin 5) : ℝ := if μ = 0 then 4 / 9 * Z ^ 2 else 5 / 72 * Z ^ 2
def shell (Z : ℝ) : Fin 5 → Space → ℝ := ![mon Z 0 0 0 0, mon (Z / 2) 0 0 0 0 + (-Z / 2) • mon (Z / 2) 0 0 0 1, mon (Z / 2) 1 0 0 0, mon (Z / 2) 0 1 0 0, mon (Z / 2) 0 0 1 0]
theorem hydrogen {Z : ℝ} (h : 0 < Z) : ∃ φ : Fin 5 → H3, (∀ μ, ∃ c : ℝ, (φ μ).1 = c • shell Z μ) ∧ (∀ μ ν, N3 (φ μ) (φ ν) = if μ = ν then 1 else 0) ∧
    ∀ f, -Z ^ 2 / 18 * N3 f f - ∑ μ, dep Z μ * N3 (φ μ) f ^ 2 ≤ K3 f f / 2 - Z * B3 f f := by
  have h2 := half_pos h; have h3 : 0 < Z / 3 := by positivity
  --> h2 : 0 < Z / 2
  obtain ⟨c, hc⟩ : ∃ c : H3 →ₗ[ℝ] H3 →ₗ[ℝ] ℝ, ∀ f g, c f g = K3 f g / 2 - Z * B3 f g + Z ^ 2 / 18 * N3 f g :=
    ⟨(1 / 2 : ℝ) • K3 + (-Z) • B3 + (Z ^ 2 / 18) • N3, fun f g => by simp only [LinearMap.add_apply, LinearMap.smul_apply, smul_eq_mul]; /-> f g : ↥H3  ⊢ 1 / 2 * (K3 f) g + -Z * (B3 f) g + Z ^ 2 / 18 * (N3 f) g = (K3 f) g / 2 - Z * (B3 f) g + Z ^ 2 / 18 * (N3 f) g -/ ring⟩
  have cs f g : c f g = c g f := by rw [hc, hc, K3s, B3s, N3s]
  obtain ⟨φ, ex, on, ev⟩ : ∃ φ : Fin 5 → H3, (∀ μ, ∃ c : ℝ, (φ μ).1 = c • shell Z μ) ∧ (∀ μ ν, N3 (φ μ) (φ ν) = if μ = ν then 1 else 0) ∧ ∀ μ f, c (φ μ) f = -dep Z μ * N3 (φ μ) f := by
    let u : Fin 5 → H3 := ![Mon h 0 0 0 0, Mon h2 0 0 0 0 + (-Z / 2) • Mon h2 0 0 0 1, Mon h2 1 0 0 0, Mon h2 0 1 0 0, Mon h2 0 0 1 0]
    have ev μ f : c (u μ) f = -dep Z μ * N3 (u μ) f := by fin_cases μ <;> simp [u, hc, mon_eq, Low, dep] <;> ring
    have pos μ : 0 < N3 (u μ) (u μ) := by
      have C {κ} (h : 0 < κ) a b c n : Continuous (Mon h a b c n).1 := by show Continuous (mon κ a b c n); unfold mon; /-> ⊢ Continuous fun x => Real.exp (-κ * ‖x‖) * ‖x‖ ^ n * (x.ofLp 0 ^ a * x.ofLp 1 ^ b * x.ofLp 2 ^ c) -/ fun_prop
      refine N3_pos _ ?_ (![0, 0, e3 0, e3 1, e3 2] μ) (by fin_cases μ <;> simp [u, Mon, mon, e3])
      --> ⊢ Continuous ↑(u μ)
      fin_cases μ; /-> ⊢ Continuous ↑(u ((fun i => i) ⟨0, ⋯⟩)) -/ exacts [C h 0 0 0 0, (C h2 0 0 0 0).add ((C h2 0 0 0 1).const_smul (-Z / 2)), C h2 1 0 0 0, C h2 0 1 0 0, C h2 0 0 1 0]
    have o μ ν (l : μ < ν) : N3 (u μ) (u ν) = 0 := by
      by_cases z : μ = 0
      --> z : μ = 0
      · have := cs (u μ) (u ν); rw [ev, ev, N3s (u ν), dep, dep, if_pos z, if_neg (z ▸ l).ne'] at this
        --> this : -(4 / 9 * Z ^ 2) * (N3 (u μ)) (u ν) = -(5 / 72 * Z ^ 2) * (N3 (u μ)) (u ν)
        exact (mul_eq_zero.1 (show Z ^ 2 * N3 (u μ) (u ν) = 0 by linarith)).resolve_left (by positivity)
      --> z : ¬μ = 0
      refine N3_odd _ _ (![0, 0, 0, 1, 2] ν) fun x y a b => ?_
      --> x y : Space;  a : ‖y‖ = ‖x‖
      --> b : ∀ (i : Fin 3), y.ofLp i = if i = ![0, 0, 0, 1, 2] ν then -x.ofLp i else x.ofLp i
      --> ⊢ ↑(u μ) y * ↑(u ν) y = -(↑(u μ) x * ↑(u ν) x)
      fin_cases μ <;> fin_cases ν <;> first | exact absurd rfl z | exact absurd l (by decide) | simp [u, Mon, mon, a, b]
    refine ⟨fun μ => (√(N3 (u μ) (u μ)))⁻¹ • u μ, fun μ => ⟨(√(N3 (u μ) (u μ)))⁻¹, by rw [Submodule.coe_smul]; congr 1; fin_cases μ <;> rfl⟩, fun μ ν => ?_, fun μ f => by simp [ev]; /-> μ : Fin 5;  f : ↥H3  ⊢ (√((N3 (u μ)) (u μ)))⁻¹ * (dep Z μ * (N3 (u μ)) f) = dep Z μ * ((√((N3 (u μ)) (u μ)))⁻¹ * (N3 (u μ)) f) -/ ring⟩
    --> μ ν : Fin 5
    --> ⊢ (N3 ((fun μ => (√((N3 (u μ)) (u μ)))⁻¹ • u μ) μ)) ((fun μ => (√((N3 (u μ)) (u μ)))⁻¹ • u μ) ν) = if μ = ν then 1 else 0
    rcases lt_trichotomy μ ν with l | rfl | l
    --> l : μ < ν
    · simp [o _ _ l, l.ne]
    --> ⊢ … (… μ) = if μ = μ then 1 else 0
    · have := pos μ; simp; field_simp; /-> this : 0 < (N3 (u μ)) (u μ)  ⊢ (N3 (u μ)) (u μ) = √((N3 (u μ)) (u μ)) ^ 2 -/ rw [Real.sq_sqrt this.le]
    --> l : ν < μ
    · simp [N3s (u μ) (u ν), o _ _ l, l.ne']
  refine ⟨φ, ex, on, fun f => ?_⟩
  --> f : ↥(Hs e3)
  have S (t : Fin 5 → ℝ) μ : N3 (φ μ) (∑ ν, t ν • φ ν) = t μ := by simp [on]
  have Q (g : H3) (o : ∀ μ, N3 (φ μ) g = 0) (t : Fin 5 → ℝ) : c (g + ∑ μ, t μ • φ μ) (g + ∑ μ, t μ • φ μ) = c g g - ∑ μ, dep Z μ * t μ ^ 2 := by
    have a f : c (∑ μ, t μ • φ μ) f = ∑ μ, t μ * (-dep Z μ * N3 (φ μ) f) := by simp [ev]
    simp only [map_add, LinearMap.add_apply, cs g (∑ μ, t μ • φ μ), a, S, o]; simp only [Fin.sum_univ_five]; ring
  have P (g : H3) (o : ∀ μ, N3 (φ μ) g = 0) : 0 ≤ c g g := by
    let m : Fin 5 → H3 := ![Mon h3 0 0 0 0, Mon h3 0 0 0 1, Mon h3 1 0 0 0, Mon h3 0 1 0 0, Mon h3 0 0 1 0]
    let L : ℝ × (Fin 5 → ℝ) →ₗ[ℝ] Fin 5 → ℝ := (LinearMap.pi fun i => B3 (m i)) ∘ₗ (LinearMap.toSpanSingleton ℝ H3 g).coprod (Fintype.linearCombination ℝ φ)
    obtain ⟨⟨s, t⟩, k, n⟩ := Submodule.exists_mem_ne_zero_of_ne_bot (LinearMap.ker_ne_bot_of_finrank_lt (f := L) (by simp))
    --> s : ℝ;  t : Fin 5 → ℝ;  k : (s, t) ∈ L.ker;  n : (s, t) ≠ 0
    have k' i : B3 (m i) (s • g + ∑ μ, t μ • φ μ) = 0 := congrFun (LinearMap.mem_ker.1 k) i
    have q := Q (s • g) (by simp [o]) t
    --> q : (c (s • g + ∑ μ, t μ • φ μ)) (s • g + ∑ μ, t μ • φ μ) = (c (s • g)) (s • g) - ∑ μ, dep Z μ * t μ ^ 2
    generalize s • g + ∑ μ, t μ • φ μ = w at k' q
    --> w : ↥H3;  k' : ∀ (i : Fin 5), (B3 (m i)) w = 0
    --> q : (c w) w = (c (s • g)) (s • g) - ∑ μ, dep Z μ * t μ ^ 2
    have := sturm h3 w fun p hp => (Submodule.span_le (p := LinearMap.ker (B3.flip w))).2 (by
      --> p : ↥H3;  hp : p ∈ PP h3 2
      --> ⊢ (fun p => Mon h3 p.1 p.2.1 p.2.2.1 p.2.2.2) '' {p | p.1 + p.2.1 + p.2.2.1 + p.2.2.2 < 2} ⊆ ↑(B3.flip w).ker
      rintro _ ⟨⟨a, b, c, n⟩, (l : a + b + c + n < 2), rfl⟩
      --> hc : ∀ (f g : ↥H3), (c✝ f) g = (K3 f) g / 2 - Z * (B3 f) g + Z ^ 2 / 18 * (N3 f) g
      --> cs : ∀ (f g : ↥H3), (c✝ f) g = (c✝ g) f
      --> ev : ∀ (μ : Fin 5) (f : ↥H3), (c✝ (φ μ)) f = -dep Z μ * (N3 (φ μ)) f
      --> Q : ∀ (g : ↥H3), (∀ (μ : Fin 5), (N3 (φ μ)) g = 0) → ∀ (t : Fin 5 → ℝ), (c✝ (g + ∑ μ, t μ • φ μ)) (g + ∑ μ, t μ • φ μ) = (c✝ g) g - ∑ μ, dep Z μ * t μ ^ 2
      --> q : (c✝ w) w = (c✝ (s • g)) (s • g) - ∑ μ, dep Z μ * t μ ^ 2;  a b c n : ℕ;  l : a + b + c + n < 2
      --> ⊢ (fun p => Mon h3 p.1 p.2.1 p.2.2.1 p.2.2.2) (a, b, c, n) ∈ ↑(B3.flip w).ker
      obtain ⟨rfl, rfl, rfl, rfl⟩ | ⟨rfl, rfl, rfl, rfl⟩ | ⟨rfl, rfl, rfl, rfl⟩ | ⟨rfl, rfl, rfl, rfl⟩ | ⟨rfl, rfl, rfl, rfl⟩ :
        a = 0 ∧ b = 0 ∧ c = 0 ∧ n = 0 ∨ a = 0 ∧ b = 0 ∧ c = 0 ∧ n = 1 ∨ a = 1 ∧ b = 0 ∧ c = 0 ∧ n = 0 ∨ a = 0 ∧ b = 1 ∧ c = 0 ∧ n = 0 ∨ a = 0 ∧ b = 0 ∧ c = 1 ∧ n = 0 := by omega
      --> ⊢ (fun p => Mon h3 p.1 p.2.1 p.2.2.1 p.2.2.2) (0, 0, 0, 0) ∈ ↑(B3.flip w).ker
      exacts [k' 0, k' 1, k' 2, k' 3, k' 4]) hp
    --> this : 6 * (Z / 3) * (B3 w) w ≤ (K3 w) w + (Z / 3) ^ 2 * (N3 w) w
    have w0 : 0 ≤ c w w := by rw [hc]; /-> ⊢ 0 ≤ (K3 w) w / 2 - Z * (B3 w) w + Z ^ 2 / 18 * (N3 w) w -/ linarith
    simp only [q, map_smul, LinearMap.smul_apply, smul_eq_mul] at w0
    --> w0 : 0 ≤ s * (s * (c g) g) - ∑ μ, dep Z μ * t μ ^ 2
    have dp μ : 0 < dep Z μ := by unfold dep; /-> ⊢ 0 < if μ = 0 then 4 / 9 * Z ^ 2 else 5 / 72 * Z ^ 2 -/ split_ifs <;> positivity
    have tp : ∀ μ ∈ univ, 0 ≤ dep Z μ * t μ ^ 2 := fun μ _ => mul_nonneg (dp μ).le (sq_nonneg _)
    by_contra! l
    --> l : (c g) g < 0  ⊢ False
    obtain rfl : s = 0 := by by_contra e; /-> e : ¬s = 0  ⊢ False -/ nlinarith [sum_nonneg tp, mul_self_pos.2 e]
    refine n (Prod.ext rfl (funext fun μ => ?_))
    --> μ : Fin 5  ⊢ (0, t).2 μ = 0.2 μ
    simpa [(dp μ).ne'] using (sum_eq_zero_iff_of_nonneg tp).1 (by linarith [sum_nonneg tp]) μ (mem_univ _)
  have o μ : N3 (φ μ) (f - ∑ μ, N3 (φ μ) f • φ μ) = 0 := by rw [map_sub, S, sub_self]
  have q := Q _ o fun μ => N3 (φ μ) f
  --> q : (c (f - ∑ μ, (N3 (φ μ)) f • φ μ + ∑ μ, (N3 (φ μ)) f • φ μ)) (f - ∑ μ, (N3 (φ μ)) f • φ μ + ∑ μ, (N3 (φ μ)) f • φ μ) = (c (f - ∑ μ, (N3 (φ μ)) f • φ μ)) (f - ∑ μ, (N3 (φ μ)) f • φ μ) - ∑ μ, dep Z μ * (N3 (φ μ)) f ^ 2
  rw [sub_add_cancel, hc f f] at q; /-> q : (K3 f) f / 2 - Z * (B3 f) f + Z ^ 2 / 18 * (N3 f) f = … -/ linarith [P _ o]
end FS
end

/-! Many electrons: the forms, permutations, and the hydrogen bound for each electron. -/
noncomputable section
open MeasureTheory Filter Topology Finset
namespace FS
abbrev Conf (N : ℕ) := Fin N → Space
variable {N : ℕ}
instance : (volume : Measure (Conf N)).IsAddHaarMeasure := Measure.pi.isAddHaarMeasure _
def eN (p : Fin N × Fin 3) : Conf N := Pi.single p.1 (e3 p.2)
abbrev HN (N : ℕ) := Hs (eN (N := N))

lemma rel_surj {V : Type} [NormedAddCommGroup V] [NormedSpace ℝ V] [FiniteDimensional ℝ V] [MeasureSpace V] [BorelSpace V] [(volume : Measure V).IsAddHaarMeasure] (L : V →L[ℝ] Space) (h : Function.Surjective L) : Rel L := by
  refine ⟨h, fun g d => ?_⟩
  --> g : V → ℝ;  d : Dec g  ⊢ L2 fun x => g x • (fun x => ‖L x‖⁻¹) x
  obtain ⟨R, hR⟩ := L.exists_rightInverse_of_surjective (LinearMap.range_eq_top.2 h)
  --> R : Space →L[ℝ] V;  hR : L ∘SL R = ContinuousLinearMap.id ℝ Space
  let T := ContinuousLinearEquiv.equivOfRightInverse L R fun x => DFunLike.congr_fun hR x
  let n := Module.finrank ℝ L.ker + 1
  have I := int_sing.mul_prod (integrable_one_add_norm (E := L.ker) (μ := Measure.addHaar) (r := n) (by simp [n]))
  --> I : Integrable (fun z => ((1 + ‖z.1‖) ^ 2)⁻¹ * (‖z.1‖ ^ 2)⁻¹ * (1 + ‖z.2‖) ^ (-↑n)) (volume.prod Measure.addHaar)
  have J := (I.smul_measure_nnreal (c := (volume.map T).addHaarScalarFactor (volume.prod Measure.addHaar)))
  --> J : Integrable (fun z => ((1 + ‖z.1‖) ^ 2)⁻¹ * (‖z.1‖ ^ 2)⁻¹ * (1 + ‖z.2‖) ^ (-↑n)) ((Measure.map (⇑T) volume).addHaarScalarFactor (volume.prod Measure.addHaar) • volume.prod Measure.addHaar)
  rw [← Measure.isAddLeftInvariant_eq_smul] at J
  --> J : Integrable (fun z => ((1 + ‖z.1‖) ^ 2)⁻¹ * (‖z.1‖ ^ 2)⁻¹ * (1 + ‖z.2‖) ^ (-↑n)) (Measure.map (⇑T) volume)
  have P {W : Type} [NormedAddCommGroup W] [NormedSpace ℝ W] (A : V →L[ℝ] W) (n : ℕ) : PB fun x => (1 + ‖A x‖) ^ n :=
    ⟨Continuous.measurable (by fun_prop), (1 + ‖A‖) ^ n, n, fun x => by
      --> I : Integrable (fun z => ((1 + ‖z.1‖) ^ 2)⁻¹ * (‖z.1‖ ^ 2)⁻¹ * (1 + ‖z.2‖) ^ (-↑n✝)) (volume.prod Measure.addHaar)
      --> J : Integrable (fun z => ((1 + ‖z.1‖) ^ 2)⁻¹ * (‖z.1‖ ^ 2)⁻¹ * (1 + ‖z.2‖) ^ (-↑n✝)) (Measure.map (⇑T) volume)
      --> W : Type;  A : V →L[ℝ] W;  x : V  ⊢ ‖(fun x => (1 + ‖A x‖) ^ n) x‖ ≤ (1 + ‖A‖) ^ n * (1 + ‖x‖) ^ n
      rw [Real.norm_of_nonneg (by positivity), ← mul_pow]; refine pow_le_pow_left₀ (by positivity) ?_ _; /-> ⊢ 1 + ‖A x‖ ≤ (1 + ‖A‖) * (1 + ‖x‖) -/ nlinarith [A.le_opNorm x, norm_nonneg x, norm_nonneg A]⟩
  obtain ⟨C, k⟩ := (((d.mul d.pb).mul (P L 2)).mul (P (.snd ℝ _ _ ∘L T.toContinuousLinearMap) n)).bd
  --> C : ℝ
  --> k : ∀ (x : V), ‖g x * g x * (1 + ‖L x‖) ^ 2 * (1 + ‖(ContinuousLinearMap.snd ℝ Space ↥(↑L).ker ∘SL ↑T) x‖) ^ n‖ ≤ C
  have m : Measurable fun x => g x • ‖L x‖⁻¹ := d.1.smul (by fun_prop)
  refine (memLp_two_iff_integrable_sq m.aestronglyMeasurable).2 (((J.comp_measurable T.continuous.measurable).const_mul C).mono' (m.pow_const 2).aestronglyMeasurable (ae_of_all _ fun x => ?_))
  --> x : V
  --> ⊢ ‖(g x • ‖L x‖⁻¹) ^ 2‖ ≤ C * ((fun z => ((1 + ‖z.1‖) ^ 2)⁻¹ * (‖z.1‖ ^ 2)⁻¹ * (1 + ‖z.2‖) ^ (-↑n)) ∘ ⇑T) x
  have k : g x * g x * (1 + ‖L x‖) ^ 2 * (1 + ‖(T x).2‖) ^ n ≤ C := (le_abs_self _).trans (k x)
  refine le_trans (le_of_eq ?_) (mul_le_mul_of_nonneg_right k (by simp only [Function.comp]; /-> ⊢ 0 ≤ ((1 + ‖(T x).1‖) ^ 2)⁻¹ * (‖(T x).1‖ ^ 2)⁻¹ * (1 + ‖(T x).2‖) ^ (-↑n) -/ positivity))
  --> ⊢ ‖(g x • ‖L x‖⁻¹) ^ 2‖ = g x * g x * (1 + ‖L x‖) ^ 2 * (1 + ‖(T x).2‖) ^ n * …
  simp only [Function.comp, show (T x).1 = L x from rfl, smul_eq_mul]
  --> ⊢ ‖(g x * ‖L x‖⁻¹) ^ 2‖ = … * (((1 + ‖L x‖) ^ 2)⁻¹ * (‖L x‖ ^ 2)⁻¹ * (1 + ‖(T x).2‖) ^ (-↑n))
  rw [Real.rpow_neg (by positivity), Real.rpow_natCast, Real.norm_of_nonneg (sq_nonneg _)]; /-> ⊢ (g x * ‖L x‖⁻¹) ^ 2 = … * (((1 + ‖L x‖) ^ 2)⁻¹ * (‖L x‖ ^ 2)⁻¹ * ((1 + ‖(T x).2‖) ^ n)⁻¹) -/ field_simp
def Li (i : Fin N) : Conf N →L[ℝ] Space := .proj i
@[simp] lemma Li_apply (i : Fin N) (x) : Li i x = x i := rfl
lemma reli (i : Fin N) : Rel (Li i) := rel_surj _ fun y => ⟨fun _ => y, rfl⟩
lemma relij {i j : Fin N} (h : i ≠ j) : Rel (Li i - Li j) := rel_surj _ fun y => ⟨Pi.single i y, by simp [h.symm]⟩
lemma sgi (i : Fin N) : Sg fun x : Conf N => ‖x i‖⁻¹ := (reli i).sg
lemma sgij (i j : Fin N) : Sg fun x : Conf N => ‖x i - x j‖⁻¹ := by
  by_cases h : i = j
  --> h : i = j
  · simpa [h] using (PB.const (V := Conf N) (0:ℝ)).sg
  --> h : ¬i = j
  · exact (relij h).sg
def NN : HN N →ₗ[ℝ] HN N →ₗ[ℝ] ℝ := bf (j0 eN) (j0 eN)
def KK (i : Fin N) : HN N →ₗ[ℝ] HN N →ₗ[ℝ] ℝ := ∑ k, bf (jD eN (i, k)) (jD eN (i, k))
def VV (i : Fin N) : HN N →ₗ[ℝ] HN N →ₗ[ℝ] ℝ := bf (jM eN (sgi i)) (j0 eN)
def WW (i j : Fin N) : HN N →ₗ[ℝ] HN N →ₗ[ℝ] ℝ := bf (jM eN (sgij i j)) (j0 eN)
def hh (Z : ℝ) (i : Fin N) : HN N →ₗ[ℝ] HN N →ₗ[ℝ] ℝ := (1 / 2 : ℝ) • KK i + (-Z) • VV i
lemma hh_apply (Z) (i : Fin N) (f g) : hh Z i f g = KK i f g / 2 - Z * VV i f g := by
  simp only [hh, LinearMap.add_apply, LinearMap.smul_apply, smul_eq_mul]; /-> ⊢ 1 / 2 * ((KK i) f) g + -Z * ((VV i) f) g = ((KK i) f) g / 2 - Z * ((VV i) f) g -/ ring
lemma KK_apply (i : Fin N) (f g) : KK i f g = ∑ k, inner ℝ (jD eN (i, k) f) (jD eN (i, k) g) := by simp [KK, bf_apply]
lemma NN_int (f g : HN N) : HasInt volume (fun x => f.1 x * g.1 x) (NN f g) := j0_int f g
lemma KK_int (i) (f g : HN N) : HasInt volume (fun x => ∑ k, Dv (eN (i, k)) f.1 x * Dv (eN (i, k)) g.1 x) (KK i f g) :=
  KK_apply i f g ▸ HasInt.sum fun k _ => jD_int _ f g
lemma VV_int (i) (f g : HN N) : HasInt volume (fun x => f.1 x * ‖x i‖⁻¹ * g.1 x) (VV i f g) := jM_int (sgi i) f g
lemma WW_int (i j) (f g : HN N) : HasInt volume (fun x => f.1 x * ‖x i - x j‖⁻¹ * g.1 x) (WW i j f g) := jM_int (sgij i j) f g
lemma NN_symm (f g : HN N) : NN f g = NN g f := real_inner_comm (j0 eN g) (j0 eN f)
lemma NN_pos (f : HN N) : 0 ≤ NN f f := real_inner_self_nonneg (x := j0 eN f)
lemma WW_symm (i j) (f g : HN N) : WW i j f g = WW i j g f := jM_symm (sgij i j) f g
lemma WW_pos (i j) (f : HN N) : 0 ≤ WW i j f f := jM_pos (sgij i j) (fun _ => by positivity) f
lemma WW_comm (i j) (f g : HN N) : WW i j f g = WW j i f g := by rw [← (WW_int i j f g).2, ← (WW_int j i f g).2]; /-> ⊢ ∫ (x : Conf N), (fun x => ↑f x * ‖x i - x j‖⁻¹ * ↑g x) x = ∫ (x : Conf N), (fun x => ↑f x * ‖x j - x i‖⁻¹ * ↑g x) x -/ simp only [norm_sub_rev]
lemma hh_symm (Z i) (f g : HN N) : hh Z i f g = hh Z i g f := by
  simp only [hh_apply, KK_apply, real_inner_comm, show VV i f g = VV i g f from jM_symm (sgi i) f g]
lemma kato1 (i) (f : HN N) (c : ℝ) : 2 * c * VV i f f ≤ KK i f f + c ^ 2 * NN f f :=
  KK_apply i f f ▸ (reli i).kato (fun k => (i, k)) (by simp [eN]) f c
lemma kato2 {i j} (h : i ≠ j) (f : HN N) (c : ℝ) : 2 * c * WW i j f f ≤ KK i f f + c ^ 2 * NN f f :=
  KK_apply i f f ▸ (relij h).kato (fun k => (i, k)) (by simp [eN, h.symm]) f c
def En (Z : ℝ) (f : HN N) : ℝ := ∑ i, (hh Z i f f + ∑ j ∈ Iio i, WW i j f f)
lemma En_int (Z : ℝ) (f : HN N) : ∫ x, ((∑ i, ∑ k, Dv (eN (i, k)) f.1 x ^ 2 / 2) + potential [(Z, !₂[0, 0, 0])] x * f.1 x ^ 2) = En Z f := by
  refine (HasInt.congr (HasInt.sum fun i (_ : i ∈ univ) => (((KK_int i f f).mul (1 / 2)).sub ((VV_int i f f).mul Z)).add (.sum fun j (_ : j ∈ Iio i) => WW_int i j f f)) (fun x => ?_) ?_).2
  --> x : Conf N
  --> ⊢ ∑ i, (1 / 2 * ∑ k, Dv (eN (i, k)) (↑f) x * Dv (eN (i, k)) (↑f) x - Z * (↑f x * ‖x i‖⁻¹ * ↑f x) + ∑ i_1 < i, ↑f x * ‖x i - x i_1‖⁻¹ * ↑f x) = …
  · rw [potential, sum_mul, ← sum_add_distrib]; refine sum_congr rfl fun i _ => ?_
    --> i : Fin N;  x✝ : i ∈ univ
    --> ⊢ … + … = ∑ k, Dv (eN (i, k)) (↑f) x ^ 2 / 2 + (∑ j < i, 1 / ‖x i - x j‖ - (List.map (fun n => n.1 / ‖x i - n.2‖) [(Z, !₂[0, 0, 0])]).sum) * ↑f x ^ 2
    simp [show (!₂[0, 0, 0] : Space) = 0 by ext i; fin_cases i <;> rfl, Fin.sum_univ_three, ← sum_mul, ← mul_sum]; /-> ⊢ 2⁻¹ * (Dv (eN (i, 0)) (↑f) x * Dv (eN (i, 0)) (↑f) x + Dv (eN (i, 1)) (↑f) x * Dv (eN (i, 1)) (↑f) x + Dv (eN (i, 2)) (↑f) x * Dv (eN (i, 2)) (↑f) x) - Z * (↑f x * ‖x i‖⁻¹ * ↑f x) + (↑f x * ∑ i_1 < i, ‖x i - x i_1‖⁻¹) * ↑f x = Dv (eN (i, 0)) (↑f) x ^ 2 / 2 + Dv (eN (i, 1)) (↑f) x ^ 2 / 2 + Dv (eN (i, 2)) (↑f) x ^ 2 / 2 + (∑ x_1 < i, ‖x i - x x_1‖⁻¹ - Z / ‖x i‖) * ↑f x ^ 2 -/ ring
  --> ⊢ ∑ i, (1 / 2 * ((KK i) f) f - Z * ((VV i) f) f + ∑ i_1 < i, ((WW i i_1) f) f) = En Z f
  · exact sum_congr rfl fun i _ => by rw [hh_apply]; /-> i : Fin N;  x✝ : i ∈ univ  ⊢ … + ∑ i_1 < i, ((WW i i_1) f) f = ((KK i) f) f / 2 - Z * ((VV i) f) f + ∑ j < i, ((WW i j) f) f -/ ring
def Anti (up : ℕ) (f : Conf N → ℝ) : Prop := ∀ i j : Fin N, i ≠ j → (i.val < up ↔ j.val < up) → ∀ x, f (x ∘ Equiv.swap i j) = -f x
lemma lower_of {Z E : ℝ} {up : ℕ} (h : ∀ f : HN N, Anti up f.1 → E * NN f f ≤ En Z f) : EnergyAtLeast N up [(Z, !₂[0, 0, 0])] E := by
  intro f a b c
  --> f : (Fin N → Space) → ℝ;  a : ContDiff ℝ (↑⊤) f;  b : HasCompactSupport f
  --> c : ∀ (i j : Fin N), i ≠ j → (↑i < up ↔ ↑j < up) → ∀ (x : Fin N → Space), f (x ∘ ⇑(Equiv.swap i j)) = -f x
  --> ⊢ E * ∫ (x : Fin N → Space), f x ^ 2 ≤ ∫ (x : Fin N → Space), kinetic f x + potential [(Z, !₂[0, 0, 0])] x * f x ^ 2
  have := h ⟨f, Hs.test a b⟩ c
  --> this : E * (NN ⟨f, ⋯⟩) ⟨f, ⋯⟩ ≤ En Z ⟨f, ⋯⟩
  rw [← En_int, ← (NN_int _ _).2] at this
  --> this : E * ∫ (x : Conf N), (fun x => ↑⟨f, ⋯⟩ x * ↑⟨f, ⋯⟩ x) x ≤ ∫ (x : Conf N), ∑ i, ∑ k, Dv (eN (i, k)) (↑⟨f, ⋯⟩) x ^ 2 / 2 + potential [(Z, !₂[0, 0, 0])] x * ↑⟨f, ⋯⟩ x ^ 2
  simpa only [Dv, ((a.differentiable (by simp)) _).lineDeriv_eq_fderiv, ← sq, kinetic, eN, e3] using this

def pe (σ : Equiv.Perm (Fin N)) : Conf N ≃ᵐ Conf N := (MeasurableEquiv.piCongrLeft (fun _ => Space) σ).symm
lemma pe_mp (σ : Equiv.Perm (Fin N)) : MeasurePreserving (fun x : Conf N => x ∘ σ) := (volume_measurePreserving_piCongrLeft (fun _ => Space) σ).symm
lemma int_perm {𝕜} [RCLike 𝕜] (σ : Equiv.Perm (Fin N)) (f : Conf N → 𝕜) : ∫ x : Conf N, f (x ∘ σ) = ∫ x, f x := (pe_mp σ).integral_comp (pe σ).measurableEmbedding f
lemma Dec.perm {f : Conf N → ℝ} (h : Dec f) (σ : Equiv.Perm (Fin N)) : Dec fun x : Conf N => f (x ∘ σ) :=
  ⟨h.1.comp (pe_mp σ).measurable, fun n => let ⟨C, k⟩ := h.2 n; ⟨C, fun x => le_trans (by
    --> ⊢ (1 + ‖x‖) ^ n * ‖(fun x => f (x ∘ ⇑σ)) x‖ ≤ (1 + ‖x ∘ ⇑σ‖) ^ n * ‖f (x ∘ ⇑σ)‖
    gcongr; exact (pi_norm_le_iff_of_nonneg (norm_nonneg _)).2 fun i => by simpa using norm_le_pi_norm (x ∘ σ) (σ.symm i)) (k (x ∘ σ))⟩⟩
lemma line_perm (σ : Equiv.Perm (Fin N)) (x : Conf N) (s : ℝ) (i k) : (x + s • eN (σ i, k)) ∘ σ = x ∘ σ + s • eN (i, k) := by
  funext j; /-> j : Fin N  ⊢ ((x + s • eN (σ i, k)) ∘ ⇑σ) j = (x ∘ ⇑σ + s • eN (i, k)) j -/ simp [eN, Pi.single_apply]
def pm (σ : Equiv.Perm (Fin N)) : HN N →ₗ[ℝ] HN N where
  toFun f := ⟨fun x => f.1 (x ∘ σ), f.2.1.perm σ, fun ⟨i, k⟩ => by
    --> ⊢ ∃ g, HasD (eN (i, k)) (fun x => ↑f (x ∘ ⇑σ)) g ∧ Dec g
    obtain ⟨i, rfl⟩ := σ.surjective i
    --> ⊢ ∃ g, HasD (eN (σ i, k)) (fun x => ↑f (x ∘ ⇑σ)) g ∧ Dec g
    obtain ⟨g, a, b⟩ := f.2.2 (i, k)
    --> g : Conf N → ℝ;  a : HasD (eN (i, k)) (↑f) g;  b : Dec g
    exact ⟨_, ((pe_mp σ).quasiMeasurePreserving.ae a).mono fun x h => by simpa only [line_perm] using h, b.perm σ⟩⟩
  map_add' _ _ := rfl
  map_smul' _ _ := rfl
lemma pm_apply (σ : Equiv.Perm (Fin N)) (f x) : (pm σ f).1 x = f.1 (x ∘ σ) := rfl
lemma hh_perm (σ : Equiv.Perm (Fin N)) (Z i f g) : hh Z (σ i) (pm σ f) (pm σ g) = hh Z i f g := by
  rw [hh_apply, hh_apply, ← (KK_int i f g).2, ← (VV_int i f g).2, ← int_perm σ, ← int_perm σ (fun x => f.1 x * _ * _), ← (KK_int _ _ _).2, ← (VV_int _ _ _).2]
  --> ⊢ (∫ (x : Conf N), (fun x => ∑ k, Dv (eN (σ i, k)) (↑((pm σ) f)) x * Dv (eN (σ i, k)) (↑((pm σ) g)) x) x) / 2 - Z * ∫ (x : Conf N), (fun x => ↑((pm σ) f) x * ‖x (σ i)‖⁻¹ * ↑((pm σ) g) x) x = (∫ (x : Conf N), ∑ k, Dv (eN (i, k)) (↑f) (x ∘ ⇑σ) * Dv (eN (i, k)) (↑g) (x ∘ ⇑σ)) / 2 - Z * ∫ (x : Conf N), ↑f (x ∘ ⇑σ) * ‖(x ∘ ⇑σ) i‖⁻¹ * ↑g (x ∘ ⇑σ)
  simp only [Dv, lineDeriv, pm_apply, line_perm]; /-> ⊢ (∫ (x : Conf N), ∑ x_1, deriv (fun t => ↑f (x ∘ ⇑σ + t • eN (i, x_1))) 0 * deriv (fun t => ↑g (x ∘ ⇑σ + t • eN (i, x_1))) 0) / 2 - Z * ∫ (x : Conf N), ↑f (x ∘ ⇑σ) * ‖x (σ i)‖⁻¹ * ↑g (x ∘ ⇑σ) = (∫ (x : Conf N), ∑ k, deriv (fun t => ↑f (x ∘ ⇑σ + t • eN (i, k))) 0 * deriv (fun t => ↑g (x ∘ ⇑σ + t • eN (i, k))) 0) / 2 - … -/ rfl

def Pr (i : Fin N) (φ : Space → ℝ) (f : Conf N → ℝ) (x : Conf N) : ℝ := φ (x i) * ∫ y, φ y * f (Function.update x i y)
lemma Dec.upd {f : Conf N → ℝ} (h : Dec f) (x : Conf N) (i) : Dec fun y => f (Function.update x i y) :=
  ⟨h.1.comp (measurable_update x), fun n => let ⟨C, k⟩ := h.2 n; ⟨C, fun y => le_trans (by
    --> ⊢ (1 + ‖y‖) ^ n * ‖(fun y => f (Function.update x i y)) y‖ ≤ (1 + ‖Function.update x i y‖) ^ n * ‖f (Function.update x i y)‖
    gcongr; simpa using norm_le_pi_norm (Function.update x i y) i) (k (Function.update x i y))⟩⟩
lemma Dec.pr {f : Conf N → ℝ} {φ : Space → ℝ} (h : Dec f) (k : Dec φ) (i) : Dec (Pr i φ f) := by
  refine ⟨(k.1.comp (measurable_pi_apply i)).mul (StronglyMeasurable.integral_prod_right' (f := fun p : Conf N × Space => φ p.2 * f (Function.update p.1 i p.2))
    ((k.1.comp measurable_snd).mul (h.1.comp measurable_update')).stronglyMeasurable).measurable, fun n => ?_⟩
  --> n : ℕ  ⊢ ∃ C, ∀ (x : Conf N), (1 + ‖x‖) ^ n * ‖Pr i φ f x‖ ≤ C
  obtain ⟨C, a⟩ := h.2 n; obtain ⟨D, b⟩ := k.2 n
  --> C : ℝ;  a : ∀ (x : Conf N), (1 + ‖x‖) ^ n * ‖f x‖ ≤ C;  D : ℝ
  --> b : ∀ (x : Space), (1 + ‖x‖) ^ n * ‖φ x‖ ≤ D
  refine ⟨∫ y, D * C * ‖φ y‖, fun x => ?_⟩
  --> x : Conf N  ⊢ (1 + ‖x‖) ^ n * ‖Pr i φ f x‖ ≤ ∫ (y : Space), D * C * ‖φ y‖
  rw [Pr, norm_mul, ← mul_assoc]
  --> ⊢ (1 + ‖x‖) ^ n * ‖φ (x i)‖ * ‖∫ (y : Space), φ y * f (Function.update x i y)‖ ≤ ∫ (y : Space), D * C * ‖φ y‖
  refine (mul_le_mul_of_nonneg_left (norm_integral_le_integral_norm _) (by positivity)).trans ?_
  --> ⊢ (1 + ‖x‖) ^ n * ‖φ (x i)‖ * ∫ (a : Space), ‖φ a * f (Function.update x i a)‖ ≤ ∫ (y : Space), D * C * ‖φ y‖
  rw [← integral_const_mul]
  --> ⊢ ∫ (a : Space), (1 + ‖x‖) ^ n * ‖φ (x i)‖ * ‖φ a * f (Function.update x i a)‖ ≤ ∫ (y : Space), D * C * ‖φ y‖
  refine integral_mono_of_nonneg (ae_of_all _ fun y => by positivity) (k.int.norm.const_mul _) (ae_of_all _ fun y => ?_)
  --> y : Space
  --> ⊢ (fun a => (1 + ‖x‖) ^ n * ‖φ (x i)‖ * ‖φ a * f (Function.update x i a)‖) y ≤ (fun y => D * C * ‖φ y‖) y
  have : ‖x‖ ≤ ‖x i‖ + ‖Function.update x i y‖ := (pi_norm_le_iff_of_nonneg (by positivity)).2 fun j => by
    --> j : Fin N  ⊢ ‖x j‖ ≤ ‖x i‖ + ‖Function.update x i y‖
    by_cases e : j = i
    --> e : j = i
    · simp [e]
    --> e : ¬j = i
    · exact le_add_of_nonneg_of_le (norm_nonneg _) (by simpa [e] using norm_le_pi_norm (Function.update x i y) j)
  calc _ ≤ ((1 + ‖x i‖) * (1 + ‖Function.update x i y‖)) ^ n * ‖φ (x i)‖ * ‖φ y * f (Function.update x i y)‖ := by
        beta_reduce; gcongr; /-> ⊢ 1 + ‖x‖ ≤ (1 + ‖x i‖) * (1 + ‖Function.update x i y‖) -/ nlinarith [mul_nonneg (norm_nonneg (x i)) (norm_nonneg (Function.update x i y))]
    _ = _ := by rw [mul_pow, norm_mul]; /-> ⊢ (1 + ‖x i‖) ^ n * (1 + ‖Function.update x i y‖) ^ n * ‖φ (x i)‖ * (‖φ y‖ * ‖f (Function.update x i y)‖) = … -/ ring
    _ ≤ _ := mul_le_mul_of_nonneg_right (mul_le_mul (b (x i)) (a (Function.update x i y)) (by positivity) (le_trans (by positivity) (b 0))) (norm_nonneg (φ y))
lemma ins_mp (i : Fin (N + 1)) : MeasurePreserving (fun p : Conf N × Space => (Fin.insertNth i p.2 p.1 : Conf (N + 1))) (volume.prod volume) volume :=
  (volume_preserving_piFinSuccAbove (fun _ => Space) i).symm.comp Measure.measurePreserving_swap
lemma HasInt.slice {𝕜} [RCLike 𝕜] {F : Conf (N + 1) → 𝕜} {a} (h : HasInt volume F a) (i : Fin (N + 1)) : HasInt volume (fun z : Conf N => ∫ y, F (Fin.insertNth i y z)) a := by
  have I := (ins_mp i).integrable_comp_of_integrable h.1
  --> I : Integrable (F ∘ fun p => i.insertNth p.2 p.1) (volume.prod volume)
  refine ⟨I.integral_prod_left, (integral_prod _ I).symm.trans ?_⟩
  --> ⊢ ∫ (z : Conf N × Space), (F ∘ fun p => i.insertNth p.2 p.1) z ∂volume.prod volume = a
  rw [← h.2, ← (ins_mp i).map_eq, integral_map (ins_mp i).aemeasurable (by rw [(ins_mp i).map_eq]; exact h.1.1)]; /-> ⊢ … = ∫ (x : Conf N × Space), F (i.insertNth x.2 x.1) ∂volume.prod volume -/ rfl
lemma Pr_ins (i : Fin (N + 1)) (φ f y z) : Pr i φ f (Fin.insertNth i y z) = φ y * ∫ y, φ y * f (Fin.insertNth i y z) := by simp [Pr]
lemma Pr_slice {f g : Conf (N + 1) → ℝ} {φ : Space → ℝ} (h : Dec f) (h' : Dec g) (k : Dec φ) (i) :
    HasInt volume (fun z : Conf N => (∫ y, φ y * f (Fin.insertNth i y z)) * ∫ y, φ y * g (Fin.insertNth i y z)) (∫ x, Pr i φ f x * g x) :=
  (HasInt.slice ⟨imul (h.pr k i).l2 h'.l2, rfl⟩ i).congr (fun z => by rw [← integral_const_mul]; congr 1; ext y; rw [Pr_ins]; ring) rfl
lemma Pr_symm {f g : Conf N → ℝ} {φ : Space → ℝ} (h : Dec f) (h' : Dec g) (k : Dec φ) (i) : ∫ x, Pr i φ f x * g x = ∫ x, Pr i φ g x * f x := by
  cases N; /-> f g : Conf 0 → ℝ;  i : Fin 0  ⊢ ∫ (x : Conf 0), Pr i φ f x * g x = ∫ (x : Conf 0), Pr i φ g x * f x -/ exact i.elim0
  --> f g : Conf (n✝ + 1) → ℝ;  i : Fin (n✝ + 1)
  --> ⊢ ∫ (x : Conf (n✝ + 1)), Pr i φ f x * g x = ∫ (x : Conf (n✝ + 1)), Pr i φ g x * f x
  rw [← (Pr_slice h h' k i).2, ← (Pr_slice h' h k i).2]; congr 1; ext; /-> x✝ : Conf n✝  ⊢ (fun z => (∫ (y : Space), φ y * f (i.insertNth y z)) * ∫ (y : Space), φ y * g (i.insertNth y z)) x✝ = (fun z => (∫ (y : Space), φ y * g (i.insertNth y z)) * ∫ (y : Space), φ y * f (i.insertNth y z)) x✝ -/ ring
lemma Pr_comm {f : Conf N → ℝ} {φ ψ : Space → ℝ} (h : Dec f) (k : Dec φ) (l : Dec ψ) {i j} (e : i ≠ j) : Pr i φ (Pr j ψ f) = Pr j ψ (Pr i φ f) := by
  ext x; obtain ⟨C, b⟩ := h.bd
  --> x : Conf N;  C : ℝ;  b : ∀ (x : Conf N), ‖f x‖ ≤ C  ⊢ Pr i φ (Pr j ψ f) x = Pr j ψ (Pr i φ f) x
  have := integral_integral_swap (μ := volume) (ν := volume) (f := fun y z => φ (x i) * ψ (x j) * (φ y * ψ z * f (Function.update (Function.update x i y) j z)))
    (((k.int.mul_prod l.int).mul_bdd (g := fun p => f (Function.update (Function.update x i p.1) j p.2)) (h.1.comp (by fun_prop)).aestronglyMeasurable (ae_of_all _ fun _ => b _)).const_mul _)
  --> this : ∫ (x_1 : Space) (y : Space), φ (x i) * ψ (x j) * (φ x_1 * ψ y * f (Function.update (Function.update x i x_1) j y)) = ∫ (y : Space) (x_1 : Space), φ (x i) * ψ (x j) * (φ x_1 * ψ y * f (Function.update (Function.update x i x_1) j y))
  simp only [Pr, Function.update_of_ne e, Function.update_of_ne e.symm, ← integral_const_mul, Function.update_comm e.symm]
  --> ⊢ ∫ (a : Space) (a_1 : Space), φ (x i) * (φ a * (ψ (x j) * (ψ a_1 * f (Function.update (Function.update x i a) j a_1)))) = ∫ (a : Space) (a_1 : Space), ψ (x j) * (ψ a * (φ (x i) * (φ a_1 * f (Function.update (Function.update x i a_1) j a))))
  refine Eq.trans ?_ (this.trans ?_) <;> congr 1 <;> ext <;> congr 1 <;> ext <;> ring
lemma Pr_perm (σ : Equiv.Perm (Fin N)) (i φ) (f : Conf N → ℝ) (x : Conf N) : Pr i φ f (x ∘ σ) = Pr (σ i) φ (fun x => f (x ∘ σ)) x := by
  simp only [Pr, Function.update_comp_eq_of_injective _ σ.injective]; /-> ⊢ φ ((x ∘ ⇑σ) i) * ∫ (y : Space), φ y * f (Function.update (x ∘ ⇑σ) i y) = φ (x (σ i)) * ∫ (y : Space), φ y * f (Function.update (x ∘ ⇑σ) i y) -/ rfl

def DS (N : ℕ) : Submodule ℝ (Conf N → ℝ) := Hs (fun i : Empty => i.elim)
def toDS : HN N →ₗ[ℝ] DS N := Submodule.inclusion fun _ h => ⟨h.1, fun i => i.elim⟩
def ND : DS N →ₗ[ℝ] DS N →ₗ[ℝ] ℝ := bf (j0 _) (j0 _)
lemma ND_apply (f g : DS N) : ND f g = ∫ x, f.1 x * g.1 x := (j0_int f g).2.symm
lemma ND_pos (f : DS N) : 0 ≤ ND f f := real_inner_self_nonneg (x := j0 _ f)
lemma ND_symm (f g : DS N) : ND f g = ND g f := by simp only [ND_apply, mul_comm]
def PL (i : Fin N) (φ : H3) : Module.End ℝ (DS N) where
  toFun f := ⟨Pr i φ.1 f.1, f.2.1.pr φ.2.1 i, fun i => i.elim⟩
  map_add' f g := by
    --> ⊢ ⟨Pr i ↑φ ↑(f + g), ⋯⟩ = ⟨Pr i ↑φ ↑f, ⋯⟩ + ⟨Pr i ↑φ ↑g, ⋯⟩
    ext x; simp only [Pr, Submodule.coe_add, Pi.add_apply, mul_add]
    --> x : Conf N
    --> ⊢ ↑φ (x i) * ∫ (y : Space), ↑φ y * ↑f (Function.update x i y) + ↑φ y * ↑g (Function.update x i y) = (↑φ (x i) * ∫ (y : Space), ↑φ y * ↑f (Function.update x i y)) + ↑φ (x i) * ∫ (y : Space), ↑φ y * ↑g (Function.update x i y)
    rw [integral_add (imul φ.2.1.l2 (f.2.1.upd x i).l2) (imul φ.2.1.l2 (g.2.1.upd x i).l2), mul_add]
  map_smul' c f := by ext x; /-> x : Conf N  ⊢ ↑⟨Pr i ↑φ ↑(c • f), ⋯⟩ x = ↑((RingHom.id ℝ) c • ⟨Pr i ↑φ ↑f, ⋯⟩) x -/ simp [Pr, mul_left_comm _ c, integral_const_mul]
lemma PL_symm (i : Fin N) (φ f g) : ND (PL i φ f) g = ND f (PL i φ g) := by
  rw [ND_symm f, ND_apply, ND_apply]; /-> ⊢ ∫ (x : Conf N), ↑((PL i φ) f) x * ↑g x = ∫ (x : Conf N), ↑((PL i φ) g) x * ↑f x -/ exact Pr_symm f.2.1 g.2.1 φ.2.1 i
lemma PL_comm {i j : Fin N} (e : i ≠ j) (φ ψ f) : PL i φ (PL j ψ f) = PL j ψ (PL i φ f) := Subtype.ext (Pr_comm f.2.1 φ.2.1 ψ.2.1 e)
lemma PL_PL (i : Fin N) (φ ψ f x) : (PL i φ (PL i ψ f)).1 x = φ.1 (x i) * (N3 φ ψ * ∫ y, ψ.1 y * f.1 (Function.update x i y)) := by
  rw [N3, bf_apply, ← (j0_int φ ψ).2, ← integral_mul_const]; /-> ⊢ ↑((PL i φ) ((PL i ψ) f)) x = ↑φ (x i) * ∫ (a : Space), ↑φ a * ↑ψ a * … -/ simp [PL, Pr, mul_assoc]
def Odd2 (i j : Fin N) (f : DS N) : Prop := ∀ x, f.1 (x ∘ Equiv.swap i j) = -f.1 x
lemma PL_swap {σ : Equiv.Perm (Fin N)} {f g : DS N} (h : ∀ x : Conf N, f.1 (x ∘ σ) = -g.1 x) (i φ) (x : Conf N) : (PL i φ f).1 (x ∘ σ) = -(PL (σ i) φ g).1 x := by
  refine (Pr_perm σ i _ _ x).trans ?_; /-> ⊢ Pr (σ i) (↑φ) (fun x => ↑f (x ∘ ⇑σ)) x = -↑((PL (σ i) φ) g) x -/ simp [h, PL, Pr, integral_neg]
lemma PL_pauli {i j : Fin N} (e : i ≠ j) {f : DS N} (h : Odd2 i j f) (φ) : PL i φ (PL j φ f) = 0 := by
  ext x
  --> x : Conf N  ⊢ ↑((PL i φ) ((PL j φ) f)) x = ↑0 x
  have a := PL_swap (PL_swap h j φ) i φ x
  --> a : ↑((PL i φ) ((PL j φ) f)) (x ∘ ⇑(Equiv.swap i j)) = -↑((PL ((Equiv.swap i j) i) φ) ((PL ((Equiv.swap i j) j) φ) f)) x
  rw [Equiv.swap_apply_left, Equiv.swap_apply_right, ← PL_comm e] at a
  --> a : ↑((PL i φ) ((PL j φ) f)) (x ∘ ⇑(Equiv.swap i j)) = -↑((PL i φ) ((PL j φ) f)) x
  have u y z : Function.update (Function.update (x ∘ Equiv.swap i j) i y) j z = Function.update (Function.update x i y) j z := by
    funext k; /-> k : Fin N  ⊢ Function.update … j z k = Function.update (Function.update x i y) j z k -/ by_cases a : k = j <;> by_cases b : k = i <;> simp_all [Equiv.swap_apply_def]
  have b : (PL i φ (PL j φ f)).1 (x ∘ Equiv.swap i j) = (PL i φ (PL j φ f)).1 x := by
    simp [PL, Pr, u, e.symm, ← integral_const_mul]; congr 1; ext y; congr 1; ext z; /-> y z : Space  ⊢ ↑φ (x j) * (↑φ y * (↑φ (x i) * (↑φ z * ↑f (Function.update (Function.update x i y) j z)))) = ↑φ (x i) * (↑φ y * (↑φ (x j) * (↑φ z * ↑f (Function.update (Function.update x i y) j z)))) -/ ring
  show _ = (0:ℝ); /-> ⊢ ↑((PL i φ) ((PL j φ) f)) x = 0 -/ linarith

theorem one_body {Z : ℝ} (h : 0 < Z) : ∃ φ : Fin 5 → H3, (∀ μ, N3 (φ μ) (φ μ) = 1 ∧ ∃ c : ℝ, (φ μ).1 = c • shell Z μ) ∧ (∀ (i : Fin N) μ ν f, PL i (φ μ) (PL i (φ ν) f) = if μ = ν then PL i (φ ν) f else 0) ∧
    ∀ i (f : HN N), -Z ^ 2 / 18 * NN f f - ∑ μ, dep Z μ * ND (PL i (φ μ) (toDS f)) (toDS f) ≤ hh Z i f f := by
  obtain ⟨φ, ex, on, b⟩ := hydrogen h
  --> φ : Fin 5 → ↥H3;  ex : ∀ (μ : Fin 5), ∃ c, ↑(φ μ) = c • shell Z μ
  --> on : ∀ (μ ν : Fin 5), (N3 (φ μ)) (φ ν) = if μ = ν then 1 else 0
  --> b : ∀ (f : ↥(Hs e3)), -Z ^ 2 / 18 * (N3 f) f - ∑ μ, dep Z μ * (N3 (φ μ)) f ^ 2 ≤ (K3 f) f / 2 - Z * (B3 f) f
  refine ⟨φ, fun μ => ⟨by simp [on], ex μ⟩, fun i μ ν f => by ext x; rw [PL_PL, on]; split_ifs with e <;> simp [e, PL, Pr], fun i f => ?_⟩
  --> i : Fin N;  f : ↥(HN N)
  cases N; /-> i : Fin 0;  f : ↥(HN 0) -/ exact i.elim0
  --> i : Fin (n✝ + 1);  f : ↥(HN (n✝ + 1))
  have A := (((NN_int f f).slice i).mul (-Z ^ 2 / 18)).sub (.sum fun μ (_ : μ ∈ univ) => (Pr_slice f.2.1 f.2.1 (φ μ).2.1 i).mul (dep Z μ))
  --> A : HasInt volume (fun x => (-Z ^ 2 / 18 * ∫ (y : Space), ↑f (i.insertNth y x) * ↑f (i.insertNth y x)) - ∑ i_1, dep Z i_1 * ((∫ (y : Space), ↑(φ i_1) y * ↑f (i.insertNth y x)) * ∫ (y : Space), ↑(φ i_1) y * ↑f (i.insertNth y x))) (-Z ^ 2 / 18 * (NN f) f - ∑ i_1, dep Z i_1 * ∫ (x : Conf (n✝ + 1)), Pr i (↑(φ i_1)) (↑f) x * ↑f x)
  have B := (((KK_int i f f).slice i).mul (1 / 2)).sub (((VV_int i f f).slice i).mul Z)
  --> B : HasInt volume (fun x => (1 / 2 * ∫ (y : Space), ∑ k, Dv (eN (i, k)) (↑f) (i.insertNth y x) * Dv (eN (i, k)) (↑f) (i.insertNth y x)) - Z * ∫ (y : Space), ↑f (i.insertNth y x) * ‖i.insertNth y x i‖⁻¹ * ↑f (i.insertNth y x)) (1 / 2 * ((KK i) f) f - Z * ((VV i) f) f)
  choose g a d using fun k => f.2.2 (i, k)
  --> g : Fin 3 → Conf (n✝ + 1) → ℝ;  a : ∀ (k : Fin 3), HasD (eN (i, k)) (↑f) (g k)
  --> d : ∀ (k : Fin 3), Dec (g k)
  have := integral_mono_ae A.1 B.1 (by
    filter_upwards [ae_all_iff.2 fun k => Measure.ae_ae_of_ae_prod ((ins_mp i).quasiMeasurePreserving.ae (a k))] with z hz
    --> z : Conf n✝
    --> hz : ∀ (i_1 : Fin 3), ∀ᵐ (y : Space), ∀ (t : ℝ), HasDerivAt (fun s => ↑f (i.insertNth y z + s • eN (i, i_1))) (g i_1 (i.insertNth y z + t • eN (i, i_1))) t
    --> ⊢ (-Z ^ 2 / 18 * ∫ (y : Space), ↑f (i.insertNth y z) * ↑f (i.insertNth y z)) - ∑ i_1, dep Z i_1 * ((∫ (y : Space), ↑(φ i_1) y * ↑f (i.insertNth y z)) * ∫ (y : Space), ↑(φ i_1) y * ↑f (i.insertNth y z)) ≤ (1 / 2 * ∫ (y : Space), ∑ k, Dv (eN (i, k)) (↑f) (i.insertNth y z) * Dv (eN (i, k)) (↑f) (i.insertNth y z)) - Z * ∫ (y : Space), ↑f (i.insertNth y z) * ‖i.insertNth y z i‖⁻¹ * ↑f (i.insertNth y z)
    have l (y : Space) (s : ℝ) k : (Fin.insertNth i (y + s • e3 k) z : Conf _) = Fin.insertNth i y z + s • eN (i, k) := by
      rw [Fin.insertNth_eq_iff]; constructor; simp [eN]; funext j; /-> j : Fin n✝  ⊢ z j = i.removeNth (i.insertNth y z + s • eN (i, k)) j -/ simp [eN, Fin.removeNth]
    --> l : ∀ (y : Space) (s : ℝ) (k : Fin 3), i.insertNth (y + s • e3 k) z = i.insertNth y z + s • eN (i, k)
    have D {g : Conf _ → ℝ} (h : Dec g) : Dec fun y => g (Fin.insertNth i y z) := by simpa using h.upd (Fin.insertNth i 0 z) i
    let u : H3 := ⟨fun y => f.1 (Fin.insertNth i y z), D f.2.1, fun k => ⟨_, (hz k).mono fun y h => by simpa only [l] using h, D (d k)⟩⟩
    have := b u
    --> this : -Z ^ 2 / 18 * (N3 u) u - ∑ μ, dep Z μ * (N3 (φ μ)) u ^ 2 ≤ (K3 u) u / 2 - Z * (B3 u) u
    rw [K3a, ← (HasInt.sum fun k (_ : k ∈ univ) => jD_int k u u).2] at this
    --> this : … ≤ (∫ (x : Space), (fun x => ∑ i, Dv (e3 i) (↑u) x * Dv (e3 i) (↑u) x) x) / 2 - Z * (B3 u) u
    simp only [N3, B3, bf_apply, ← (j0_int _ _).2, ← (jM_int _ _ _).2] at this
    --> this : (-Z ^ 2 / 18 * ∫ (x : Space), ↑u x * ↑u x) - ∑ x, dep Z x * (∫ (x_1 : Space), ↑(φ x) x_1 * ↑u x_1) ^ 2 ≤ (∫ (x : Space), …) / 2 - Z * ∫ (x : Space), ↑u x * ‖(ContinuousLinearMap.id ℝ Space) x‖⁻¹ * ↑u x
    simp only [u, Dv, lineDeriv, l, sq (∫ _, _), ContinuousLinearMap.id_apply, Fin.insertNth_apply_same] at this ⊢
    --> ⊢ … ≤ (1 / 2 * ∫ (y : Space), ∑ k, deriv (fun t => ↑f (i.insertNth y z + t • eN (i, k))) 0 * deriv (fun t => ↑f (i.insertNth y z + t • eN (i, k))) 0) - Z * ∫ (y : Space), ↑f (i.insertNth y z) * ‖y‖⁻¹ * ↑f (i.insertNth y z)
    linarith)
  rw [A.2, B.2] at this
  --> this : -Z ^ 2 / 18 * (NN f) f - ∑ i_1, dep Z i_1 * ∫ (x : Conf (n✝ + 1)), Pr i (↑(φ i_1)) (↑f) x * ↑f x ≤ 1 / 2 * ((KK i) f) f - Z * ((VV i) f) f
  simp only [hh_apply, ND_apply]; /-> ⊢ -Z ^ 2 / 18 * (NN f) f - ∑ x, dep Z x * ∫ (x_1 : Conf (n✝ + 1)), ↑((PL i (φ x)) (toDS f)) x_1 * ↑(toDS f) x_1 ≤ ((KK i) f) f / 2 - Z * ((VV i) f) f -/ exact this.trans_eq (by ring)
end FS
end

/-! Four electrons: the gap of the bare Hamiltonian, and the variational principle on our form domain. -/
noncomputable section
open MeasureTheory Filter Topology Finset
namespace FS

def dn : Fin 6 → ℕ := ![32, 5, 5, 5, 5, 0]
lemma patterns : ∀ a b c d : Fin 6, dn a + dn b + dn c + dn d ≤ 69 ∨ (∃ m : Fin 5, a = m.castSucc ∧ b = m.castSucc) ∨ (∃ m : Fin 5, c = m.castSucc ∧ d = m.castSucc) ∨
    (∃ m : Fin 4, a = (0 : Fin 5).castSucc ∧ b = m.succ.castSucc ∨ b = (0 : Fin 5).castSucc ∧ a = m.succ.castSucc) ∧
    (∃ m : Fin 4, c = (0 : Fin 5).castSucc ∧ d = m.succ.castSucc ∨ d = (0 : Fin 5).castSucc ∧ c = m.succ.castSucc) := by decide +kernel

/-- Away from the sixteen states 1s² 2l 2l', the bare Hamiltonian is at least its level 1s² 2l 3l'. -/
theorem gap4 {Z : ℝ} (h : 0 < Z) : ∃ ℓ : HN 4 →ₗ[ℝ] Fin 4 × Fin 4 → ℝ, ∀ f : HN 4, Anti 2 f.1 → ℓ f = 0 → -(85 / 72) * Z ^ 2 * NN f f ≤ ∑ i, hh Z i f f := by
  obtain ⟨φ, -, on, b⟩ := one_body (N := 4) h
  --> φ : Fin 5 → ↥H3
  --> on : ∀ (i : Fin 4) (μ ν : Fin 5) (f : ↥(DS 4)), (PL i (φ μ)) ((PL i (φ ν)) f) = if μ = ν then (PL i (φ ν)) f else 0
  --> b : ∀ (i : Fin 4) (f : ↥(HN 4)), -Z ^ 2 / 18 * (NN f) f - ∑ μ, dep Z μ * (ND ((PL i (φ μ)) (toDS f))) (toDS f) ≤ ((hh Z i) f) f
  have nz μ : ∃ y, (φ μ).1 y = 0 → ∀ z, (φ μ).1 z = 0 := by by_contra! k; obtain ⟨z, e⟩ := (k 0).2; /-> k : ∀ (y : Space), ↑(φ μ) y = 0 ∧ ∃ z, ↑(φ μ) z ≠ 0;  z : Space;  e : ↑(φ μ) z ≠ 0  ⊢ False -/ exact e (k z).1
  choose y hy using nz
  --> y : Fin 5 → Space;  hy : ∀ (μ : Fin 5), ↑(φ μ) (y μ) = 0 → ∀ (z : Space), ↑(φ μ) z = 0
  refine ⟨LinearMap.pi fun m => LinearMap.proj (φ := fun _ => ℝ) ![y 0, y m.1.succ, y 0, y m.2.succ] ∘ₗ (DS 4).subtype ∘ₗ PL 0 (φ 0) ∘ₗ PL 1 (φ m.1.succ) ∘ₗ PL 2 (φ 0) ∘ₗ PL 3 (φ m.2.succ) ∘ₗ toDS, fun F an e => ?_⟩
  --> F : ↥(HN 4);  an : Anti 2 ↑F
  --> e : (LinearMap.pi fun m => LinearMap.proj ![y 0, y m.1.succ, y 0, y m.2.succ] ∘ₗ (DS 4).subtype ∘ₗ PL 0 (φ 0) ∘ₗ PL 1 (φ m.1.succ) ∘ₗ PL 2 (φ 0) ∘ₗ PL 3 (φ m.2.succ) ∘ₗ toDS) F = 0
  --> ⊢ -(85 / 72) * Z ^ 2 * (NN F) F ≤ ∑ i, ((hh Z i) F) F
  refine le_trans ?_ (sum_le_sum fun i _ => b i F)
  --> ⊢ -(85 / 72) * Z ^ 2 * (NN F) F ≤ ∑ i, (-Z ^ 2 / 18 * (NN F) F - ∑ μ, dep Z μ * (ND ((PL i (φ μ)) (toDS F))) (toDS F))
  rw [show NN F F = ND (toDS F) (toDS F) from rfl]
  --> ⊢ -(85 / 72) * Z ^ 2 * (ND (toDS F)) (toDS F) ≤ ∑ i, (-Z ^ 2 / 18 * (ND (toDS F)) (toDS F) - …)
  have o1 : Odd2 0 1 (toDS F) := an 0 1 (by decide) (by decide)
  have o2 : Odd2 2 3 (toDS F) := an 2 3 (by decide) (by decide)
  have e0 (m n : Fin 4) : (PL 0 (φ 0) (PL 1 (φ m.succ) (PL 2 (φ 0) (PL 3 (φ n.succ) (toDS F))))).1 ![y 0, y m.succ, y 0, y n.succ] = 0 := congrFun e (m, n)
  generalize toDS F = f at *; clear e b
  --> f : ↥(DS 4);  o1 : Odd2 0 1 f;  o2 : Odd2 2 3 f
  --> e0 : ∀ (m n : Fin 4), ↑((PL 0 (φ 0)) ((PL 1 (φ m.succ)) ((PL 2 (φ 0)) ((PL 3 (φ n.succ)) f)))) ![y 0, y m.succ, y 0, y n.succ] = 0
  --> ⊢ -(85 / 72) * Z ^ 2 * (ND f) f ≤ ∑ i, (-Z ^ 2 / 18 * (ND f) f - ∑ μ, dep Z μ * (ND ((PL i (φ μ)) f)) f)
  have e1 (m n : Fin 4) : PL 0 (φ 0) (PL 1 (φ m.succ) (PL 2 (φ 0) (PL 3 (φ n.succ) f))) = 0 := by
    have (a b c d : H3) : ∃ C, ∀ x, (PL 0 a (PL 1 b (PL 2 c (PL 3 d f)))).1 x = a.1 (x 0) * b.1 (x 1) * c.1 (x 2) * d.1 (x 3) * C := by
      refine ⟨∫ p, ∫ q, ∫ r, ∫ s, a.1 p * b.1 q * c.1 r * d.1 s * f.1 ![p, q, r, s], fun x => ?_⟩
      --> x : Conf 4
      --> ⊢ … = … * ∫ (p : Space) (q : Space) (r : Space) (s : Space), ↑a p * ↑b q * ↑c r * ↑d s * ↑f ![p, q, r, s]
      have u p q r s : Function.update (Function.update (Function.update (Function.update x 0 p) 1 q) 2 r) 3 s = ![p, q, r, s] := by funext i; /-> i : Fin 4  ⊢ Function.update (Function.update (Function.update (Function.update x 0 p) 1 q) 2 r) 3 s i = ![p, q, r, s] i -/ fin_cases i <;> rfl
      simp [PL, Pr, u, ← integral_const_mul]; congr 1; ext; congr 1; ext; congr 1; ext; congr 1; ext; /-> x✝³ x✝² x✝¹ x✝ : Space  ⊢ ↑a (x 0) * (↑a x✝³ * (↑b (x 1) * (↑b x✝² * (↑c (x 2) * (↑c x✝¹ * (↑d (x 3) * (↑d x✝ * ↑f ![x✝³, x✝², x✝¹, x✝]))))))) = … * (↑a x✝³ * ↑b x✝² * ↑c x✝¹ * ↑d x✝ * ↑f ![x✝³, x✝², x✝¹, x✝]) -/ ring
    obtain ⟨C, k⟩ := this (φ 0) (φ m.succ) (φ 0) (φ n.succ)
    --> C : ℝ
    --> k : ∀ (x : Conf 4), ↑((PL 0 (φ 0)) ((PL 1 (φ m.succ)) ((PL 2 (φ 0)) ((PL 3 (φ n.succ)) f)))) x = ↑(φ 0) (x 0) * ↑(φ m.succ) (x 1) * ↑(φ 0) (x 2) * ↑(φ n.succ) (x 3) * C
    have e := e0 m n; ext x; rw [k] at e ⊢; simp at e
    --> x : Conf 4
    --> e : (((↑(φ 0) (y 0) = 0 ∨ ↑(φ m.succ) (y m.succ) = 0) ∨ ↑(φ 0) (y 0) = 0) ∨ ↑(φ n.succ) (y n.succ) = 0) ∨ C = 0
    --> ⊢ ↑(φ 0) (x 0) * ↑(φ m.succ) (x 1) * ↑(φ 0) (x 2) * ↑(φ n.succ) (x 3) * C = ↑0 x
    rcases e with (((e | e) | e) | e) | e <;> first | simp [hy _ e] | simp [e]
  have o3 c d : Odd2 0 1 (PL 2 c (PL 3 d f)) := PL_swap (PL_swap o1 3 d) 2 c
  have z {σ : Equiv.Perm (Fin 4)} {f g : DS 4} (h : ∀ x : Conf 4, f.1 (x ∘ σ) = -g.1 x) (e : f = 0) : g = 0 := by ext x; /-> x : Conf 4  ⊢ ↑g x = ↑0 x -/ simpa [e] using h x
  have s1 {a b c d} : PL 0 a (PL 1 b (PL 2 c (PL 3 d f))) = 0 → PL 0 b (PL 1 a (PL 2 c (PL 3 d f))) = 0 := fun e => by
    --> a b c d : ↥H3;  e : (PL 0 a) ((PL 1 b) ((PL 2 c) ((PL 3 d) f))) = 0
    --> ⊢ (PL 0 b) ((PL 1 a) ((PL 2 c) ((PL 3 d) f))) = 0
    rw [PL_comm (by decide)]; /-> ⊢ (PL 1 a) ((PL 0 b) ((PL 2 c) ((PL 3 d) f))) = 0 -/ exact z (PL_swap (PL_swap (o3 c d) 1 b) 0 a) e
  have s2 {a b c d} : PL 0 a (PL 1 b (PL 2 c (PL 3 d f))) = 0 → PL 0 a (PL 1 b (PL 2 d (PL 3 c f))) = 0 := fun e => by
    --> a b c d : ↥H3;  e : (PL 0 a) ((PL 1 b) ((PL 2 c) ((PL 3 d) f))) = 0
    --> ⊢ (PL 0 a) ((PL 1 b) ((PL 2 d) ((PL 3 c) f))) = 0
    rw [PL_comm (show (2 : Fin 4) ≠ 3 by decide)]; /-> ⊢ (PL 0 a) ((PL 1 b) ((PL 3 c) ((PL 2 d) f))) = 0 -/ exact z (PL_swap (PL_swap (PL_swap (PL_swap o2 3 d) 2 c) 1 b) 0 a) e
  obtain ⟨P, P1, P2⟩ : ∃ P : Fin 4 → Fin 6 → Module.End ℝ (DS 4), (∀ i (m : Fin 5) g, P i m.castSucc g = PL i (φ m) g) ∧ ∀ i g, P i (Fin.last 5) g = g - ∑ m, PL i (φ m) g :=
    ⟨fun i => Fin.snoc (α := fun _ => Module.End ℝ (DS 4)) (fun m => PL i (φ m)) (1 + (-1 : ℝ) • ∑ m, PL i (φ m)), by simp, fun i g => by simp only [Fin.snoc_last]; /-> i : Fin 4;  g : ↥(DS 4)  ⊢ (1 + -1 • ∑ m, PL i (φ m)) g = g - ∑ m, (PL i (φ m)) g -/ simp [sub_eq_add_neg]⟩
  have tot i g : ∑ a, P i a g = g := by rw [Fin.sum_univ_castSucc]; simp only [P1, P2]; /-> ⊢ ∑ x, (PL i (φ x)) g + (g - ∑ x, (PL i (φ x)) g) = g -/ abel
  have sy i a g k : ND (P i a g) k = ND g (P i a k) := by
    induction a using Fin.lastCases <;> simp only [P1, P2, map_sub, map_sum, LinearMap.sub_apply, LinearMap.sum_apply, PL_symm]
  have id i a g : P i a (P i a g) = P i a g := by induction a using Fin.lastCases <;> simp only [P1, P2] <;> simp [on]
  have cm {i j} (e : i ≠ j) a b g : P i a (P j b g) = P j b (P i a g) := by
    have k m g : PL i (φ m) (P j b g) = P j b (PL i (φ m) g) := by induction b using Fin.lastCases <;> simp only [P1, P2, map_sub, map_sum, PL_comm e]
    induction a using Fin.lastCases
    --> ⊢ (P i (Fin.last 5)) ((P j b) g) = (P j b) ((P i (Fin.last 5)) g)
    · rw [P2, P2]; /-> ⊢ (P j b) g - ∑ m, (PL i (φ m)) ((P j b) g) = (P j b) (g - ∑ m, (PL i (φ m)) g) -/ simp only [map_sub, map_sum, k]
    --> i✝ : Fin 5  ⊢ (P i i✝.castSucc) ((P j b) g) = (P j b) ((P i i✝.castSucc) g)
    · rw [P1, P1, k]
  let w (a b c d) := ND (P 0 a (P 1 b (P 2 c (P 3 d f)))) f
  have wp a b c d : 0 ≤ w a b c d := by
    refine (ND_pos (P 3 d (P 2 c (P 1 b (P 0 a f))))).trans_eq ?_
    --> ⊢ (ND ((P 3 d) ((P 2 c) ((P 1 b) ((P 0 a) f))))) ((P 3 d) ((P 2 c) ((P 1 b) ((P 0 a) f)))) = w a b c d
    rw [← sy, ← sy, ← sy, ← sy]
    --> ⊢ (ND ((P 0 a) ((P 1 b) ((P 2 c) ((P 3 d) ((P 3 d) ((P 2 c) ((P 1 b) ((P 0 a) f))))))))) f = w a b c d
    simp only [w, id, cm (show (3 : Fin 4) ≠ 2 by decide), cm (show (3 : Fin 4) ≠ 1 by decide), cm (show (3 : Fin 4) ≠ 0 by decide), cm (show (2 : Fin 4) ≠ 1 by decide), cm (show (2 : Fin 4) ≠ 0 by decide), cm (show (1 : Fin 4) ≠ 0 by decide)]
  have key a b c d : (dn a + dn b + dn c + dn d : ℝ) * w a b c d ≤ 69 * w a b c d := by
    rcases patterns a b c d with l | l
    --> l : dn a + dn b + dn c + dn d ≤ 69
    · exact mul_le_mul_of_nonneg_right (by exact_mod_cast l) (wp _ _ _ _)
    --> l : (∃ m, a = m.castSucc ∧ b = m.castSucc) ∨ (∃ m, c = m.castSucc ∧ d = m.castSucc) ∨ (∃ m, a = Fin.castSucc 0 ∧ b = m.succ.castSucc ∨ b = Fin.castSucc 0 ∧ a = m.succ.castSucc) ∧ ∃ m, c = Fin.castSucc 0 ∧ d = m.succ.castSucc ∨ d = Fin.castSucc 0 ∧ c = m.succ.castSucc
    suffices P 0 a (P 1 b (P 2 c (P 3 d f))) = 0 by simp [w, this]
    obtain ⟨m, rfl, rfl⟩ | ⟨m, rfl, rfl⟩ | ⟨⟨m, ⟨rfl, rfl⟩ | ⟨rfl, rfl⟩⟩, n, ⟨rfl, rfl⟩ | ⟨rfl, rfl⟩⟩ := l <;> simp only [P1]
    --> m : Fin 5  ⊢ (PL 0 (φ m)) ((PL 1 (φ m)) ((P 2 c) ((P 3 d) f))) = 0
    exacts [PL_pauli (by decide) (by
      --> ⊢ Odd2 0 1 ((P 2 c) ((P 3 d) f))
      have O i (hi : Equiv.swap 0 1 i = i) a g (h : Odd2 0 1 g) : Odd2 0 1 (P i a g) := fun x => by
        --> i : Fin 4;  hi : (Equiv.swap 0 1) i = i;  g : ↥(DS 4);  h : Odd2 0 1 g;  x : Fin 4 → Space
        --> ⊢ ↑((P i a) g) (x ∘ ⇑(Equiv.swap 0 1)) = -↑((P i a) g) x
        induction a using Fin.lastCases <;> simp only [P1, P2] <;> simp [PL_swap h, hi, h x]; /-> ⊢ -↑g x + ∑ x_1, ↑((PL i (φ x_1)) g) x = ∑ x_1, ↑((PL i (φ x_1)) g) x - ↑g x -/ ring
      exact O 2 rfl _ _ (O 3 rfl _ _ o1)) _, by simp [PL_pauli (by decide) o2], e1 m n, s2 (e1 m n), s1 (e1 m n), s1 (s2 (e1 m n))]
  have := sum_le_sum fun a (_ : a ∈ univ) => sum_le_sum fun b (_ : b ∈ univ) => sum_le_sum fun c (_ : c ∈ univ) => sum_le_sum fun d (_ : d ∈ univ) => key a b c d
  --> this : ∑ i, ∑ i_1, ∑ i_2, ∑ i_3, (↑(dn i) + ↑(dn i_1) + ↑(dn i_2) + ↑(dn i_3)) * w i i_1 i_2 i_3 ≤ ∑ i, ∑ i_1, ∑ i_2, ∑ i_3, 69 * w i i_1 i_2 i_3
  simp only [add_mul, sum_add_distrib, ← mul_sum, w, ← LinearMap.sum_apply _ _ f, ← map_sum] at this
  simp only [LinearMap.sum_apply, tot] at this
  --> this : ∑ x, ↑(dn x) * (ND ((P 0 x) f)) f + ∑ x, ∑ x_1, ↑(dn x_1) * (ND ((P 0 x) ((P 1 x_1) f))) f + ∑ x, ∑ x_1, ∑ x_2, ↑(dn x_2) * (ND ((P 0 x) ((P 1 x_1) ((P 2 x_2) f)))) f + ∑ x, ∑ x_1, ∑ x_2, ∑ x_3, ↑(dn x_3) * (ND ((P 0 x) ((P 1 x_1) ((P 2 x_2) ((P 3 x_3) f))))) f ≤ 69 * (ND f) f
  have T i (g : Fin 6 → DS 4) : ∑ a, ∑ b, (dn b : ℝ) * ND (P i a (g b)) f = ∑ b, dn b * ND (g b) f := by
    rw [sum_comm]; simp only [← mul_sum, ← LinearMap.sum_apply _ _ f, ← map_sum]; /-> ⊢ ∑ x, ↑(dn x) * (ND (∑ x_1, (P i x_1) (g x))) f = ∑ b, ↑(dn b) * (ND (g b)) f -/ simp only [tot]
  have T2 i j (g : Fin 6 → DS 4) a : ∑ c, ∑ b, (dn b : ℝ) * ND (P j a (P i c (g b))) f = ∑ b, dn b * ND (P j a (g b)) f := by
    rw [sum_comm]; simp only [← mul_sum, ← LinearMap.sum_apply _ _ f, ← map_sum]; /-> ⊢ ∑ x, ↑(dn x) * (ND ((P j a) (∑ x_1, (P i x_1) (g x)))) f = ∑ b, ↑(dn b) * (ND ((P j a) (g b))) f -/ simp only [tot]
  have T3 i j (g : Fin 6 → DS 4) a d : ∑ c, ∑ b, (dn b : ℝ) * ND (P 0 d (P j a (P i c (g b)))) f = ∑ b, dn b * ND (P 0 d (P j a (g b))) f := by
    rw [sum_comm]; simp only [← mul_sum, ← LinearMap.sum_apply _ _ f, ← map_sum]; /-> ⊢ ∑ x, ↑(dn x) * (ND ((P 0 d) ((P j a) (∑ x_1, (P i x_1) (g x))))) f = … -/ simp only [tot]
  simp only [T3, T2, T] at this
  --> this : ∑ x, ↑(dn x) * (ND ((P 0 x) f)) f + ∑ b, ↑(dn b) * (ND ((P 1 b) f)) f + ∑ b, ↑(dn b) * (ND ((P 2 b) f)) f + ∑ b, ↑(dn b) * (ND ((P 3 b) f)) f ≤ 69 * (ND f) f
  have m i : ∑ μ, dep Z μ * ND (PL i (φ μ) f) f = Z ^ 2 / 72 * ∑ a, dn a * ND (P i a f) f := by
    rw [Fin.sum_univ_castSucc (n := 5)]; simp only [P1]; simp [Fin.sum_univ_five, dep, dn]; /-> ⊢ 4 / 9 * Z ^ 2 * (ND ((PL i (φ 0)) f)) f + 5 / 72 * Z ^ 2 * (ND ((PL i (φ 1)) f)) f + 5 / 72 * Z ^ 2 * (ND ((PL i (φ 2)) f)) f + 5 / 72 * Z ^ 2 * (ND ((PL i (φ 3)) f)) f + 5 / 72 * Z ^ 2 * (ND ((PL i (φ 4)) f)) f = Z ^ 2 / 72 * (32 * (ND ((PL i (φ 0)) f)) f + 5 * (ND ((PL i (φ 1)) f)) f + 5 * (ND ((PL i (φ 2)) f)) f + 5 * (ND ((PL i (φ 3)) f)) f + 5 * (ND ((PL i (φ 4)) f)) f) -/ ring
  simp only [m, Fin.sum_univ_four]
  --> ⊢ -(85 / 72) * Z ^ 2 * (ND f) f ≤ -Z ^ 2 / 18 * (ND f) f - Z ^ 2 / 72 * ∑ a, ↑(dn a) * (ND ((P 0 a) f)) f + (-Z ^ 2 / 18 * (ND f) f - Z ^ 2 / 72 * ∑ a, ↑(dn a) * (ND ((P 1 a) f)) f) + (-Z ^ 2 / 18 * (ND f) f - Z ^ 2 / 72 * ∑ a, ↑(dn a) * (ND ((P 2 a) f)) f) + (-Z ^ 2 / 18 * (ND f) f - Z ^ 2 / 72 * ∑ a, ↑(dn a) * (ND ((P 3 a) f)) f)
  nlinarith [mul_le_mul_of_nonneg_left this (sq_nonneg Z)]

section
variable {N : ℕ}
/-- A sequence that converges almost everywhere, under one rapidly decaying bound. -/
def Cv (F : ℕ → Conf N → ℝ) (f : Conf N → ℝ) : Prop :=
  (∀ k : ℕ, ∃ C, ∀ n x, (1 + ‖x‖) ^ k * ‖F n x‖ ≤ C) ∧ ∀ᵐ x, Tendsto (fun n => F n x) atTop (𝓝 (f x))
lemma Cv.add {F G f g} (h : Cv (N := N) F f) (k : Cv G g) : Cv (fun n x => F n x + G n x) fun x => f x + g x :=
  ⟨fun m => let ⟨C, a⟩ := h.1 m; let ⟨D, b⟩ := k.1 m; ⟨C + D, fun n x => le_trans (by rw [← mul_add]; gcongr; exact norm_add_le _ _) (add_le_add (a n x) (b n x))⟩,
    by filter_upwards [h.2, k.2] with x a b using a.add b⟩
lemma Cv.mul {F f} {G : ℕ → Conf N → ℝ} {c D : ℝ} (h : Cv F f) (b : ∀ n x, ‖G n x‖ ≤ D) (t : ∀ x, Tendsto (fun n => G n x) atTop (𝓝 c)) : Cv (fun n x => G n x * F n x) fun x => c * f x :=
  ⟨fun m => let ⟨C, a⟩ := h.1 m; ⟨D * C, fun n x => by rw [norm_mul, mul_left_comm]; /-> ⊢ ‖G n x‖ * ((1 + ‖x‖) ^ m * ‖F n x‖) ≤ D * C -/ exact mul_le_mul (b n x) (a n x) (by positivity) ((norm_nonneg _).trans (b n x))⟩,
    h.2.mono fun x a => (t x).mul a⟩
lemma Cv.perm {F f} (h : Cv (N := N) F f) (σ : Equiv.Perm (Fin N)) : Cv (fun n x => F n (x ∘ σ)) fun x => f (x ∘ σ) :=
  ⟨fun m => let ⟨C, k⟩ := h.1 m; ⟨C, fun n x => le_trans (by
    --> ⊢ (1 + ‖x‖) ^ m * ‖(fun n x => F n (x ∘ ⇑σ)) n x‖ ≤ (1 + ‖x ∘ ⇑σ‖) ^ m * ‖F n (x ∘ ⇑σ)‖
    gcongr; exact (pi_norm_le_iff_of_nonneg (norm_nonneg _)).2 fun i => by simpa using norm_le_pi_norm (x ∘ σ) (σ.symm i)) (k n (x ∘ σ))⟩, (pe_mp σ).quasiMeasurePreserving.ae h.2⟩
lemma Cv.int {F f} {w : Conf N → ℝ} (h : Cv F f) (m : ∀ n, Measurable (F n)) (s : Sg w) (mw : Measurable w) :
    Tendsto (fun n => ∫ x, F n x * w x * F n x) atTop (𝓝 (∫ x, f x * w x * f x)) := by
  have b x : BddAbove (Set.range fun n => ‖F n x‖) := let ⟨C, a⟩ := h.1 0; ⟨C, by rintro _ ⟨n, rfl⟩; /-> x : Conf N;  C : ℝ;  a : ∀ (n : ℕ) (x : Conf N), (1 + ‖x‖) ^ 0 * ‖F n x‖ ≤ C;  n : ℕ  ⊢ (fun n => ‖F n x‖) n ≤ C -/ simpa using a n x⟩
  have p x : 0 ≤ ⨆ n, ‖F n x‖ := Real.iSup_nonneg fun _ => norm_nonneg _
  have d : Dec fun x => ⨆ n, ‖F n x‖ := ⟨.iSup fun n => (m n).norm, fun k => let ⟨C, a⟩ := h.1 k; ⟨C, fun x => by
    --> k : ℕ;  C : ℝ;  a : ∀ (n : ℕ) (x : Conf N), (1 + ‖x‖) ^ k * ‖F n x‖ ≤ C;  x : Conf N
    --> ⊢ (1 + ‖x‖) ^ k * ‖(fun x => ⨆ n, ‖F n x‖) x‖ ≤ C
    rw [Real.norm_of_nonneg (p x), Real.mul_iSup_of_nonneg (by positivity)]; /-> ⊢ ⨆ i, (1 + ‖x‖) ^ k * ‖F i x‖ ≤ C -/ exact ciSup_le fun n => a n x⟩⟩
  refine tendsto_integral_of_dominated_convergence _ (fun n => (((m n).mul mw).mul (m n)).aestronglyMeasurable) (imul (s.dec d) d.l2).norm
    (fun n => ae_of_all _ fun x => ?_) (h.2.mono fun x a => (a.mul_const _).mul a)
  --> n : ℕ;  x : Conf N  ⊢ ‖F n x * w x * F n x‖ ≤ ‖(⨆ n, ‖F n x‖) * w x * ⨆ n, ‖F n x‖‖
  simp only [norm_mul, Real.norm_of_nonneg (p x)]; have := p x; /-> this : 0 ≤ ⨆ n, ‖F n x‖  ⊢ ‖F n x‖ * ‖w x‖ * ‖F n x‖ ≤ (⨆ n, ‖F n x‖) * ‖w x‖ * ⨆ n, ‖F n x‖ -/ gcongr <;> exact le_ciSup (b x) n
def Ap (F : ℕ → HN N) (f : HN N) : Prop := (∀ n, ContDiff ℝ (⊤ : ℕ∞) (F n).1 ∧ HasCompactSupport (F n).1) ∧ Cv (fun n => (F n).1) f.1 ∧
  ∀ p, Cv (fun n => Dv (eN p) (F n).1) (Dv (eN p) f.1)
lemma Dv_eq {f : Conf N → ℝ} (h : ContDiff ℝ (⊤ : ℕ∞) f) (v) : Dv v f = fun x => fderiv ℝ f x v :=
  funext fun x => (h.differentiable (by simp) x).lineDeriv_eq_fderiv
lemma Cv.congr {F G f g} (h : Cv (N := N) F f) (e : ∀ n x, F n x = G n x) (k : ∀ᵐ x, f x = g x) : Cv G g := by
  obtain rfl := funext₂ e; /-> e : ∀ (n : ℕ) (x : Conf N), F n x = F n x  ⊢ Cv F g -/ exact ⟨h.1, by filter_upwards [h.2, k] with x a b using b ▸ a⟩
open scoped Convolution in
lemma Ap.exists (f : HN N) : ∃ F, Ap F f := by
  have t0 := tendsto_one_div_add_atTop_nhds_zero_nat (𝕜 := ℝ)
  --> t0 : Tendsto (fun n => 1 / (↑n + 1)) atTop (𝓝 0)
  have e1 (n : ℕ) : 1 / (n + 1 : ℝ) ≤ 1 := by rw [div_le_one (by positivity)]; /-> ⊢ 1 ≤ ↑n + 1 -/ simp
  let ρ (n : ℕ) : ContDiffBump (0 : Conf N) := ⟨1 / (n + 1) / 2, 1 / (n + 1), by positivity, half_lt_self (by positivity)⟩
  let M (g : Conf N → ℝ) (n : ℕ) := (ρ n).normed volume ⋆[ContinuousLinearMap.lsmul ℝ ℝ] g
  have cv {g} (h : Dec g) : Cv (M g) g := by
    refine ⟨fun k => ?_, ContDiffBump.ae_convolution_tendsto_right_of_locallyIntegrable (K := 2) t0 (.of_forall fun n => le_of_eq (by simp only [ρ]; ring)) h.int.locallyIntegrable⟩
    --> k : ℕ  ⊢ ∃ C, ∀ (n : ℕ) (x : Conf N), (1 + ‖x‖) ^ k * ‖M g n x‖ ≤ C
    obtain ⟨C, a⟩ := h.2 k
    --> C : ℝ;  a : ∀ (x : Conf N), (1 + ‖x‖) ^ k * ‖g x‖ ≤ C
    refine ⟨2 ^ k * C, fun n x => ?_⟩
    --> n : ℕ;  x : Conf N  ⊢ (1 + ‖x‖) ^ k * ‖M g n x‖ ≤ 2 ^ k * C
    rw [← le_div_iff₀' (by positivity)]
    --> ⊢ ‖M g n x‖ ≤ 2 ^ k * C / (1 + ‖x‖) ^ k
    refine (norm_integral_le_of_norm_le (((ρ n).integrable_normed (μ := volume)).mul_const (2 ^ k * C / (1 + ‖x‖) ^ k)) (ae_of_all _ fun y => ?_)).trans_eq (by rw [integral_mul_const, (ρ n).integral_normed, one_mul])
    --> y : Conf N
    --> ⊢ ‖((ContinuousLinearMap.lsmul ℝ ℝ) ((ρ n).normed volume y)) (g (x - y))‖ ≤ (ρ n).normed volume y * (2 ^ k * C / (1 + ‖x‖) ^ k)
    by_cases z : (ρ n).normed volume y = 0
    --> z : (ρ n).normed volume y = 0
    · simp [z]
    --> z : ¬(ρ n).normed volume y = 0
    have : ‖y‖ ≤ 1 := (mem_ball_zero_iff.1 ((ρ n).support_normed_eq (μ := volume) ▸ Function.mem_support.2 z)).le.trans (e1 n)
    rw [ContinuousLinearMap.lsmul_apply, norm_smul, Real.norm_of_nonneg ((ρ n).nonneg_normed _)]
    --> ⊢ (ρ n).normed volume y * ‖g (x - y)‖ ≤ (ρ n).normed volume y * (2 ^ k * C / (1 + ‖x‖) ^ k)
    refine mul_le_mul_of_nonneg_left ((le_div_iff₀' (by positivity)).2 (le_trans ?_ (mul_le_mul_of_nonneg_left (a (x - y)) (by positivity)))) ((ρ n).nonneg_normed _)
    --> ⊢ (1 + ‖x‖) ^ k * ‖g (x - y)‖ ≤ 2 ^ k * ((1 + ‖x - y‖) ^ k * ‖g (x - y)‖)
    rw [← mul_assoc, ← mul_pow]; gcongr; /-> ⊢ 1 + ‖x‖ ≤ 2 * (1 + ‖x - y‖) -/ linarith [norm_sub_norm_le x y, norm_nonneg (x - y)]
  have sm n : ContDiff ℝ (⊤ : ℕ∞) (M f.1 n) := (ρ n).hasCompactSupport_normed.contDiff_convolution_left _ (ρ n).contDiff_normed f.2.1.int.locallyIntegrable
  let χ (n : ℕ) (x : Conf N) := ρ 0 ((1 / (n + 1) : ℝ) • x)
  have sχ n : ContDiff ℝ (⊤ : ℕ∞) (χ n) := (ρ 0).contDiff.comp (contDiff_const_smul _)
  have cs n : HasCompactSupport fun x => χ n x * M f.1 n x := ((ρ 0).hasCompactSupport.comp_smul (c := (1 / (n + 1) : ℝ)) (by positivity)).mul_right
  have b1 n x : ‖χ n x‖ ≤ 1 := by rw [Real.norm_of_nonneg (ρ 0).nonneg]; /-> ⊢ ↑(ρ 0) ((1 / (↑n + 1)) • x) ≤ 1 -/ exact (ρ 0).le_one
  have t1 x : Tendsto (fun n => χ n x) atTop (𝓝 1) := by
    have := ((ρ 0).continuous.tendsto _).comp (t0.smul_const x)
    --> this : Tendsto (↑(ρ 0) ∘ fun x_1 => (1 / (↑x_1 + 1)) • x) atTop (𝓝 (↑(ρ 0) (0 • x)))
    rwa [zero_smul, (ρ 0).one_of_mem_closedBall (Metric.mem_closedBall_self (ρ 0).rIn_pos.le)] at this
  refine ⟨fun n => ⟨_, Hs.test ((sχ n).mul (sm n)) (cs n)⟩, fun n => ⟨(sχ n).mul (sm n), cs n⟩, by simpa using (cv f.2.1).mul b1 t1, fun p => ?_⟩
  --> p : Fin N × Fin 3
  --> ⊢ Cv (fun n => Dv (eN p) ↑((fun n => ⟨fun x => χ n x * M (↑f) n x, ⋯⟩) n)) (Dv (eN p) ↑f)
  obtain ⟨g, a, d⟩ := f.2.2 p
  --> g : Conf N → ℝ;  a : HasD (eN p) (↑f) g;  d : Dec g
  generalize eN p = v at *
  --> v : Conf N;  a : HasD v (↑f) g
  --> ⊢ Cv (fun n => Dv v ↑((fun n => ⟨fun x => χ n x * M (↑f) n x, ⋯⟩) n)) (Dv v ↑f)
  obtain ⟨D, hD⟩ := (Dec.cs ((((ρ 0).contDiff (n := 1)).continuous_fderiv (by simp)).clm_apply continuous_const) ((ρ 0).hasCompactSupport.fderiv_apply ℝ v)).bd
  --> D : ℝ;  hD : ∀ (x : Conf N), ‖(fderiv ℝ (↑(ρ 0)) x) v‖ ≤ D
  have b2 n x : ‖fderiv ℝ (χ n) x v‖ ≤ 1 / (n + 1) * D := by
    simp only [χ]; rw [fderiv_comp_smul, ContinuousLinearMap.smul_apply, norm_smul, Real.norm_of_nonneg (by positivity)]; gcongr; /-> ⊢ ‖(fderiv ℝ (↑(ρ 0)) ((1 / (↑n + 1)) • x)) v‖ ≤ D -/ exact hD _
  refine (((cv d).mul b1 t1).add ((cv f.2.1).mul (c := 0) (fun n x => (b2 n x).trans (mul_le_of_le_one_left ((norm_nonneg _).trans (hD 0)) (e1 n)))
    fun x => squeeze_zero_norm (fun n => b2 n x) (by simpa using t0.mul_const D))).congr (fun n x => ?_) (a.eq.mono fun x h => by simp [h])
  --> n : ℕ;  x : Conf N  ⊢ χ n x * M g n x + (fderiv ℝ (χ n) x) v * M (↑f) n x = Dv v (↑…) x
  suffices fderiv ℝ (M f.1 n) x v = M g n x by
    --> this : (fderiv ℝ (M (↑f) n) x) v = M g n x
    simp only [Dv_eq ((sχ n).mul (sm n))]; rw [fderiv_fun_mul ((sχ n).differentiable (by simp) x) ((sm n).differentiable (by simp) x)]; simp [this]; /-> ⊢ (fderiv ℝ (χ n) x) v * M (↑f) n x = M (↑f) n x * (fderiv ℝ (χ n) x) v -/ ring
  have c1 : ContDiff ℝ 1 ((ρ n).normed volume) := (ρ n).contDiff_normed (n := 1)
  have c2 := (ρ n).hasCompactSupport_normed (μ := volume)
  --> c2 : HasCompactSupport ((ρ n).normed volume)
  simp only [M]; generalize (ρ n).normed volume = r at c1 c2
  --> r : Conf N → ℝ;  c1 : ContDiff ℝ 1 r;  c2 : HasCompactSupport r
  --> ⊢ (fderiv ℝ (r ⋆[ContinuousLinearMap.lsmul ℝ ℝ, volume] ↑f) x) v = (r ⋆[ContinuousLinearMap.lsmul ℝ ℝ, volume] g) x
  have c3 := c1.continuous_fderiv (by simp)
  --> c3 : Continuous (fderiv ℝ r)
  rw [← convolution_flip, (c2.hasFDerivAt_convolution_right _ f.2.1.int.locallyIntegrable c1 x).fderiv, convolution_precompR_apply _ f.2.1.int.locallyIntegrable (c2.fderiv ℝ) c3, convolution_def, convolution_eq_swap]
  --> ⊢ ∫ (t : Conf N), ((ContinuousLinearMap.lsmul ℝ ℝ).flip (↑f t)) ((fderiv ℝ r (x - t)) v) = ∫ (t : Conf N), ((ContinuousLinearMap.lsmul ℝ ℝ) (r (x - t))) (g t)
  have r1 : Dec fun y => r (x - y) := .cs (by fun_prop) (c2.comp_homeomorph (Homeomorph.subLeft x))
  have r2 : Dec fun y => fderiv ℝ r (x - y) (-v) := .cs (by fun_prop) ((c2.fderiv_apply ℝ (-v)).comp_homeomorph (Homeomorph.subLeft x))
  have hr : HasD v (fun y => r (x - y)) fun y => fderiv ℝ r (x - y) (-v) :=
    ae_of_all _ fun y t => (c1.differentiable (by simp) _).hasFDerivAt.comp_hasDerivAt t ((line_deriv y v t).const_sub x)
  have := (a.mul hr).int (imul f.2.1.l2 r1.l2) ((imul d.l2 r1.l2).add (imul f.2.1.l2 r2.l2))
  --> this : ∫ (x_1 : Conf N), g x_1 * r (x - x_1) + ↑f x_1 * (fderiv ℝ r (x - x_1)) (-v) = 0
  rw [integral_add (imul d.l2 r1.l2) (imul f.2.1.l2 r2.l2)] at this
  --> this : (∫ (a : Conf N), g a * r (x - a)) + ∫ (a : Conf N), ↑f a * (fderiv ℝ r (x - a)) (-v) = 0
  simp [integral_neg, mul_comm] at this ⊢; /-> this : (∫ (a : Conf N), g a * r (x - a)) + -∫ (a : Conf N), ↑f a * (fderiv ℝ r (x - a)) v = 0  ⊢ ∫ (t : Conf N), ↑f t * (fderiv ℝ r (x - t)) v = ∫ (t : Conf N), g t * r (x - t) -/ linarith
lemma Ap.anti {F f} (h : Ap (N := N) F f) (σ : Equiv.Perm (Fin N)) (o : ∀ x : Conf N, f.1 (x ∘ σ) = -f.1 x) : Ap (fun n => (1 / 2 : ℝ) • F n + (-1 / 2 : ℝ) • pm σ (F n)) f := by
  have s n : ContDiff ℝ (⊤ : ℕ∞) (pm σ (F n)).1 := (h.1 n).1.comp (contDiff_pi.2 fun i => contDiff_apply ℝ Space (σ i))
  have K {F f} (h : Cv (N := N) F f) (c : ℝ) := h.mul (G := fun _ _ => c) (fun _ _ => le_rfl) fun _ => tendsto_const_nhds
  --> K : ∀ {F : ℕ → Conf N → ℝ} {f : Conf N → ℝ}, Cv F f → ∀ (c : ℝ), Cv (fun n x => c * F n x) fun x => c * f x
  refine ⟨fun n => ⟨((h.1 n).1.const_smul (1 / 2 : ℝ)).add ((s n).const_smul (-1 / 2 : ℝ)), ((h.1 n).2.mul_left (f := fun _ => 1 / 2)).add
    (((h.1 n).2.comp_homeomorph (Homeomorph.piCongrLeft (Y := fun _ => Space) σ).symm).mul_left (f := fun _ => -1 / 2))⟩,
    ((K h.2.1 (1 / 2)).add (K (h.2.1.perm σ) (-1 / 2))).congr (fun _ _ => rfl) (ae_of_all _ fun x => by rw [o]; ring), fun ⟨i, k⟩ => ?_⟩
  --> x✝ : Fin N × Fin 3;  i : Fin N;  k : Fin 3
  --> ⊢ Cv (fun n => Dv (eN (i, k)) ↑((fun n => (1 / 2) • F n + (-1 / 2) • (pm σ) (F n)) n)) (Dv (eN (i, k)) ↑f)
  obtain ⟨i, rfl⟩ := σ.surjective i
  --> ⊢ Cv (fun n => Dv (eN (σ i, k)) ↑((fun n => (1 / 2) • F n + (-1 / 2) • (pm σ) (F n)) n)) (Dv (eN (σ i, k)) ↑f)
  have P (f : HN N) (x : Conf N) : Dv (eN (i, k)) f.1 (x ∘ σ) = Dv (eN (σ i, k)) (pm σ f).1 x := by simp only [Dv, lineDeriv, pm_apply, line_perm]
  refine ((K (h.2.2 (σ i, k)) (1 / 2)).add (K ((h.2.2 (i, k)).perm σ) (-1 / 2))).congr (fun n x => ?_) (ae_of_all _ fun x => ?_)
  --> n : ℕ;  x : Conf N
  --> ⊢ 1 / 2 * Dv (eN (σ i, k)) (↑(F n)) x + -1 / 2 * Dv (eN (i, k)) (↑(F n)) (x ∘ ⇑σ) = Dv (eN (σ i, k)) (↑…) x
  · rw [P]
    --> ⊢ 1 / 2 * Dv (eN (σ i, k)) (↑(F n)) x + -1 / 2 * Dv (eN (σ i, k)) (↑((pm σ) (F n))) x = …
    exact (HasDerivAt.deriv (((((h.1 n).1.differentiable (by simp) x).lineDifferentiableAt (v := eN (σ i, k))).hasLineDerivAt.const_mul (1 / 2)).add
      ((((s n).differentiable (by simp) x).lineDifferentiableAt (v := eN (σ i, k))).hasLineDerivAt.const_mul (-1 / 2)))).symm
  --> x : Conf N
  --> ⊢ 1 / 2 * Dv (eN (σ i, k)) (↑f) x + -1 / 2 * Dv (eN (i, k)) (↑f) (x ∘ ⇑σ) = Dv (eN (σ i, k)) (↑f) x
  · rw [P]; simp only [Dv, lineDeriv, pm_apply, o, deriv.fun_neg]; /-> ⊢ 1 / 2 * deriv (fun t => ↑f (x + t • eN (σ i, k))) 0 + -1 / 2 * -deriv (fun t => ↑f (x + t • eN (σ i, k))) 0 = deriv (fun t => ↑f (x + t • eN (σ i, k))) 0 -/ ring
lemma Ap.energy {F f} (h : Ap (N := N) F f) (Z : ℝ) : Tendsto (fun n => NN (F n) (F n)) atTop (𝓝 (NN f f)) ∧ Tendsto (fun n => En Z (F n)) atTop (𝓝 (En Z f)) := by
  have m n := (F n).2.1.1
  --> m : ∀ (n : ℕ), Measurable ↑(F n)
  refine ⟨by simpa only [mul_one, (NN_int _ _).2] using h.2.1.int m (PB.const 1).sg measurable_const, tendsto_finset_sum _ fun i _ => .add ?_ (tendsto_finset_sum _ fun j _ => ?_)⟩
  --> i : Fin N;  x✝ : i ∈ univ  ⊢ Tendsto (fun n => ((hh Z i) (F n)) (F n)) atTop (𝓝 (((hh Z i) f) f))
  · simp only [hh_apply, KK_apply]
    --> ⊢ Tendsto (fun n => (∑ k, inner ℝ ((jD eN (i, k)) (F n)) ((jD eN (i, k)) (F n))) / 2 - Z * ((VV i) (F n)) (F n)) atTop (𝓝 ((∑ k, inner ℝ ((jD eN (i, k)) f) ((jD eN (i, k)) f)) / 2 - Z * ((VV i) f) f))
    refine .sub (.div_const (tendsto_finset_sum _ fun k _ => ?_) _) (.const_mul _ (by simpa only [(VV_int _ _ _).2] using h.2.1.int m (sgi i) (by fun_prop)))
    --> k : Fin 3;  x✝ : k ∈ univ
    --> ⊢ Tendsto (fun n => …) atTop (𝓝 (inner ℝ ((jD eN (i, k)) f) ((jD eN (i, k)) f)))
    simpa only [mul_one, (jD_int _ _ _).2] using (h.2.2 (i, k)).int (fun n => by rw [Dv_eq (h.1 n).1]; fun_prop) (PB.const 1).sg measurable_const
  --> i : Fin N;  x✝¹ : i ∈ univ;  j : Fin N;  x✝ : j ∈ Iio i
  --> ⊢ Tendsto (fun n => ((WW i j) (F n)) (F n)) atTop (𝓝 (((WW i j) f) f))
  · simpa only [(WW_int _ _ _ _).2] using h.2.1.int m (sgij i j) (by fun_prop)
end
lemma anti4 {f : Conf 4 → ℝ} (a : ∀ x : Conf 4, f (x ∘ Equiv.swap 0 1) = -f x) (b : ∀ x : Conf 4, f (x ∘ Equiv.swap 2 3) = -f x) : Anti 2 f := by
  intro i j h k
  --> i j : Fin 4;  h : i ≠ j;  k : ↑i < 2 ↔ ↑j < 2
  --> ⊢ ∀ (x : Fin 4 → Space), f (x ∘ ⇑(Equiv.swap i j)) = -f x
  rcases (show Equiv.swap i j = Equiv.swap 0 1 ∨ Equiv.swap i j = Equiv.swap 2 3 by revert i j; decide) with e | e <;> rwa [e]
theorem upper_of {Z E : ℝ} (f : HN 4) (a : Anti 2 f.1) (h : En Z f < E * NN f f) : ¬EnergyAtLeast 4 2 [(Z, !₂[0, 0, 0])] E := by
  intro c
  --> c : EnergyAtLeast 4 2 [(Z, !₂[0, 0, 0])] E  ⊢ False
  obtain ⟨F, k, an⟩ : ∃ F, Ap F f ∧ ∀ n, Anti 2 (F n).1 := by
    obtain ⟨F, k⟩ := Ap.exists f
    --> F : ℕ → ↥(HN 4);  k : Ap F f
    have s (x : Conf 4) (i j : Fin 4) : (x ∘ Equiv.swap i j) ∘ Equiv.swap i j = x := by funext k; /-> k : Fin 4  ⊢ ((x ∘ ⇑(Equiv.swap i j)) ∘ ⇑(Equiv.swap i j)) k = x k -/ simp
    have t (x : Conf 4) : (x ∘ Equiv.swap 0 1) ∘ Equiv.swap 2 3 = (x ∘ Equiv.swap 2 3) ∘ Equiv.swap 0 1 := by funext k; /-> k : Fin 4  ⊢ ((x ∘ ⇑(Equiv.swap 0 1)) ∘ ⇑(Equiv.swap 2 3)) k = ((x ∘ ⇑(Equiv.swap 2 3)) ∘ ⇑(Equiv.swap 0 1)) k -/ fin_cases k <;> rfl
    refine ⟨_, (k.anti _ (a 0 1 (by decide) (by decide))).anti _ (a 2 3 (by decide) (by decide)), fun n => anti4 (fun x => ?_) fun x => ?_⟩ <;>
      simp only [Submodule.coe_add, Submodule.coe_smul, Pi.add_apply, Pi.smul_apply, smul_eq_mul, pm_apply, t, s] <;> ring
  refine h.not_ge (le_of_tendsto_of_tendsto' ((k.energy Z).1.const_mul E) (k.energy Z).2 fun n => ?_)
  --> n : ℕ  ⊢ E * (NN (F n)) (F n) ≤ En Z (F n)
  rw [← En_int, ← (NN_int _ _).2]
  --> ⊢ E * ∫ (x : Conf 4), (fun x => ↑(F n) x * ↑(F n) x) x ≤ ∫ (x : Conf 4), ∑ i, ∑ k, Dv (eN (i, k)) (↑(F n)) x ^ 2 / 2 + potential [(Z, !₂[0, 0, 0])] x * ↑(F n) x ^ 2
  simpa only [Dv_eq (k.1 n).1, ← sq, kinetic, eN, e3] using c _ (k.1 n).1 (k.1 n).2 (an n)
end FS
end

/-! Spherical harmonics as coefficients of powers of a null vector, and their products. -/
noncomputable section
open MeasureTheory Filter Topology Finset
namespace FS
section
open Polynomial
def cz (m : ℤ) : ℂ[X] →ₗ[ℂ] ℂ := if 0 ≤ m then lcoeff ℂ m.toNat else 0
@[simp] lemma cz_nat (m : ℕ) (p) : cz m p = p.coeff m := by simp [cz]
lemma cz_neg {m : ℤ} (h : m < 0) (p) : cz m p = 0 := by simp [cz, h.not_ge]
lemma cz_C (m a p) : cz m (C a * p) = a * cz m p := by rw [C_mul', map_smul]; /-> ⊢ a • (cz m) p = a * (cz m) p -/ rfl
lemma cz_X (m p) : cz m (X * p) = cz (m - 1) p := by
  rcases lt_or_ge m 0 with h | h
  --> h : m < 0
  · rw [cz_neg h, cz_neg (by omega)]
  --> h : 0 ≤ m
  lift m to ℕ using h; rw [cz_nat]; /-> m : ℕ  ⊢ (X * p).coeff m = (cz (↑m - 1)) p -/ cases m <;> simp [cz_neg]
lemma cz_th (m : ℤ) (p) : cz m (X * derivative p) = m * cz m p := by
  rcases lt_or_ge m 0 with h | h
  --> h : m < 0
  · simp [cz_neg h]
  --> h : 0 ≤ m
  lift m to ℕ using h; rw [cz_nat, cz_nat]; cases m <;> simp [coeff_derivative]; /-> n✝ : ℕ  ⊢ p.coeff (n✝ + 1) * (↑n✝ + 1) = (↑n✝ + 1) * p.coeff (n✝ + 1) -/ ring
lemma cz_mul (M : ℤ) (p : ℂ[X]) {q : ℂ[X]} {n : ℕ} (h : q.natDegree < n) : cz M (p * q) = ∑ m ∈ range n, cz (M - m) p * cz m q := by
  have (m : ℕ) : ∀ M, cz M (X ^ m * p) = cz (M - m) p := by
    induction m with
    --> ⊢ ∀ (M : ℤ), (cz M) (X ^ 0 * p) = (cz (M - ↑0)) p
    | zero => simp
    --> ih : ∀ (M : ℤ), (cz M) (X ^ m * p) = (cz (M - ↑m)) p
    --> ⊢ ∀ (M : ℤ), (cz M) (X ^ (m + 1) * p) = (cz (M - ↑(m + 1))) p
    | succ m ih => intro M; rw [pow_succ', mul_assoc, cz_X, ih]; congr 2; push_cast; /-> ⊢ M - 1 - ↑m = M - (↑m + 1) -/ ring
  conv_lhs => rw [q.as_sum_range_C_mul_X_pow' h, mul_sum, map_sum]
  --> ⊢ ∑ x ∈ range n, (cz M) (p * (C (q.coeff x) * X ^ x)) = ∑ m ∈ range n, (cz (M - ↑m)) p * (cz ↑m) q
  exact sum_congr rfl fun m _ => by rw [mul_comm p, mul_assoc, cz_C, this, cz_nat, mul_comm]
def qp (a b c : ℂ) : ℂ[X] := C a + C b * X + C c * X ^ 2
lemma qp_deg (a b c l) : (qp a b c ^ l).natDegree < 2 * l + 1 := by
  have : (qp a b c).natDegree ≤ 2 := by unfold qp; /-> ⊢ (C a + C b * X + C c * X ^ 2).natDegree ≤ 2 -/ compute_degree
  have := natDegree_pow_le_of_le l this; /-> this : (qp a b c ^ l).natDegree ≤ l * 2 -/ omega
def Yg (a b c : ℂ) (l : ℕ) (m : ℤ) : ℂ := cz m (qp a b c ^ l)
variable (a b c : ℂ)
lemma Yg_out {l : ℕ} {m : ℤ} (h : m < 0 ∨ 2 * l < m) : Yg a b c l m = 0 := by
  rcases h with h | h; /-> h : m < 0 -/ exact cz_neg h _
  --> h : 2 * ↑l < m
  lift m to ℕ using (by omega); rw [Yg, cz_nat]; /-> m : ℕ;  h : 2 * ↑l < ↑m  ⊢ (qp a b c ^ l).coeff m = 0 -/ exact coeff_eq_zero_of_natDegree_lt (by have := qp_deg a b c l; /-> this : (qp a b c ^ l).natDegree < 2 * l + 1  ⊢ (qp a b c ^ l).natDegree < m -/ omega)
lemma Yg_zero (m) : Yg a b c 0 m = if m = 0 then 1 else 0 := by
  split_ifs with h; simp [h, Yg, cz]; /-> h : ¬m = 0  ⊢ Yg a b c 0 m = 0 -/ exact Yg_out _ _ _ (by omega)
lemma Yg_succ (l m) : Yg a b c (l + 1) m = a * Yg a b c l m + b * Yg a b c l (m - 1) + c * Yg a b c l (m - 1 - 1) := by
  simp only [Yg, ← cz_X, ← cz_C, ← map_add]; congr 1; rw [pow_succ]; nth_rw 2 [qp]; /-> ⊢ qp a b c ^ l * (C a + C b * X + C c * X ^ 2) = C a * qp a b c ^ l + C b * (X * qp a b c ^ l) + C c * (X * (X * qp a b c ^ l)) -/ ring
lemma Yg_der (l : ℕ) (m : ℤ) : m * Yg a b c (l + 1) m = (l + 1) * (b * Yg a b c l (m - 1) + 2 * (c * Yg a b c l (m - 1 - 1))) := by
  rw [Yg, ← cz_th]; simp only [Yg, ← cz_X, ← cz_C, ← map_add (cz m)]; congr 1; rw [derivative_pow_succ]; nth_rw 2 [qp]; simp [C_ofNat]; /-> ⊢ X * ((↑l + 1) * qp a b c ^ l * (C b + C c * ((1 + 1) * X))) = (↑l + 1) * (C b * (X * qp a b c ^ l) + 2 * (C c * (X * (X * qp a b c ^ l)))) -/ ring
lemma Yg_one (l : ℕ) (n : ℤ) :
    2 * (2 * l + 3) * (l + 2) * (a * Yg a b c (l + 1) n) = (2 * l + 4 - n) * (2 * l + 3 - n) * Yg a b c (l + 1 + 1) n - (l + 1) * (l + 2) * (b ^ 2 - 4 * a * c) * Yg a b c l (n - 1 - 1) ∧
    2 * (2 * l + 3) * (l + 2) * (b * Yg a b c (l + 1) (n - 1)) = 2 * n * (2 * l + 4 - n) * Yg a b c (l + 1 + 1) n + 2 * (l + 1) * (l + 2) * (b ^ 2 - 4 * a * c) * Yg a b c l (n - 1 - 1) ∧
    2 * (2 * l + 3) * (l + 2) * (c * Yg a b c (l + 1) (n - 1 - 1)) = n * (n - 1) * Yg a b c (l + 1 + 1) n - (l + 1) * (l + 2) * (b ^ 2 - 4 * a * c) * Yg a b c l (n - 1 - 1) := by
  have d0 := Yg_der a b c (l + 1) n; have d1 := Yg_der a b c l (n - 1); have d2 := Yg_der a b c l (n - 1 - 1)
  --> d0 : ↑n * Yg a b c (l + 1 + 1) n = (↑(l + 1) + 1) * (b * Yg a b c (l + 1) (n - 1) + 2 * (c * Yg a b c (l + 1) (n - 1 - 1)))
  --> d1 : ↑(n - 1) * Yg a b c (l + 1) (n - 1) = (↑l + 1) * (b * Yg a b c l (n - 1 - 1) + 2 * (c * Yg a b c l (n - 1 - 1 - 1)))
  --> d2 : ↑(n - 1 - 1) * Yg a b c (l + 1) (n - 1 - 1) = (↑l + 1) * (b * Yg a b c l (n - 1 - 1 - 1) + 2 * (c * Yg a b c l (n - 1 - 1 - 1 - 1)))
  push_cast at d0 d1 d2
  --> d0 : ↑n * Yg a b c (l + 1 + 1) n = (↑l + 1 + 1) * …;  d1 : (↑n - 1) * Yg a b c (l + 1) (n - 1) = …
  --> d2 : (↑n - 1 - 1) * Yg a b c (l + 1) (n - 1 - 1) = …
  have h : 2 * (2 * l + 3) * (l + 2) * (c * Yg a b c (l + 1) (n - 1 - 1)) = n * (n - 1) * Yg a b c (l + 1 + 1) n - (l + 1) * (l + 2) * (b ^ 2 - 4 * a * c) * Yg a b c l (n - 1 - 1) := by
    linear_combination -(n - 1 : ℂ) * d0 - (l + 2) * b * d1 - (l + 2) * 2 * c * d2 + 4 * c * (l + 1) * (l + 2) * Yg_succ a b c l (n - 1 - 1)
  exact ⟨by linear_combination h + 2 * (2 * l + 3 : ℂ) * (d0 - (l + 2 : ℂ) * Yg_succ a b c (l + 1) n), by linear_combination -2 * h - 2 * (2 * l + 3 : ℂ) * d0, h⟩
lemma Yg_smul (s : ℂ) (l m) : Yg (s * a) (s * b) (s * c) l m = s ^ l * Yg a b c l m := by
  induction l generalizing m with
  --> ⊢ Yg (s * a) (s * b) (s * c) 0 m = s ^ 0 * Yg a b c 0 m
  | zero => simp [Yg_zero]
  --> ih : ∀ (m : ℤ), Yg (s * a) (s * b) (s * c) l m = s ^ l * Yg a b c l m
  --> ⊢ Yg (s * a) (s * b) (s * c) (l + 1) m = s ^ (l + 1) * Yg a b c (l + 1) m
  | succ l ih => simp only [Yg_succ, ih]; /-> ⊢ s * a * (s ^ l * Yg a b c l m) + s * b * (s ^ l * Yg a b c l (m - 1)) + s * c * (s ^ l * Yg a b c l (m - 1 - 1)) = s ^ (l + 1) * (a * Yg a b c l m + b * Yg a b c l (m - 1) + c * Yg a b c l (m - 1 - 1)) -/ ring
lemma Yg_eval (t : ℂ) (l : ℕ) : (a + b * t + c * t ^ 2) ^ l = ∑ m ∈ range (2 * l + 1), Yg a b c l m * t ^ m := by
  simpa [Yg, qp] using eval_eq_sum_range' (qp_deg a b c l) t
end
def Leg : ℕ → ℝ → ℝ
  | 0, _ => 1
  | 1, x => x
  | k + 2, x => ((2 * k + 3) * x * Leg (k + 1) x - (k + 1) * Leg k x) / (k + 2)
lemma Leg_rec (k : ℕ) (x) : (k + 1) * Leg (k + 1) x = (2 * k + 1) * x * Leg k x - k * Leg (k - 1) x := by
  cases k; simp [Leg]; rw [Leg]; simp; field_simp; /-> ⊢ (↑n✝ + 1 + 1) * ((↑n✝ * 2 + 3) * x * Leg (n✝ + 1) x - (↑n✝ + 1) * Leg n✝ x) = (↑n✝ + 2) * (x * Leg (n✝ + 1) x * ((↑n✝ + 1) * 2 + 1) - (↑n✝ + 1) * Leg n✝ x) -/ ring
@[fun_prop] lemma Leg_cont (k) : Continuous (Leg k) := by
  induction k using Nat.twoStepInduction with
  | zero => exact continuous_const
  | one => exact continuous_id
  | more k a b => show Continuous fun x => Leg (k + 2) x; simp only [Leg]; fun_prop
lemma Yg_mid {a c s : ℂ} {x : ℝ} (h : (s * x) ^ 2 - 4 * a * c = s ^ 2) (k : ℕ) : Yg a (s * x) c k k = s ^ k * Leg k x := by
  induction k using Nat.twoStepInduction with
  --> ⊢ Yg a (s * ↑x) c 0 ↑0 = s ^ 0 * ↑(Leg 0 x)
  | zero => simp [Yg_zero, Leg]
  --> ⊢ Yg a (s * ↑x) c 1 ↑1 = s ^ 1 * ↑(Leg 1 x)
  | one => simp [Yg_succ, Yg_zero, Leg]
  | more k p q =>
    --> p : Yg a (s * ↑x) c k ↑k = s ^ k * ↑(Leg k x)
    --> q : Yg a (s * ↑x) c (k + 1) ↑(k + 1) = s ^ (k + 1) * ↑(Leg (k + 1) x)
    --> ⊢ Yg a (s * ↑x) c (k + 2) ↑(k + 2) = s ^ (k + 2) * ↑(Leg (k + 2) x)
    have := (Yg_one a (s * x) c k (k + 1 + 1)).2.1
    --> this : 2 * (2 * ↑k + 3) * (↑k + 2) * (s * ↑x * Yg a (s * ↑x) c (k + 1) (↑k + 1 + 1 - 1)) = 2 * ↑(↑k + 1 + 1) * (2 * ↑k + 4 - ↑(↑k + 1 + 1)) * Yg a (s * ↑x) c (k + 1 + 1) (↑k + 1 + 1) + 2 * (↑k + 1) * (↑k + 2) * ((s * ↑x) ^ 2 - 4 * a * c) * Yg a (s * ↑x) c k (↑k + 1 + 1 - 1 - 1)
    have n : (k + 2 : ℂ) ≠ 0 := by norm_cast
    push_cast at q; simp only [add_sub_cancel_right, p, q, h] at this
    --> q : Yg a (s * ↑x) c (k + 1) (↑k + 1) = s ^ (k + 1) * ↑(Leg (k + 1) x)
    --> this : 2 * (2 * ↑k + 3) * (↑k + 2) * (s * ↑x * (s ^ (k + 1) * ↑(Leg (k + 1) x))) = … + 2 * (↑k + 1) * (↑k + 2) * s ^ 2 * (s ^ k * ↑(Leg k x))
    rw [Leg]; push_cast at this ⊢; apply mul_left_cancel₀ (mul_ne_zero n n); rw [show (k + 2 : ℤ) = k + 1 + 1 by ring]
    --> this : … = 2 * (↑k + 1 + 1) * (2 * ↑k + 4 - (↑k + 1 + 1)) * … + …
    --> ⊢ (↑k + 2) * (↑k + 2) * Yg a (s * ↑x) c (k + 2) (↑k + 1 + 1) = (↑k + 2) * (↑k + 2) * (s ^ (k + 2) * (((2 * ↑k + 3) * ↑x * ↑(Leg (k + 1) x) - (↑k + 1) * ↑(Leg k x)) / (↑k + 2)))
    linear_combination (norm := (field_simp; ring)) -this / 2

open Classical in
def un (x : Space) : Space := if x = 0 then e3 2 else ‖x‖⁻¹ • x
@[simp] lemma un_norm (x) : ‖un x‖ = 1 := by unfold un; /-> ⊢ ‖if x = 0 then e3 2 else ‖x‖⁻¹ • x‖ = 1 -/ split_ifs with h <;> simp [norm_smul, h]
lemma un_smul (x) : ‖x‖ • un x = x := by unfold un; /-> ⊢ (‖x‖ • if x = 0 then e3 2 else ‖x‖⁻¹ • x) = x -/ split_ifs with h <;> simp [h]
lemma un_pos {r : ℝ} (h : 0 < r) {x : Space} (k : ‖x‖ = 1) : un (r • x) = x := by
  have := un_smul (r • x); rw [norm_smul, k, mul_one, Real.norm_of_nonneg h.le] at this; /-> this : r • un (r • x) = r • x -/ exact smul_right_injective _ h.ne' this
@[fun_prop] lemma un_meas : Measurable un := Measurable.ite (measurableSet_singleton 0) measurable_const (by fun_prop)
def ys (l : ℕ) (m : ℤ) (x : Space) : ℂ := Yg (x 0 + Complex.I * x 1) (2 * x 2) (Complex.I * x 1 - x 0) l m
def yh (l : ℕ) (m : ℤ) (x : Space) : ℂ := ys l m (un x)
lemma ys_eq (l m x) : ys l m x = ‖x‖ ^ l * yh l m x := by
  conv_lhs => rw [← un_smul x]
  --> ⊢ ys l m (‖x‖ • un x) = ↑‖x‖ ^ l * yh l m x
  rw [yh, ys, ys, ← Yg_smul]; /-> ⊢ Yg (↑((‖x‖ • un x).ofLp 0) + Complex.I * ↑((‖x‖ • un x).ofLp 1)) (2 * ↑((‖x‖ • un x).ofLp 2)) (Complex.I * ↑((‖x‖ • un x).ofLp 1) - ↑((‖x‖ • un x).ofLp 0)) l m = Yg (↑‖x‖ * (↑((un x).ofLp 0) + Complex.I * ↑((un x).ofLp 1))) (↑‖x‖ * (2 * ↑((un x).ofLp 2))) (↑‖x‖ * (Complex.I * ↑((un x).ofLp 1) - ↑((un x).ofLp 0))) l m -/ congr 1 <;> simp <;> ring
lemma yh_out {l : ℕ} {m : ℤ} (h : m < 0 ∨ 2 * l < m) (x) : yh l m x = 0 := Yg_out _ _ _ h
lemma yh_zero (m x) : yh 0 m x = if m = 0 then 1 else 0 := Yg_zero _ _ _ _
lemma ys_cont (l m) : Continuous (ys l m) := by
  unfold ys
  --> ⊢ Continuous fun x => Yg (↑(x.ofLp 0) + Complex.I * ↑(x.ofLp 1)) (2 * ↑(x.ofLp 2)) (Complex.I * ↑(x.ofLp 1) - ↑(x.ofLp 0)) l m
  induction l generalizing m with
  --> ⊢ Continuous fun x => Yg … (2 * ↑(x.ofLp 2)) … 0 m
  | zero => simp only [Yg_zero]; /-> ⊢ Continuous fun x => if m = 0 then 1 else 0 -/ fun_prop
  --> ih : ∀ (m : ℤ), Continuous fun x => Yg (↑(x.ofLp 0) + Complex.I * ↑(x.ofLp 1)) (2 * ↑(x.ofLp 2)) (Complex.I * ↑(x.ofLp 1) - ↑(x.ofLp 0)) l m
  --> ⊢ Continuous fun x => Yg … (2 * ↑(x.ofLp 2)) … (l + 1) m
  | succ l ih => simp only [Yg_succ]; /-> ⊢ Continuous fun x => … * Yg (↑(x.ofLp 0) + Complex.I * ↑(x.ofLp 1)) (2 * ↑(x.ofLp 2)) … l m + 2 * ↑(x.ofLp 2) * Yg (↑(x.ofLp 0) + Complex.I * ↑(x.ofLp 1)) (2 * ↑(x.ofLp 2)) (Complex.I * ↑(x.ofLp 1) - ↑(x.ofLp 0)) l (m - 1) + (Complex.I * ↑(x.ofLp 1) - ↑(x.ofLp 0)) * Yg (↑(x.ofLp 0) + Complex.I * ↑(x.ofLp 1)) (2 * ↑(x.ofLp 2)) (Complex.I * ↑(x.ofLp 1) - ↑(x.ofLp 0)) l (m - 1 - 1) -/ fun_prop
def Bdd {α} [MeasurableSpace α] (g : α → ℂ) : Prop := Measurable g ∧ ∃ C, ∀ x, ‖g x‖ ≤ C
lemma yh_bdd (l m) : Bdd (yh l m) := ⟨(ys_cont l m).measurable.comp un_meas,
  let ⟨C, h⟩ := (isCompact_sphere (0 : Space) 1).exists_bound_of_continuousOn (ys_cont l m).continuousOn; ⟨C, fun x => h _ (by simp)⟩⟩
lemma yh_conj (l : ℕ) (m : ℤ) (x) : (starRingEnd ℂ) (yh l m x) = (-1) ^ l * (-1) ^ m * yh l (2 * l - m) x := by
  unfold yh ys
  --> ⊢ (starRingEnd ℂ) (Yg (↑((un x).ofLp 0) + Complex.I * ↑((un x).ofLp 1)) (2 * ↑((un x).ofLp 2)) (Complex.I * ↑((un x).ofLp 1) - ↑((un x).ofLp 0)) l m) = (-1) ^ l * (-1) ^ m * Yg (↑((un x).ofLp 0) + Complex.I * ↑((un x).ofLp 1)) (2 * ↑((un x).ofLp 2)) (Complex.I * ↑((un x).ofLp 1) - ↑((un x).ofLp 0)) l (2 * ↑l - m)
  induction l generalizing m with
  --> ⊢ (starRingEnd ℂ) (Yg … (2 * ↑((un x).ofLp 2)) … 0 m) = (-1) ^ 0 * (-1) ^ m * Yg … (2 * ↑((un x).ofLp 2)) … 0 (2 * ↑0 - m)
  | zero => by_cases h : m = 0 <;> simp [Yg_zero, h]
  | succ l ih =>
    --> ih : ∀ (m : ℤ), (starRingEnd ℂ) (Yg (↑((un x).ofLp 0) + Complex.I * ↑((un x).ofLp 1)) (2 * ↑((un x).ofLp 2)) (Complex.I * ↑((un x).ofLp 1) - ↑((un x).ofLp 0)) l m) = (-1) ^ l * (-1) ^ m * Yg (↑((un x).ofLp 0) + Complex.I * ↑((un x).ofLp 1)) (2 * ↑((un x).ofLp 2)) (Complex.I * ↑((un x).ofLp 1) - ↑((un x).ofLp 0)) l (2 * ↑l - m)
    --> ⊢ (starRingEnd ℂ) (Yg … (2 * ↑((un x).ofLp 2)) … (l + 1) m) = (-1) ^ (l + 1) * (-1) ^ m * Yg … (2 * ↑((un x).ofLp 2)) … (l + 1) (2 * ↑(l + 1) - m)
    simp only [Yg_succ, map_add, map_mul, ih]
    rw [show 2 * ((l + 1 : ℕ) : ℤ) - m - 1 - 1 = 2 * l - m by omega, show 2 * ((l + 1 : ℕ) : ℤ) - m - 1 = 2 * l - (m - 1) by omega, show 2 * ((l + 1 : ℕ) : ℤ) - m = 2 * l - (m - 1 - 1) by omega]
    simp [zpow_sub₀, map_ofNat]; ring
open Numerics
lemma yh_one {K : ℕ} (h : 0 < K) (n : ℤ) (x) {i : ℕ} (hi : i < 3) : yh 1 i x * yh K (n - i) x = cA i K n * yh (K + 1) n x + cB i K * yh (K - 1) (n - 2) x := by
  obtain ⟨l, rfl⟩ := Nat.exists_eq_succ_of_ne_zero h.ne'
  --> l : ℕ;  h : 0 < l.succ
  --> ⊢ yh 1 (↑i) x * yh l.succ (n - ↑i) x = ↑(cA i ↑l.succ ↑n) * yh (l.succ + 1) n x + ↑(cB i ↑l.succ) * yh (l.succ - 1) (n - 2) x
  have u : (un x 0 : ℂ) ^ 2 + un x 1 ^ 2 + un x 2 ^ 2 = 1 := by norm_cast; /-> ⊢ (un x).ofLp 0 ^ 2 + (un x).ofLp 1 ^ 2 + (un x).ofLp 2 ^ 2 = 1 -/ simp [← nsq]
  have := Yg_one (un x 0 + Complex.I * un x 1) (2 * un x 2) (Complex.I * un x 1 - un x 0) l n
  rw [show (2 * un x 2 : ℂ) ^ 2 - 4 * (un x 0 + Complex.I * un x 1) * (Complex.I * un x 1 - un x 0) = 4 by linear_combination 4 * u - 4 * (un x 1 : ℂ) ^ 2 * Complex.I_sq, show n - 1 - 1 = n - 2 by ring] at this
  have n1 : (l + 1 + 1 : ℂ) ≠ 0 := by norm_cast
  have n2 : (2 * (l + 1) + 1 : ℂ) ≠ 0 := by norm_cast
  unfold yh ys; rw [Yg_succ _ _ _ 0]
  generalize un x 0 + Complex.I * un x 1 = a, (2 * un x 2 : ℂ) = b, Complex.I * un x 1 - un x 0 = c at *
  --> a b c : ℂ
  --> ⊢ (a * Yg a b c 0 ↑i + b * Yg a b c 0 (↑i - 1) + c * Yg a b c 0 (↑i - 1 - 1)) * Yg a b c l.succ (n - ↑i) = ↑(cA i ↑l.succ ↑n) * Yg a b c (l.succ + 1) n + ↑(cB i ↑l.succ) * Yg a b c (l.succ - 1) (n - 2)
  interval_cases i <;> simp [Yg_zero, cA, cB] <;> field_simp
  --> hi : 0 < 3
  --> ⊢ a * Yg a b c (l + 1) n * 2 * (↑l + 1 + 1) * (2 * (↑l + 1) + 1) = (2 * (↑l + 1 + 1) - ↑n) * (2 * (↑l + 1) + 1 - ↑n) * Yg a b c (l + 1 + 1) n + -(2 ^ 2 * (↑l + 1) * (↑l + 1 + 1) * Yg a b c l (n - 2))
  exacts [by linear_combination this.1, by linear_combination this.2.1 / 2, by linear_combination this.2.2]
lemma yh_succ (l m x) : yh (l + 1) m x = ∑ i ∈ range 3, yh 1 i x * yh l (m - i) x := by
  simp [yh, ys, sum_range_succ, Yg_succ, Yg_zero, show m - 1 - 1 = m - 2 by ring]
lemma yh_mul0 {l j : ℕ} (h : l ≤ j) (m n : ℕ) (x) : yh l m x * yh j n x = ∑ k ∈ range (l + 1), ga0 l m j n k * yh (l + j - 2 * k) (m + n - 2 * k) x := by
  induction l generalizing m with
  --> h : 0 ≤ j
  --> ⊢ yh 0 (↑m) x * yh j (↑n) x = ∑ k ∈ range (0 + 1), ↑(ga0 0 m j n k) * yh (0 + j - 2 * k) (↑m + ↑n - 2 * ↑k) x
  | zero => unfold ga0; /-> ⊢ yh 0 (↑m) x * yh j (↑n) x = ∑ x_1 ∈ range (0 + 1), ↑(if 0 = 0 then if m = 0 then 1 else 0 else if j < 0 ∨ 0 < x_1 then 0 else ∑ i ∈ range 3, if i ≤ m then (if x_1 < 0 then ga0 (0 - 1) (m - i) j n x_1 * cA i (↑(0 - 1 + j - 2 * x_1)) (↑(m + n) - ↑(2 * x_1)) else 0) + if x_1 = 0 then 0 else ga0 (0 - 1) (m - i) j n (x_1 - 1) * cB i ↑(0 - 1 + j - 2 * (x_1 - 1)) else 0) * yh (0 + j - 2 * x_1) (↑m + ↑n - 2 * ↑x_1) x -/ by_cases h : m = 0 <;> simp [yh_zero, h]
  | succ l ih =>
    --> ih : l ≤ j → ∀ (m : ℕ), yh l (↑m) x * yh j (↑n) x = ∑ k ∈ range (l + 1), ↑(ga0 l m j n k) * yh (l + j - 2 * k) (↑m + ↑n - 2 * ↑k) x
    --> h : l + 1 ≤ j
    --> ⊢ yh (l + 1) (↑m) x * yh j (↑n) x = ∑ k ∈ range (l + 1 + 1), ↑(ga0 (l + 1) m j n k) * yh (l + 1 + j - 2 * k) (↑m + ↑n - 2 * ↑k) x
    rw [sum_congr rfl fun k hk => by rw [ga0, if_neg (by omega), if_neg (by have := mem_range.1 hk; omega), Complex.ofReal_sum, sum_mul], sum_comm, yh_succ, sum_mul]
    --> ⊢ ∑ i ∈ range 3, yh 1 (↑i) x * yh l (↑m - ↑i) x * yh j (↑n) x = ∑ y ∈ range 3, ∑ x_1 ∈ range (l + 1 + 1), ↑(if y ≤ m then (if x_1 < l + 1 then ga0 (l + 1 - 1) (m - y) j n x_1 * cA y (↑(l + 1 - 1 + j - 2 * x_1)) (↑(m + n) - ↑(2 * x_1)) else 0) + if x_1 = 0 then 0 else ga0 (l + 1 - 1) (m - y) j n (x_1 - 1) * cB y ↑(l + 1 - 1 + j - 2 * (x_1 - 1)) else 0) * yh (l + 1 + j - 2 * x_1) (↑m + ↑n - 2 * ↑x_1) x
    refine sum_congr rfl fun i hi => ?_
    --> i : ℕ;  hi : i ∈ range 3
    --> ⊢ … = ∑ x_1 ∈ range (l + 1 + 1), ↑(if i ≤ m then (if x_1 < l + 1 then ga0 (l + 1 - 1) (m - i) j n x_1 * cA i (↑(l + 1 - 1 + j - 2 * x_1)) (↑(m + n) - ↑(2 * x_1)) else 0) + if x_1 = 0 then 0 else ga0 (l + 1 - 1) (m - i) j n (x_1 - 1) * cB i ↑(l + 1 - 1 + j - 2 * (x_1 - 1)) else 0) * …
    by_cases e : i ≤ m; swap; /-> e : ¬i ≤ m -/ simp [e, yh_out (l := l) (m := m - i) (by omega)]
    --> e : i ≤ m
    simp only [if_pos e, Complex.ofReal_add, add_mul, sum_add_distrib, Nat.add_sub_cancel]
    --> ⊢ … = ∑ x_1 ∈ range (l + 1 + 1), ↑(if x_1 < l + 1 then ga0 l (m - i) j n x_1 * cA i (↑(l + j - 2 * x_1)) (↑(m + n) - ↑(2 * x_1)) else 0) * … + ∑ x_1 ∈ range (l + 1 + 1), ↑(if x_1 = 0 then 0 else ga0 l (m - i) j n (x_1 - 1) * cB i ↑(l + j - 2 * (x_1 - 1))) * yh (l + 1 + j - 2 * x_1) (↑m + ↑n - 2 * ↑x_1) x
    rw [sum_range_succ, sum_range_succ' _ (l + 1), mul_assoc, ← Nat.cast_sub e, ih (by omega), mul_sum]
    simp only [lt_irrefl, if_false, if_true, Complex.ofReal_zero, zero_mul, add_zero, ← sum_add_distrib]
    --> ⊢ ∑ i_1 ∈ range (l + 1), yh 1 (↑i) x * (↑(ga0 l (m - i) j n i_1) * yh (l + j - 2 * i_1) (↑(m - i) + ↑n - 2 * ↑i_1) x) = ∑ x_1 ∈ range (l + 1), (… + ↑(if x_1 + 1 = 0 then 0 else ga0 l (m - i) j n (x_1 + 1 - 1) * cB i ↑(l + j - 2 * (x_1 + 1 - 1))) * yh (l + 1 + j - 2 * (x_1 + 1)) (↑m + ↑n - 2 * ↑(x_1 + 1)) x)
    refine sum_congr rfl fun k hk => ?_
    --> k : ℕ;  hk : k ∈ range (l + 1)
    --> ⊢ yh 1 (↑i) x * (↑(ga0 l (m - i) j n k) * yh (l + j - 2 * k) (↑(m - i) + ↑n - 2 * ↑k) x) = ↑(if k < l + 1 then ga0 l (m - i) j n k * cA i (↑(l + j - 2 * k)) (↑(m + n) - ↑(2 * k)) else 0) * yh (l + 1 + j - 2 * k) (↑m + ↑n - 2 * ↑k) x + ↑(if k + 1 = 0 then 0 else ga0 l (m - i) j n (k + 1 - 1) * cB i ↑(l + j - 2 * (k + 1 - 1))) * yh (l + 1 + j - 2 * (k + 1)) (↑m + ↑n - 2 * ↑(k + 1)) x
    rw [mem_range] at hk hi
    --> hi : i < 3;  hk : k < l + 1
    have := yh_one (K := l + j - 2 * k) (by omega) (m + n - 2 * k) x hi
    --> this : yh 1 (↑i) x * yh (l + j - 2 * k) (↑m + ↑n - 2 * ↑k - ↑i) x = ↑(cA i ↑(l + j - 2 * k) ↑(↑m + ↑n - 2 * ↑k)) * yh (l + j - 2 * k + 1) (↑m + ↑n - 2 * ↑k) x + ↑(cB i ↑(l + j - 2 * k)) * yh (l + j - 2 * k - 1) (↑m + ↑n - 2 * ↑k - 2) x
    rw [if_pos hk, if_neg (by omega), show ((m - i : ℕ) : ℤ) + n - 2 * k = m + n - 2 * k - i by omega, mul_left_comm, this, Nat.add_sub_cancel,
      show l + 1 + j - 2 * k = l + j - 2 * k + 1 by omega, show l + 1 + j - 2 * (k + 1) = l + j - 2 * k - 1 by omega, show (m : ℤ) + n - 2 * (k + 1 : ℕ) = m + n - 2 * k - 2 by omega]
    --> ⊢ ↑(ga0 l (m - i) j n k) * (↑(cA i ↑(l + j - 2 * k) ↑(↑m + ↑n - 2 * ↑k)) * yh (l + j - 2 * k + 1) (↑m + ↑n - 2 * ↑k) x + ↑(cB i ↑(l + j - 2 * k)) * yh (l + j - 2 * k - 1) (↑m + ↑n - 2 * ↑k - 2) x) = ↑(ga0 l (m - i) j n k * …) * yh (l + j - 2 * k + 1) (↑m + ↑n - 2 * ↑k) x + ↑(ga0 l (m - i) j n k * cB i ↑(l + j - 2 * k)) * yh (l + j - 2 * k - 1) (↑m + ↑n - 2 * ↑k - 2) x
    push_cast; /-> ⊢ ↑(ga0 l (m - i) j n k) * (↑(cA i (↑(l + j - 2 * k)) (↑m + ↑n - 2 * ↑k)) * … + …) = ↑(ga0 l (m - i) j n k) * ↑(cA i (↑(l + j - 2 * k)) (↑m + ↑n - 2 * ↑k)) * … + ↑(ga0 l (m - i) j n k) * ↑(cB i ↑(l + j - 2 * k)) * … -/ ring
lemma yh_mul (l j m n : ℕ) (x) : yh l m x * yh j n x = ∑ k ∈ range (min l j + 1), ga l m j n k * yh (l + j - 2 * k) (m + n - 2 * k) x := by
  unfold ga; split_ifs with a b
  --> a : 2 * l < m ∨ 2 * j < n
  --> ⊢ yh l (↑m) x * yh j (↑n) x = ∑ x_1 ∈ range (min l j + 1), ↑0 * yh (l + j - 2 * x_1) (↑m + ↑n - 2 * ↑x_1) x
  · rcases a with a | a; simp [yh_out (l := l) (m := m) (by omega)]; /-> a : 2 * j < n -/ simp [yh_out (l := j) (m := n) (by omega)]
  --> a : ¬(2 * l < m ∨ 2 * j < n);  b : l ≤ j
  --> ⊢ yh l (↑m) x * yh j (↑n) x = ∑ x_1 ∈ range (min l j + 1), ↑(ga0 l m j n x_1) * yh (l + j - 2 * x_1) (↑m + ↑n - 2 * ↑x_1) x
  · rw [min_eq_left b, yh_mul0 b]
  --> a : ¬(2 * l < m ∨ 2 * j < n);  b : ¬l ≤ j
  --> ⊢ yh l (↑m) x * yh j (↑n) x = ∑ x_1 ∈ range (min l j + 1), ↑(ga0 j n l m x_1) * yh (l + j - 2 * x_1) (↑m + ↑n - 2 * ↑x_1) x
  · rw [min_eq_right (by omega), mul_comm, yh_mul0 (by omega), add_comm j l, add_comm (n : ℤ)]
lemma ga0_nn {l j : ℕ} (h : l ≤ j) (m n) : ga0 l m j n l = nn l m j := by
  induction l generalizing m with
  --> h : 0 ≤ j  ⊢ ga0 0 m j n 0 = nn 0 m j
  | zero => unfold ga0 nn; simp
  --> ih : l ≤ j → ∀ (m : ℕ), ga0 l m j n l = nn l m j;  h : l + 1 ≤ j
  --> ⊢ ga0 (l + 1) m j n (l + 1) = nn (l + 1) m j
  | succ l ih => rw [ga0, nn]; simp [h.not_gt, ih (by omega)]

/-- The angular factor of a pair function. -/
def UU (e l j : ℕ) (M : ℤ) (x y : Space) : ℂ := ∑ m ∈ range (2 * j + 1), uc e l j (M - m) m * (yh l (M - m) x * yh j m y)
def VT (e l j M n la ma k : ℕ) (x : Space) : ℂ := ∑ w ∈ range (min l (j + la - 2 * k) + 1),
  TT e l j M n la ma k w * yh (l + (j + la - 2 * k) - 2 * w) ((M + ma : ℕ) - (n + 2 * k + 2 * w : ℕ)) x
lemma VT_eq (e l j M n la ma k : ℕ) (x) : VT e l j M n la ma k x =
    ∑ m ∈ range (2 * j + 1), uc e l j ((M - n : ℤ) - m) m * ga j m la ma k * (yh l (M - n - m) x * yh (j + la - 2 * k) (m + ma - 2 * k) x) := by
  simp only [VT, TT, Complex.ofReal_sum, sum_mul]; rw [sum_comm]
  --> ⊢ ∑ y ∈ range (2 * j + 1), ∑ x_1 ∈ range (min l (j + la - 2 * k) + 1), ↑(if n + y ≤ M ∧ 2 * k ≤ y + ma then uc e l j ↑(M - n - y) ↑y * ga j y la ma k * ga l (M - n - y) (j + la - 2 * k) (y + ma - 2 * k) x_1 else 0) * yh (l + (j + la - 2 * k) - 2 * x_1) (↑(M + ma) - ↑(n + 2 * k + 2 * x_1)) x = …
  refine sum_congr rfl fun m _ => ?_
  --> m : ℕ;  x✝ : m ∈ range (2 * j + 1)
  --> ⊢ ∑ x_1 ∈ range (min l (j + la - 2 * k) + 1), ↑(if n + m ≤ M ∧ 2 * k ≤ m + ma then uc e l j ↑(M - n - m) ↑m * ga j m la ma k * ga l (M - n - m) (j + la - 2 * k) (m + ma - 2 * k) x_1 else 0) * … = …
  split_ifs with h
  --> h : n + m ≤ M ∧ 2 * k ≤ m + ma  ⊢ ∑ x_1 ∈ range (min l (j + la - 2 * k) + 1), ↑(… * …) * … = …
  · rw [show ((M - n : ℤ) - m : ℝ) = (M - n - m : ℕ) by exact_mod_cast (by omega : (M - n - m : ℤ) = (M - n - m : ℕ)), show (M - n - m : ℤ) = (M - n - m : ℕ) by omega, show (m + ma - 2 * k : ℤ) = (m + ma - 2 * k : ℕ) by omega, yh_mul, mul_sum]
    --> ⊢ … = ∑ i ∈ range (min l (j + la - 2 * k) + 1), ↑(uc e l j ↑(M - n - m) ↑m) * ↑(ga j m la ma k) * (↑(ga l (M - n - m) (j + la - 2 * k) (m + ma - 2 * k) i) * yh (l + (j + la - 2 * k) - 2 * i) (↑(M - n - m) + ↑(m + ma - 2 * k) - 2 * ↑i) x)
    refine sum_congr rfl fun w _ => ?_
    --> w : ℕ;  x✝ : w ∈ range (min l (j + la - 2 * k) + 1)
    --> ⊢ ↑(… * ga l (M - n - m) (j + la - 2 * k) (m + ma - 2 * k) w) * yh (l + (j + la - 2 * k) - 2 * w) (↑(M + ma) - ↑(n + 2 * k + 2 * w)) x = … * (↑(ga l (M - n - m) (j + la - 2 * k) (m + ma - 2 * k) w) * yh (l + (j + la - 2 * k) - 2 * w) (↑(M - n - m) + ↑(m + ma - 2 * k) - 2 * ↑w) x)
    simp only [Complex.ofReal_mul, mul_assoc]; congr 4; /-> ⊢ ↑(M + ma) - ↑(n + 2 * k + 2 * w) = ↑(M - n - m) + ↑(m + ma - 2 * k) - 2 * ↑w -/ omega
  --> h : ¬(n + m ≤ M ∧ 2 * k ≤ m + ma)  ⊢ ∑ x_1 ∈ range (min l (j + la - 2 * k) + 1), ↑0 * … = …
  · rcases not_and_or.1 h with h | h
    --> h : ¬n + m ≤ M
    · simp [yh_out (l := l) (m := M - n - m) (by omega)]
    --> h : ¬2 * k ≤ m + ma
    · simp [yh_out (l := j + la - 2 * k) (m := m + ma - 2 * k) (by omega)]
end FS
end

/-! Spherical coordinates, the Funk-Hecke formula, and the angular integrals of pair functions. -/
noncomputable section
open MeasureTheory Filter Topology Finset Real
namespace FS
def dirn (c φ : ℝ) : Space := !₂[√(1 - c ^ 2) * cos φ, √(1 - c ^ 2) * sin φ, c]
@[fun_prop] lemma dirn_cont : Continuous fun p : ℝ × ℝ => dirn p.1 p.2 := by unfold dirn; /-> ⊢ Continuous fun p => !₂[√(1 - p.1 ^ 2) * cos p.2, √(1 - p.1 ^ 2) * sin p.2, p.1] -/ fun_prop
lemma polar_l {f : ℝ → ℝ → ENNReal} (m : Measurable fun p : ℝ × ℝ => f p.1 p.2) :
    ∫⁻ x, ∫⁻ y, f x y = ∫⁻ r in Set.Ioi 0, .ofReal r * ∫⁻ φ in Set.Ioo (-π) π, f (r * cos φ) (r * sin φ) := by
  rw [← lintegral_prod _ m.aemeasurable, ← Measure.volume_eq_prod, ← lintegral_comp_polarCoord_symm, polarCoord_target, Measure.volume_eq_prod, setLIntegral_prod]
  · simp [lintegral_const_mul']
  · exact (measurable_fst.ennreal_ofReal.smul (m.comp continuous_polarCoord_symm.measurable)).aemeasurable
lemma sph_l {F : Space → ENNReal} (m : Measurable F) :
    ∫⁻ x, F x = ∫⁻ r in Set.Ioi (0:ℝ), .ofReal (r ^ 2) * ∫⁻ c in Set.Ioo (-1) 1, ∫⁻ φ in Set.Ioo (-π) π, F (r • dirn c φ) := by
  have mp : MeasurePreserving (fun p : ℝ × ℝ × ℝ => (!₂[p.2.1, p.2.2, p.1] : Space)) := by
    convert ((PiLp.volume_preserving_toLp (Fin 3)).comp (volume_preserving_piFinSuccAbove (fun _ : Fin 3 => ℝ) 2).symm).comp ((MeasurePreserving.id volume).prod (volume_preserving_finTwoArrow ℝ).symm) using 1
    --> ⊢ (fun p => !₂[p.2.1, p.2.2, p.1]) = (WithLp.toLp 2 ∘ ⇑(MeasurableEquiv.piFinSuccAbove (fun x => ℝ) 2).symm) ∘ Prod.map id ⇑MeasurableEquiv.finTwoArrow.symm
    ext p i; /-> p : ℝ × ℝ × ℝ;  i : Fin 3  ⊢ !₂[p.2.1, p.2.2, p.1].ofLp i = ((… ∘ …) p).ofLp i -/ fin_cases i <;> rfl
    --> ⊢ volume = volume.prod volume
    rfl
  let G (z ρ : ℝ) := ENNReal.ofReal ρ * ∫⁻ φ in Set.Ioo (-π) π, F !₂[ρ * cos φ, ρ * sin φ, z]
  have mG : Measurable fun p : ℝ × ℝ => G p.1 p.2 := measurable_snd.ennreal_ofReal.mul (Measurable.lintegral_prod_right (m.comp (Continuous.measurable (by fun_prop))))
  have : ∫⁻ x, F x = ∫⁻ z, ∫⁻ ρ, G z ρ := by
    rw [← mp.lintegral_comp m]; refine (lintegral_prod _ (m.comp mp.measurable).aemeasurable).trans (lintegral_congr fun z => ?_)
    --> z : ℝ  ⊢ ∫⁻ (y : ℝ × ℝ), (F ∘ fun p => !₂[p.2.1, p.2.2, p.1]) (z, y) ∂volume = ∫⁻ (ρ : ℝ), G z ρ
    have k : Measurable fun p : ℝ × ℝ => F !₂[p.1, p.2, z] := m.comp (Continuous.measurable (by fun_prop))
    refine (lintegral_prod _ k.aemeasurable).trans ((polar_l k).trans (setLIntegral_eq_of_support_subset fun ρ h => ?_))
    --> ρ : ℝ
    --> h : ρ ∈ Function.support fun r => ENNReal.ofReal r * ∫⁻ (φ : ℝ) in Set.Ioo (-π) π, F !₂[(r * cos φ, r * sin φ).1, (r * cos φ, r * sin φ).2, z]
    --> ⊢ ρ ∈ Set.Ioi 0
    exact ENNReal.ofReal_pos.1 (pos_iff_ne_zero.2 (left_ne_zero_of_mul h))
  rw [this, polar_l mG]; refine setLIntegral_congr_fun measurableSet_Ioi fun r (h : 0 < r) => ?_
  --> r : ℝ;  h : 0 < r  ⊢ ENNReal.ofReal r * ∫⁻ (φ : ℝ) in Set.Ioo (-π) π, G (r * cos φ) (r * sin φ) = …
  have im : cos '' Set.Ioo 0 π = Set.Ioo (-1) 1 := cosPartialHomeomorph.image_source_eq_target
  rw [← im, lintegral_image_eq_lintegral_abs_deriv_mul measurableSet_Ioo (fun x _ => (hasDerivAt_cos x).hasDerivWithinAt) (injOn_cos.mono Set.Ioo_subset_Icc_self),
    ← Set.Ioc_union_Ioo_eq_Ioo (a := -π) (b := 0) (by simp [pi_pos.le]) pi_pos, lintegral_union measurableSet_Ioo (by grind), Set.Ioc_union_Ioo_eq_Ioo (by simp [pi_pos.le]) pi_pos,
    setLIntegral_eq_zero measurableSet_Ioc (fun θ k => by simp [G, mul_nonpos_of_nonneg_of_nonpos h.le (sin_nonpos_of_nonpos_of_neg_pi_le k.2 k.1.le)]), zero_add,
    sq, ENNReal.ofReal_mul h.le, mul_assoc]
  --> ⊢ ENNReal.ofReal r * ∫⁻ (a : ℝ) in Set.Ioo 0 π, G (r * cos a) (r * sin a) = ENNReal.ofReal r * (ENNReal.ofReal r * ∫⁻ (x : ℝ) in Set.Ioo 0 π, ENNReal.ofReal |(-sin x)| * ∫⁻ (φ : ℝ) in Set.Ioo (-π) π, F (r • dirn (cos x) φ))
  congr 1; rw [← lintegral_const_mul' _ _ ENNReal.ofReal_ne_top]
  --> ⊢ … = ∫⁻ (a : ℝ) in Set.Ioo 0 π, ENNReal.ofReal r * (ENNReal.ofReal |(-sin a)| * ∫⁻ (φ : ℝ) in Set.Ioo (-π) π, F (r • dirn (cos a) φ))
  refine setLIntegral_congr_fun measurableSet_Ioo fun θ k => ?_
  --> θ : ℝ;  k : θ ∈ Set.Ioo 0 π
  --> ⊢ G (r * cos θ) (r * sin θ) = ENNReal.ofReal r * (ENNReal.ofReal |(-sin θ)| * ∫⁻ (φ : ℝ) in Set.Ioo (-π) π, F (r • dirn (cos θ) φ))
  have s := sin_pos_of_mem_Ioo k
  --> s : 0 < sin θ
  simp only [G, abs_neg, abs_of_pos s, ENNReal.ofReal_mul h.le, mul_assoc, dirn, ← sin_sq, sqrt_sq s.le]
  --> ⊢ ENNReal.ofReal r * (ENNReal.ofReal (sin θ) * ∫⁻ (φ : ℝ) in Set.Ioo (-π) π, F !₂[r * (sin θ * cos φ), r * (sin θ * sin φ), r * cos θ]) = ENNReal.ofReal r * (ENNReal.ofReal (sin θ) * ∫⁻ (φ : ℝ) in Set.Ioo (-π) π, F (r • !₂[sin θ * cos φ, sin θ * sin φ, cos θ]))
  congr 3; ext φ; congr 1; ext i; /-> φ : ℝ;  i : Fin 3  ⊢ ….ofLp i = ….ofLp i -/ fin_cases i <;> simp
lemma sph_b {F : Space → ℂ} (h : Integrable F) : ∫ x, F x = ∫ r in Set.Ioi (0:ℝ), (r ^ 2 : ℝ) * ∫ c in Set.Ioo (-1) 1, ∫ φ in Set.Ioo (-π) π, F (r • dirn c φ) := by
  let μ : Measure ℝ := (volume.restrict (Set.Ioi 0)).withDensity fun r => (r ^ 2).toNNReal
  have m : Measurable fun p : ℝ × ℝ × ℝ => p.1 • dirn p.2.1 p.2.2 := Continuous.measurable (by fun_prop)
  have e : (μ.prod ((volume.restrict (Set.Ioo (-1) 1)).prod (volume.restrict (Set.Ioo (-π) π)))).map (fun p : ℝ × ℝ × ℝ => p.1 • dirn p.2.1 p.2.2) = volume := by
    refine Measure.ext_of_lintegral _ fun F k => ?_
    --> h : Integrable F✝ volume;  F : Space → ENNReal;  k : Measurable F
    --> ⊢ ∫⁻ (a : Space), F a ∂… = ∫⁻ (a : Space), F a ∂volume
    rw [lintegral_map k m, sph_l k, lintegral_prod _ (by exact (k.comp m).aemeasurable), lintegral_withDensity_eq_lintegral_mul_non_measurable _ (by fun_prop) (by simp)]
    --> ⊢ ∫⁻ (a : ℝ) in Set.Ioi 0, ((fun r => ↑(r ^ 2).toNNReal) * fun x => ∫⁻ (y : ℝ × ℝ), F ((x, y).1 • dirn (x, y).2.1 (x, y).2.2) ∂… (volume.restrict (Set.Ioo (-π) π))) a ∂volume = ∫⁻ (r : ℝ) in Set.Ioi 0, ENNReal.ofReal (r ^ 2) * ∫⁻ (c : ℝ) in Set.Ioo (-1) 1, ∫⁻ (φ : ℝ) in Set.Ioo (-π) π, F (r • dirn c φ)
    exact lintegral_congr fun r => congrArg (ENNReal.ofReal (r ^ 2) * ·) (lintegral_prod _ ((k.comp m).comp (measurable_prodMk_left (x := r))).aemeasurable)
  rw [← e] at h ⊢
  --> h : Integrable F (Measure.map (fun p => p.1 • dirn p.2.1 p.2.2) (μ.prod ((volume.restrict (Set.Ioo (-1) 1)).prod (volume.restrict (Set.Ioo (-π) π)))))
  --> ⊢ ∫ (x : Space), F x ∂Measure.map (fun p => p.1 • dirn p.2.1 p.2.2) (μ.prod ((volume.restrict (Set.Ioo (-1) 1)).prod (volume.restrict (Set.Ioo (-π) π)))) = …
  have I := h.comp_measurable m
  --> I : Integrable (F ∘ fun p => p.1 • dirn p.2.1 p.2.2) (μ.prod ((volume.restrict (Set.Ioo (-1) 1)).prod (volume.restrict (Set.Ioo (-π) π))))
  rw [integral_map m.aemeasurable h.1]
  --> ⊢ ∫ (x : ℝ × ℝ × ℝ), F (x.1 • dirn x.2.1 x.2.2) ∂μ.prod … = …
  refine (integral_prod _ I).trans ((integral_congr_ae (I.prod_right_ae.mono fun r k => integral_prod _ k)).trans ?_)
  --> ⊢ ∫ (a : ℝ), ∫ (x : ℝ) in Set.Ioo (-1) 1, ∫ (y : ℝ) in Set.Ioo (-π) π, (F ∘ fun p => p.1 • dirn p.2.1 p.2.2) (a, x, y) ∂volume ∂volume ∂μ = …
  rw [integral_withDensity_eq_integral_smul (by fun_prop)]; /-> ⊢ ∫ (x : ℝ) in Set.Ioi 0, (x ^ 2).toNNReal • ∫ (x_1 : ℝ) in Set.Ioo (-1) 1, ∫ (y : ℝ) in Set.Ioo (-π) π, … (x, x_1, y) ∂volume ∂volume ∂volume = … -/ simp [NNReal.smul_def, sq_nonneg]
/-- The multipole `k` of a function of `|y|` and `|x - y|`, integrated over `y`, where `|x| = R`. -/
def Lam (k : ℕ) (F : ℝ → ℝ → ℝ) (R : ℝ) : ℝ := 2 * π * ∫ r in Set.Ioi (0:ℝ), r ^ 2 * ∫ c in Set.Ioo (-1) 1, F r √(R ^ 2 + r ^ 2 - 2 * R * r * c) * Leg k c
lemma dirn_norm {c : ℝ} (h : c ∈ Set.Ioo (-1) 1) (φ) : ‖dirn c φ‖ = 1 := by
  rw [← sq_eq_sq₀ (norm_nonneg _) zero_le_one, nsq]; /-> ⊢ (dirn c φ).ofLp 0 ^ 2 + (dirn c φ).ofLp 1 ^ 2 + (dirn c φ).ofLp 2 ^ 2 = 1 ^ 2 -/ simp [dirn, mul_pow, sq_sqrt (show 0 ≤ 1 - c ^ 2 by nlinarith [h.1, h.2]), ← mul_add]
lemma Bdd.int {α} [MeasureSpace α] {g f : α → ℂ} (h : Bdd g) (k : Integrable f) : Integrable fun x => f x * g x :=
  let ⟨_, b⟩ := h.2; k.mul_bdd h.1.aestronglyMeasurable (ae_of_all _ b)
lemma bdd_un {g : Space → ℂ} (h : Continuous g) : Bdd fun x => g (un x) := ⟨h.measurable.comp un_meas,
  let ⟨C, h⟩ := (isCompact_sphere (0 : Space) 1).exists_bound_of_continuousOn h.continuousOn; ⟨C, fun x => h _ (by simp)⟩⟩
variable {F : ℝ → ℝ → ℝ} {x : Space}
lemma axial (h : Integrable fun y => F ‖y‖ ‖x - y‖) {g : Space → ℂ} (cg : Continuous g) (k : ℕ) (v : ℂ)
    (av : ∀ O : Space ≃ₗᵢ[ℝ] Space, O (e3 2) = un x → ∀ c ∈ Set.Ioo (-1) 1, ∫ φ in Set.Ioo (-π) π, g (O (dirn c φ)) = 2 * π * v * Leg k c) :
    HasInt volume (fun y => F ‖y‖ ‖x - y‖ * g (un y)) (Lam k F ‖x‖ * v) := by
  obtain ⟨O, o⟩ : ∃ O : Space ≃ₗᵢ[ℝ] Space, O (e3 2) = un x := ⟨_, Submodule.reflection_sub (by simp)⟩
  have I := (bdd_un cg).int (f := fun y => (F ‖y‖ ‖x - y‖ : ℂ)) h.ofReal
  --> I : Integrable (fun x_1 => ↑(F ‖x_1‖ ‖x - x_1‖) * g (un x_1)) volume
  refine ⟨I, ?_⟩
  --> ⊢ ∫ (x_1 : Space), (fun y => ↑(F ‖y‖ ‖x - y‖) * g (un y)) x_1 = ↑(Lam k F ‖x‖) * v
  rw [← O.measurePreserving.integral_comp O.toHomeomorph.measurableEmbedding]
  --> ⊢ ∫ (x_1 : Space), ↑(F ‖O x_1‖ ‖x - O x_1‖) * g (un (O x_1)) ∂volume = ↑(Lam k F ‖x‖) * v
  refine (sph_b (O.measurePreserving.integrable_comp_of_integrable I)).trans ?_
  --> ⊢ ∫ (r : ℝ) in Set.Ioi 0, ↑(r ^ 2) * ∫ (c : ℝ) in Set.Ioo (-1) 1, ∫ (φ : ℝ) in Set.Ioo (-π) π, ((fun x_1 => ↑(F ‖x_1‖ ‖x - x_1‖) * g (un x_1)) ∘ ⇑O) (r • dirn c φ) = ↑(Lam k F ‖x‖) * v
  simp only [Lam, Complex.ofReal_mul, ← integral_complex_ofReal, ← integral_const_mul, ← integral_mul_const _ _]
  --> ⊢ ∫ (r : ℝ) in Set.Ioi 0, ∫ (a : ℝ) in Set.Ioo (-1) 1, ∫ (a_1 : ℝ) in Set.Ioo (-π) π, ↑(r ^ 2) * … (r • dirn a a_1) = ∫ (a : ℝ) in Set.Ioi 0, ∫ (a_1 : ℝ) in Set.Ioo (-1) 1, ↑2 * ↑π * (↑(a ^ 2) * (↑(F a √(‖x‖ ^ 2 + a ^ 2 - 2 * ‖x‖ * a * a_1)) * ↑(Leg k a_1))) * v
  refine setIntegral_congr_fun measurableSet_Ioi fun r (hr : 0 < r) => setIntegral_congr_fun measurableSet_Ioo fun c hc => ?_
  --> r : ℝ;  hr : 0 < r;  c : ℝ;  hc : c ∈ Set.Ioo (-1) 1
  --> ⊢ ∫ (a : ℝ) in Set.Ioo (-π) π, ↑(r ^ 2) * … (r • dirn c a) = ↑2 * ↑π * (↑(r ^ 2) * (↑(F r √(‖x‖ ^ 2 + r ^ 2 - 2 * ‖x‖ * r * c)) * ↑(Leg k c))) * v
  have a φ : ‖O (r • dirn c φ)‖ = r := by simp [norm_smul, dirn_norm hc, hr.le]
  have b φ : ‖x - O (r • dirn c φ)‖ = √(‖x‖ ^ 2 + r ^ 2 - 2 * ‖x‖ * r * c) := by
    rw [← sqrt_sq (norm_nonneg (x - _)), norm_sub_sq_real, a]; nth_rw 2 [← un_smul x]
    --> ⊢ √(‖x‖ ^ 2 - 2 * inner ℝ (‖x‖ • un x) (O (r • dirn c φ)) + r ^ 2) = √(‖x‖ ^ 2 + r ^ 2 - 2 * ‖x‖ * r * c)
    rw [← o, real_inner_smul_left, O.inner_map_map, real_inner_comm, inner_e3]; simp [dirn]; /-> ⊢ √(‖x‖ ^ 2 - 2 * (‖x‖ * (r * c)) + r ^ 2) = √(‖x‖ ^ 2 + r ^ 2 - 2 * ‖x‖ * r * c) -/ ring_nf
  have u φ : un (O (r • dirn c φ)) = O (dirn c φ) := by rw [map_smul, un_pos hr (by simp [dirn_norm hc])]
  simp only [Function.comp, a, b, u, integral_const_mul, av O o c hc]; push_cast; /-> ⊢ ↑r ^ 2 * (… * (2 * ↑π * v * ↑(Leg k c))) = 2 * ↑π * (↑r ^ 2 * (↑(F r √(‖x‖ ^ 2 + r ^ 2 - 2 * ‖x‖ * r * c)) * ↑(Leg k c))) * v -/ ring
lemma circle (a b c : ℂ) (k : ℕ) : ∫ φ in Set.Ioo (-π) π, (a * cos φ + b * sin φ + c) ^ k = 2 * π * Yg ((a + Complex.I * b) / 2) c ((a - Complex.I * b) / 2) k k := by
  have e (φ : ℝ) : (a * cos φ + b * sin φ + c) ^ k = ∑ m ∈ range (2 * k + 1), Yg ((a + Complex.I * b) / 2) c ((a - Complex.I * b) / 2) k m * Complex.exp ((m - k) * Complex.I * φ) := by
    simp only [show ∀ m : ℕ, (m - k) * Complex.I * φ = m * (Complex.I * φ) - k * (Complex.I * φ) from fun _ => by ring, Complex.exp_sub, Complex.exp_nat_mul, ← mul_div_assoc, ← sum_div, ← Yg_eval, ← div_pow]
    --> ⊢ … = (((a + Complex.I * b) / 2 + c * Complex.exp (Complex.I * ↑φ) + (a - Complex.I * b) / 2 * Complex.exp (Complex.I * ↑φ) ^ 2) / Complex.exp (Complex.I * ↑φ)) ^ k
    congr 1; simp only [Complex.ofReal_cos, Complex.ofReal_sin, Complex.cos, Complex.sin, neg_mul, mul_neg, Complex.exp_neg, mul_comm _ Complex.I]; field_simp; /-> ⊢ a * (Complex.exp (Complex.I * ↑φ) ^ 2 + 1) + Complex.I * b * (1 - Complex.exp (Complex.I * ↑φ) ^ 2) + Complex.exp (Complex.I * ↑φ) * 2 * c = a + Complex.I * b + Complex.exp (Complex.I * ↑φ) * 2 * c + Complex.exp (Complex.I * ↑φ) ^ 2 * (a - Complex.I * b) -/ ring
  rw [← integral_Ioc_eq_integral_Ioo, ← intervalIntegral.integral_of_le (by linarith [pi_pos])]
  --> ⊢ ∫ (x : ℝ) in -π..π, (a * ↑(cos x) + b * ↑(sin x) + c) ^ k = …
  simp only [e]; rw [intervalIntegral.integral_finset_sum fun _ _ => Continuous.intervalIntegrable (by fun_prop) _ _, sum_eq_single_of_mem k (mem_range.2 (by omega))]
  --> ⊢ ∫ (x : ℝ) in -π..π, … * Complex.exp ((↑k - ↑k) * Complex.I * ↑x) = 2 * ↑π * Yg ((a + Complex.I * b) / 2) c ((a - Complex.I * b) / 2) k ↑k
  · simp; left; /-> ⊢ ↑π + ↑π = 2 * ↑π -/ ring
  --> ⊢ ∀ b_1 ∈ range (2 * k + 1), b_1 ≠ k → ∫ (x : ℝ) in -π..π, Yg ((a + Complex.I * b) / 2) c ((a - Complex.I * b) / 2) k ↑b_1 * Complex.exp ((↑b_1 - ↑k) * Complex.I * ↑x) = 0
  intro m _ h
  --> m : ℕ;  a✝ : m ∈ range (2 * k + 1);  h : m ≠ k
  --> ⊢ ∫ (x : ℝ) in -π..π, Yg ((a + Complex.I * b) / 2) c ((a - Complex.I * b) / 2) k ↑m * Complex.exp ((↑m - ↑k) * Complex.I * ↑x) = 0
  rw [intervalIntegral.integral_const_mul, integral_exp_mul_complex (by simpa [sub_eq_zero] using h), Complex.exp_eq_exp_iff_exists_int (y := (m - k) * Complex.I * (-π : ℝ)) |>.2 ⟨m - k, by push_cast; ring⟩]; /-> ⊢ … * ((Complex.exp ((↑m - ↑k) * Complex.I * ↑(-π)) - Complex.exp ((↑m - ↑k) * Complex.I * ↑(-π))) / ((↑m - ↑k) * Complex.I)) = 0 -/ simp
lemma funk (h : Integrable fun y => F ‖y‖ ‖x - y‖) (k : ℕ) (m : ℤ) : HasInt volume (fun y => F ‖y‖ ‖x - y‖ * yh k m y) (Lam k F ‖x‖ * yh k m x) := by
  by_cases hm : m < 0 ∨ 2 * k < m; /-> hm : m < 0 ∨ 2 * ↑k < m -/ simpa [yh_out hm] using HasInt.zero
  --> hm : ¬(m < 0 ∨ 2 * ↑k < m)
  lift m to ℕ using (by omega)
  --> m : ℕ;  hm : ¬(↑m < 0 ∨ 2 * ↑k < ↑m)
  --> ⊢ HasInt volume (fun y => ↑(F ‖y‖ ‖x - y‖) * yh k (↑m) y) (↑(Lam k F ‖x‖) * yh k (↑m) x)
  refine axial h (ys_cont k m) k _ fun O o c hc => ?_
  --> O : Space ≃ₗᵢ[ℝ] Space;  o : O (e3 2) = un x;  c : ℝ;  hc : c ∈ Set.Ioo (-1) 1
  --> ⊢ ∫ (φ : ℝ) in Set.Ioo (-π) π, ys k (↑m) (O (dirn c φ)) = 2 * ↑π * yh k (↑m) x * ↑(Leg k c)
  suffices ∑ m ∈ range (2 * k + 1), Polynomial.monomial m (∫ φ in Set.Ioo (-π) π, ys k m (O (dirn c φ))) = ∑ m ∈ range (2 * k + 1), Polynomial.monomial m (2 * π * Leg k c * yh k m x) by
    --> this : ∑ m ∈ range (2 * k + 1), (Polynomial.monomial m) (∫ (φ : ℝ) in Set.Ioo (-π) π, ys k (↑m) (O (dirn c φ))) = ∑ m ∈ range (2 * k + 1), (Polynomial.monomial m) (2 * ↑π * ↑(Leg k c) * yh k (↑m) x)
    have := congrArg (Polynomial.coeff · m) this
    --> this : (∑ m ∈ range (2 * k + 1), …).coeff m = (∑ m ∈ range (2 * k + 1), …).coeff m
    simp only [Polynomial.finset_sum_coeff, Polynomial.coeff_monomial, sum_ite_eq', mem_range, if_pos (show m < 2 * k + 1 by omega)] at this
    --> this : ∫ (φ : ℝ) in Set.Ioo (-π) π, ys k (↑m) (O (dirn c φ)) = 2 * ↑π * ↑(Leg k c) * yh k (↑m) x
    rw [this]; /-> ⊢ 2 * ↑π * ↑(Leg k c) * yh k (↑m) x = 2 * ↑π * yh k (↑m) x * ↑(Leg k c) -/ ring
  refine Polynomial.funext fun t => ?_
  --> t : ℂ
  --> ⊢ Polynomial.eval t (∑ m ∈ range (2 * k + 1), …) = Polynomial.eval t (∑ m ∈ range (2 * k + 1), …)
  simp only [Polynomial.eval_finset_sum, Polynomial.eval_monomial, ← integral_mul_const, mul_assoc _ (yh _ _ _), ← mul_sum]
  --> ⊢ ∑ x ∈ range (2 * k + 1), ∫ (a : ℝ) in Set.Ioo (-π) π, ys k (↑x) (O (dirn c a)) * t ^ x = 2 * ↑π * ↑(Leg k c) * ∑ i ∈ range (2 * k + 1), yh k (↑i) x * t ^ i
  rw [← integral_finset_sum _ fun m _ => (Continuous.integrableOn_Icc (by have := ys_cont k m; unfold dirn; fun_prop)).mono_set Set.Ioo_subset_Icc_self]
  --> ⊢ ∫ (a : ℝ) in Set.Ioo (-π) π, ∑ i ∈ range (2 * k + 1), ys k (↑i) (O (dirn c a)) * t ^ i = …
  simp only [yh, ys, ← Yg_eval, ← o]
  --> ⊢ ∫ (a : ℝ) in Set.Ioo (-π) π, (↑((O (dirn c a)).ofLp 0) + Complex.I * ↑((O (dirn c a)).ofLp 1) + 2 * ↑((O (dirn c a)).ofLp 2) * t + (Complex.I * ↑((O (dirn c a)).ofLp 1) - ↑((O (dirn c a)).ofLp 0)) * t ^ 2) ^ k = 2 * ↑π * ↑(Leg k c) * (↑((O (e3 2)).ofLp 0) + Complex.I * ↑((O (e3 2)).ofLp 1) + 2 * ↑((O (e3 2)).ofLp 2) * t + (Complex.I * ↑((O (e3 2)).ofLp 1) - ↑((O (e3 2)).ofLp 0)) * t ^ 2) ^ k
  obtain ⟨q, hq⟩ : ∃ q : Space → ℂ, ∀ y : Space, y 0 + Complex.I * y 1 + 2 * y 2 * t + (Complex.I * y 1 - y 0) * t ^ 2 = q y := ⟨_, fun _ => rfl⟩
  have or (i j : Fin 3) : (O (e3 0) i * O (e3 0) j + O (e3 1) i * O (e3 1) j + O (e3 2) i * O (e3 2) j : ℂ) = if i = j then 1 else 0 := by
    have := ((EuclideanSpace.basisFun (Fin 3) ℝ).map O).sum_inner_mul_inner (e3 i) (e3 j)
    --> this : ∑ i_1, inner ℝ (e3 i) (((EuclideanSpace.basisFun (Fin 3) ℝ).map O) i_1) * inner ℝ (((EuclideanSpace.basisFun (Fin 3) ℝ).map O) i_1) (e3 j) = inner ℝ (e3 i) (e3 j)
    simp only [real_inner_comm _ (e3 i), inner_e3, Fin.sum_univ_three] at this
    --> this : (… 0).ofLp i * (… 0).ofLp j + (((EuclideanSpace.basisFun (Fin 3) ℝ).map O) 1).ofLp i * (((EuclideanSpace.basisFun (Fin 3) ℝ).map O) 1).ofLp j + (((EuclideanSpace.basisFun (Fin 3) ℝ).map O) 2).ofLp i * (((EuclideanSpace.basisFun (Fin 3) ℝ).map O) 2).ofLp j = (e3 j).ofLp i
    simpa [e3, apply_ite Complex.ofReal] using congrArg Complex.ofReal this
  have null : q (O (e3 0)) ^ 2 + q (O (e3 1)) ^ 2 + q (O (e3 2)) ^ 2 = 0 := by
    have a := or 0 0; have b := or 1 1; have c := or 2 2; have d := or 0 1; have e := or 0 2; have f := or 1 2
    --> hc : c✝ ∈ Set.Ioo (-1) 1
    --> a : ↑((O (e3 0)).ofLp 0) * ↑((O (e3 0)).ofLp 0) + ↑((O (e3 1)).ofLp 0) * ↑((O (e3 1)).ofLp 0) + ↑((O (e3 2)).ofLp 0) * ↑((O (e3 2)).ofLp 0) = if 0 = 0 then 1 else 0
    --> b : ↑((O (e3 0)).ofLp 1) * ↑((O (e3 0)).ofLp 1) + ↑((O (e3 1)).ofLp 1) * ↑((O (e3 1)).ofLp 1) + ↑((O (e3 2)).ofLp 1) * ↑((O (e3 2)).ofLp 1) = if 1 = 1 then 1 else 0
    --> c : ↑((O (e3 0)).ofLp 2) * ↑((O (e3 0)).ofLp 2) + ↑((O (e3 1)).ofLp 2) * ↑((O (e3 1)).ofLp 2) + ↑((O (e3 2)).ofLp 2) * ↑((O (e3 2)).ofLp 2) = if 2 = 2 then 1 else 0
    --> d : ↑((O (e3 0)).ofLp 0) * ↑((O (e3 0)).ofLp 1) + ↑((O (e3 1)).ofLp 0) * ↑((O (e3 1)).ofLp 1) + ↑((O (e3 2)).ofLp 0) * ↑((O (e3 2)).ofLp 1) = if 0 = 1 then 1 else 0
    --> e : ↑((O (e3 0)).ofLp 0) * ↑((O (e3 0)).ofLp 2) + ↑((O (e3 1)).ofLp 0) * ↑((O (e3 1)).ofLp 2) + ↑((O (e3 2)).ofLp 0) * ↑((O (e3 2)).ofLp 2) = if 0 = 2 then 1 else 0
    --> f : ↑((O (e3 0)).ofLp 1) * ↑((O (e3 0)).ofLp 2) + ↑((O (e3 1)).ofLp 1) * ↑((O (e3 1)).ofLp 2) + ↑((O (e3 2)).ofLp 1) * ↑((O (e3 2)).ofLp 2) = if 1 = 2 then 1 else 0
    simp only [Fin.reduceEq, if_true, if_false] at a b c d e f; simp only [← hq]
    --> a : ↑((O (e3 0)).ofLp 0) * ↑((O (e3 0)).ofLp 0) + ↑((O (e3 1)).ofLp 0) * ↑((O (e3 1)).ofLp 0) + ↑((O (e3 2)).ofLp 0) * ↑((O (e3 2)).ofLp 0) = 1
    --> b : ↑((O (e3 0)).ofLp 1) * ↑((O (e3 0)).ofLp 1) + ↑((O (e3 1)).ofLp 1) * ↑((O (e3 1)).ofLp 1) + ↑((O (e3 2)).ofLp 1) * ↑((O (e3 2)).ofLp 1) = 1
    --> c : ↑((O (e3 0)).ofLp 2) * ↑((O (e3 0)).ofLp 2) + ↑((O (e3 1)).ofLp 2) * ↑((O (e3 1)).ofLp 2) + ↑((O (e3 2)).ofLp 2) * ↑((O (e3 2)).ofLp 2) = 1
    --> d : ↑((O (e3 0)).ofLp 0) * ↑((O (e3 0)).ofLp 1) + ↑((O (e3 1)).ofLp 0) * ↑((O (e3 1)).ofLp 1) + ↑((O (e3 2)).ofLp 0) * ↑((O (e3 2)).ofLp 1) = 0
    --> e : ↑((O (e3 0)).ofLp 0) * ↑((O (e3 0)).ofLp 2) + ↑((O (e3 1)).ofLp 0) * ↑((O (e3 1)).ofLp 2) + ↑((O (e3 2)).ofLp 0) * ↑((O (e3 2)).ofLp 2) = 0
    --> f : ↑((O (e3 0)).ofLp 1) * ↑((O (e3 0)).ofLp 2) + ↑((O (e3 1)).ofLp 1) * ↑((O (e3 1)).ofLp 2) + ↑((O (e3 2)).ofLp 1) * ↑((O (e3 2)).ofLp 2) = 0
    --> ⊢ (long)
    linear_combination (1 - t ^ 2) ^ 2 * a + (Complex.I * (1 + t ^ 2)) ^ 2 * b + 4 * t ^ 2 * c + 2 * (1 - t ^ 2) * Complex.I * (1 + t ^ 2) * d + 4 * t * (1 - t ^ 2) * e + 4 * t * Complex.I * (1 + t ^ 2) * f + (1 + t ^ 2) ^ 2 * Complex.I_sq
  have lin φ : q (O (dirn c φ)) = √(1 - c ^ 2) * q (O (e3 0)) * cos φ + √(1 - c ^ 2) * q (O (e3 1)) * sin φ + q (O (e3 2)) * c := by
    rw [show dirn c φ = (√(1 - c ^ 2) * cos φ) • e3 0 + (√(1 - c ^ 2) * sin φ) • e3 1 + c • e3 2 by ext i; /-> i : Fin 3  ⊢ (dirn c φ).ofLp i = ((√(1 - c ^ 2) * cos φ) • e3 0 + (√(1 - c ^ 2) * sin φ) • e3 1 + c • e3 2).ofLp i -/ fin_cases i <;> simp [dirn, e3]]
    --> ⊢ q (O ((√(1 - c ^ 2) * cos φ) • e3 0 + (√(1 - c ^ 2) * sin φ) • e3 1 + c • e3 2)) = …
    simp [← hq]; ring
  have s : (√(1 - c ^ 2) : ℂ) ^ 2 = 1 - c ^ 2 := by exact_mod_cast sq_sqrt (show 0 ≤ 1 - c ^ 2 by nlinarith [hc.1, hc.2])
  simp only [hq, lin]; rw [circle, Yg_mid]; /-> ⊢ 2 * ↑π * (q (O (e3 2)) ^ k * ↑(Leg k c)) = 2 * ↑π * ↑(Leg k c) * q (O (e3 2)) ^ k -/ ring
  --> ⊢ (q (O (e3 2)) * ↑c) ^ 2 - 4 * ((↑√(1 - c ^ 2) * q (O (e3 0)) + Complex.I * (↑√(1 - c ^ 2) * q (O (e3 1)))) / 2) * ((↑√(1 - c ^ 2) * q (O (e3 0)) - Complex.I * (↑√(1 - c ^ 2) * q (O (e3 1)))) / 2) = q (O (e3 2)) ^ 2
  linear_combination -(q (O (e3 0)) ^ 2 + q (O (e3 1)) ^ 2) * s - (1 - c ^ 2 : ℂ) * null + (√(1 - c ^ 2) * q (O (e3 1))) ^ 2 * Complex.I_sq
def LC (k : ℕ) (x y : Space) : ℝ := Leg k (inner ℝ (un x) (un y))
lemma zonal (h : Integrable fun y => F ‖y‖ ‖x - y‖) (k : ℕ) : ∫ y, F ‖y‖ ‖x - y‖ * LC k x y = Lam k F ‖x‖ := by
  have := (axial h (g := fun y => Leg k (inner ℝ (un x) y)) (by fun_prop) k 1 fun O o c _ => by
    --> O : Space ≃ₗᵢ[ℝ] Space;  o : O (e3 2) = un x;  c : ℝ;  x✝ : c ∈ Set.Ioo (-1) 1
    --> ⊢ ∫ (φ : ℝ) in Set.Ioo (-π) π, ↑(Leg k (inner ℝ (un x) (O (dirn c φ)))) = 2 * ↑π * 1 * ↑(Leg k c)
    simp [← o, real_inner_comm _ (e3 2), dirn, pi_pos.le]; left; ring).2
  --> this : ∫ (x_1 : Space), (fun y => ↑(F ‖y‖ ‖x - y‖) * ↑(Leg k (inner ℝ (un x) (un y)))) x_1 = ↑(Lam k F ‖x‖) * 1
  simp only [mul_one, ← Complex.ofReal_mul, integral_complex_ofReal] at this; /-> this : ↑(∫ (x_1 : Space), F ‖x_1‖ ‖x - x_1‖ * Leg k (inner ℝ (un x) (un x_1))) = ↑(Lam k F ‖x‖) -/ exact_mod_cast this
lemma LC_int {G : Space × Space → ℝ} (h : Integrable G) (k) : Integrable fun p => G p * LC k p.1 p.2 := by
  obtain ⟨C, b⟩ := (isCompact_closedBall (0 : ℝ) 1).exists_bound_of_continuousOn (Leg_cont k).continuousOn
  --> C : ℝ;  b : ∀ x ∈ Metric.closedBall 0 1, ‖Leg k x‖ ≤ C
  exact h.mul_bdd (c := C) ((Leg_cont k).measurable.comp (by fun_prop)).aestronglyMeasurable (ae_of_all _ fun p => b _ (by simpa using abs_real_inner_le_norm (un p.1) (un p.2)))

def Mean (g : Space → ℂ) (v : ℝ) : Prop := ∀ (Λ : ℝ → ℝ) (a : ℝ), HasInt volume (fun x : Space => Λ ‖x‖) a → HasInt volume (fun x => Λ ‖x‖ * g x) (v * a : ℝ)
lemma Mean.sum {ι} {s : Finset ι} {g : ι → Space → ℂ} {v : ι → ℝ} (c : ι → ℝ) (h : ∀ i, Mean (g i) (v i)) : Mean (fun x => ∑ i ∈ s, c i * g i x) (∑ i ∈ s, c i * v i) :=
  fun Λ a k => (HasInt.sum fun i (_ : i ∈ s) => (h i Λ a k).mul (c i)).congr (fun x => by rw [mul_sum]; exact sum_congr rfl fun _ _ => by ring) (by simp [sum_mul, mul_assoc])
lemma mean1 (k m) : Mean (yh k m) (if k = 0 ∧ m = 0 then 1 else 0) := by
  intro Λ a h
  --> Λ : ℝ → ℝ;  a : ℝ;  h : HasInt volume (fun x => Λ ‖x‖) a
  --> ⊢ HasInt volume (fun x => ↑(Λ ‖x‖) * yh k m x) ↑((if k = 0 ∧ m = 0 then 1 else 0) * a)
  by_cases e : k = 0
  --> e : k = 0
  · by_cases z : m = 0 <;> simp [e, z, yh_zero, h.cast, HasInt.zero]
  --> e : ¬k = 0
  have f (i : Fin 3) := funk (F := fun r _ => Λ r) (x := e3 i) h.1 k
  --> f : ∀ (i : Fin 3) (m : ℤ), HasInt volume (fun y => ↑(Λ ‖y‖) * yh k m y) (↑(Lam k (fun r x => Λ r) ‖e3 i‖) * yh k m (e3 i))
  have u i : un (e3 i) = e3 i := by simpa using un_pos one_pos (norm_e3 i)
  have := (f 0 0).2.symm.trans (f 2 0).2
  --> this : ↑(Lam k (fun r x => Λ r) ‖e3 0‖) * yh k 0 (e3 0) = ↑(Lam k (fun r x => Λ r) ‖e3 2‖) * yh k 0 (e3 2)
  have y x : yh k 0 x = (un x 0 + Complex.I * un x 1) ^ k := by simp [yh, ys, Yg, cz, Polynomial.coeff_zero_eq_eval_zero, qp]
  simp only [y, u, norm_e3] at this; simp [e3, e] at this
  --> this : Lam k (fun r x => Λ r) 1 = 0
  simpa [this, e] using f 0 m
open Numerics
lemma mean2 (l m a j n b : ℕ) : Mean (fun x => yh l (m - a) x * yh j (n - b) x) (n2 l m a j n b) := by
  have Z : Mean (fun _ => 0) 0 := fun _ _ _ => by simpa using HasInt.zero
  --> Z : Mean (fun x => 0) 0
  by_cases p : a ≤ m; swap; /-> p : ¬a ≤ m -/ simpa [n2, p, yh_out (l := l) (m := m - a) (by omega)] using Z
  --> p : a ≤ m
  by_cases q : b ≤ n; swap; /-> q : ¬b ≤ n -/ simpa [n2, q, yh_out (l := j) (m := n - b) (by omega)] using Z
  --> q : b ≤ n
  rw [← Nat.cast_sub p, ← Nat.cast_sub q]
  --> ⊢ Mean (fun x => yh l (↑(m - a)) x * yh j (↑(n - b)) x) (n2 l m a j n b)
  by_cases e : l = j
  --> e : l = j
  · subst e; simp only [yh_mul0 le_rfl]
    --> ⊢ Mean (fun x => ∑ k ∈ range (l + 1), ↑(ga0 l (m - a) l (n - b) k) * yh (l + l - 2 * k) (↑(m - a) + ↑(n - b) - 2 * ↑k) x) (n2 l m a l n b)
    convert Mean.sum (s := range (l + 1)) (ga0 l (m - a) l (n - b)) fun k => mean1 (l + l - 2 * k) ((m - a : ℕ) + (n - b : ℕ) - 2 * k) using 1
    --> ⊢ n2 l m a l n b = ∑ i ∈ range (l + 1), ga0 l (m - a) l (n - b) i * if l + l - 2 * i = 0 ∧ ↑(m - a) + ↑(n - b) - 2 * ↑i = 0 then 1 else 0
    rw [sum_range_succ, sum_eq_zero fun k hk => by rw [if_neg (by have := mem_range.1 hk; omega), mul_zero], ga0_nn le_rfl, n2, zero_add, mul_ite, mul_one, mul_zero]
    --> ⊢ (if l = l ∧ a ≤ m ∧ b ≤ n ∧ m + n = 2 * l + a + b then nn l (m - a) l else 0) = if l + l - 2 * l = 0 ∧ ↑(m - a) + ↑(n - b) - 2 * ↑l = 0 then nn l (m - a) l else 0
    exact if_congr (by omega) rfl rfl
  --> e : ¬l = j
  · simp only [yh_mul]
    --> ⊢ Mean (fun x => ∑ k ∈ range (min l j + 1), ↑(ga l (m - a) j (n - b) k) * yh (l + j - 2 * k) (↑(m - a) + ↑(n - b) - 2 * ↑k) x) (n2 l m a j n b)
    convert Mean.sum (s := range (min l j + 1)) (ga l (m - a) j (n - b)) fun k => mean1 (l + j - 2 * k) ((m - a : ℕ) + (n - b : ℕ) - 2 * k) using 1
    --> ⊢ n2 l m a j n b = ∑ i ∈ range (min l j + 1), ga l (m - a) j (n - b) i * if l + j - 2 * i = 0 ∧ ↑(m - a) + ↑(n - b) - 2 * ↑i = 0 then 1 else 0
    rw [sum_eq_zero fun k hk => by rw [if_neg (by have := mem_range.1 hk; omega), mul_zero]]; /-> ⊢ n2 l m a j n b = 0 -/ simp [n2, e]
lemma n2_zero {l m a j n b : ℕ} (h : ¬(l = j ∧ m + n = 2 * l + a + b)) : n2 l m a j n b = 0 := if_neg (by tauto)
lemma leafU (h : Integrable fun y => F ‖y‖ ‖x - y‖) (e l j M n la ma : ℕ) :
    ∫ y, F ‖y‖ ‖x - y‖ * (UU e l j (M - n) x y * yh la ma y) = ∑ k ∈ range (min j la + 1), Lam (j + la - 2 * k) F ‖x‖ * VT e l j M n la ma k x := by
  refine (HasInt.congr (HasInt.sum fun m (_ : m ∈ range (2 * j + 1)) => HasInt.sum fun k (_ : k ∈ range (min j la + 1)) =>
    (funk h (j + la - 2 * k) (m + ma - 2 * k)).mul (uc e l j ((M - n : ℤ) - m) m * ga j m la ma k * yh l (M - n - m) x)) (fun y => ?_) ?_).2
  --> y : Space
  --> ⊢ ∑ i ∈ range (2 * j + 1), ∑ i_1 ∈ range (min j la + 1), ↑(uc e l j (↑(↑M - ↑n) - ↑i) ↑i) * ↑(ga j i la ma i_1) * yh l (↑M - ↑n - ↑i) x * (↑(F ‖y‖ ‖x - y‖) * yh (j + la - 2 * i_1) (↑i + ↑ma - 2 * ↑i_1) y) = …
  · simp only [UU, sum_mul, mul_assoc, yh_mul, mul_sum]; exact sum_congr rfl fun _ _ => sum_congr rfl fun _ _ => by ring
  --> ⊢ ∑ i ∈ range (2 * j + 1), ∑ i_1 ∈ range (min j la + 1), ↑(uc e l j (↑(↑M - ↑n) - ↑i) ↑i) * ↑(ga j i la ma i_1) * yh l (↑M - ↑n - ↑i) x * (↑(Lam (j + la - 2 * i_1) F ‖x‖) * yh (j + la - 2 * i_1) (↑i + ↑ma - 2 * ↑i_1) x) = …
  · rw [sum_comm]; simp only [VT_eq, mul_sum]; exact sum_congr rfl fun _ _ => sum_congr rfl fun _ _ => by ring
section
variable {α : Type*} [MeasurableSpace α] {f g : α → ℂ}
lemma Bdd.mul (h : Bdd f) (k : Bdd g) : Bdd fun x => f x * g x :=
  ⟨h.1.mul k.1, let ⟨C, a⟩ := h.2; let ⟨D, b⟩ := k.2; ⟨C * D, fun x => norm_mul_le_of_le (a x) (b x)⟩⟩
lemma Bdd.comp {β} [MeasurableSpace β] {u : β → α} (h : Bdd f) (m : Measurable u) : Bdd fun x => f (u x) := ⟨h.1.comp m, h.2.imp fun _ a _ => a _⟩
lemma Bdd.sum {ι} {s : Finset ι} {f : ι → α → ℂ} (c : ι → ℂ) (h : ∀ i, Bdd (f i)) : Bdd fun x => ∑ i ∈ s, c i * f i x := by
  choose m C b using h
  --> m : ∀ (i : ι), Measurable (f i);  C : ι → ℝ;  b : ∀ (i : ι) (x : α), ‖f i x‖ ≤ C i
  exact ⟨by fun_prop, _, fun x => norm_sum_le_of_le _ fun i _ => norm_mul_le_of_le le_rfl (b i x)⟩
lemma Bdd.l2 {μ : Measure α} (h : Bdd g) (k : MemLp f 2 μ) : MemLp (fun x => f x * g x) 2 μ :=
  let ⟨C, b⟩ := h.2; k.of_le_mul (c := C) (k.1.mul h.1.aestronglyMeasurable) (ae_of_all _ fun x => by rw [norm_mul, mul_comm]; gcongr; /-> ⊢ ‖g x‖ ≤ C -/ exact b x)
end
lemma UU_bdd (e l j M) : Bdd fun p : Space × Space => UU e l j M p.1 p.2 := .sum _ fun _ => ((yh_bdd _ _).comp measurable_fst).mul ((yh_bdd _ _).comp measurable_snd)
abbrev RF := ℝ → ℝ → ℝ → ℝ
def RF.at (f : RF) (p : Space × Space) : ℝ := f ‖p.1‖ ‖p.2‖ ‖p.1 - p.2‖
lemma Lam_int {G : RF} (h : Integrable G.at) (k) : HasInt volume (fun x : Space => Lam k (G ‖x‖) ‖x‖) (∫ p, G.at p * LC k p.1 p.2) :=
  HasInt.ae ⟨(LC_int h k).integral_prod_left, (integral_prod _ (LC_int h k)).symm⟩ (h.prod_right_ae.mono fun x a => zonal (F := G ‖x‖) a k) rfl
lemma pairPJ {G : RF} (h : Integrable G.at) (e l j M n la ma lb mb nb : ℕ) :
    HasInt volume (fun p : Space × Space => G.at p * (UU e l j (M - n) p.1 p.2 * yh la ma p.2) * yh lb (mb - nb) p.1)
      (∑ k ∈ range (min j la + 1), PJ e l j M n la ma lb mb nb k * ∫ p, G.at p * LC (j + la - 2 * k) p.1 p.2 : ℝ) := by
  have I := ((yh_bdd lb (mb - nb)).comp measurable_fst).int (((UU_bdd e l j (M - n)).mul ((yh_bdd la ma).comp measurable_snd)).int (f := fun p => (G.at p : ℂ)) h.ofReal)
  --> I : Integrable (fun x => ↑(G.at x) * (UU e l j (↑M - ↑n) x.1 x.2 * yh la (↑ma) x.2) * yh lb (↑mb - ↑nb) x.1) volume
  refine ⟨I, (integral_prod _ I).trans ?_⟩
  --> ⊢ ∫ (x : Space) (y : Space), ↑(G.at (x, y)) * (UU e l j (↑M - ↑n) (x, y).1 (x, y).2 * yh la ↑ma (x, y).2) * yh lb (↑mb - ↑nb) (x, y).1 = …
  refine (HasInt.ae (HasInt.sum fun k (_ : k ∈ range (min j la + 1)) => Mean.sum (s := range (min l (j + la - 2 * k) + 1)) (TT e l j M n la ma k)
    (fun w => mean2 (l + (j + la - 2 * k) - 2 * w) (M + ma) (n + 2 * k + 2 * w) lb mb nb) (fun R => Lam (j + la - 2 * k) (G R) R) _ (Lam_int h _)) (h.prod_right_ae.mono fun x a => ?_) ?_).2
  --> x : Space;  a : Integrable (fun y => G.at (x, y)) volume
  --> ⊢ ∑ i ∈ range (min j la + 1), ↑(Lam (j + la - 2 * i) (G ‖x‖) ‖x‖) * (fun x => ∑ i_1 ∈ range (min l (j + la - 2 * i) + 1), ↑(TT e l j M n la ma i i_1) * (yh (l + (j + la - 2 * i) - 2 * i_1) (↑(M + ma) - ↑(n + 2 * i + 2 * i_1)) x * yh lb (↑mb - ↑nb) x)) x = ∫ (y : Space), …
  · simp only [RF.at, integral_mul_const]; rw [leafU (F := G ‖x‖) a]; /-> ⊢ ∑ x_1 ∈ range (min j la + 1), ↑(Lam (j + la - 2 * x_1) (G ‖x‖) ‖x‖) * ∑ i ∈ range (min l (j + la - 2 * x_1) + 1), ↑(TT e l j M n la ma x_1 i) * (yh (l + (j + la - 2 * x_1) - 2 * i) (↑(M + ma) - ↑(n + 2 * x_1 + 2 * i)) x * yh lb (↑mb - ↑nb) x) = (∑ k ∈ range (min j la + 1), ↑(Lam (j + la - 2 * k) (G ‖x‖) ‖x‖) * VT e l j M n la ma k x) * yh lb (↑mb - ↑nb) x -/ simp only [sum_mul, VT, mul_assoc]
  --> ⊢ ∑ i ∈ range (min j la + 1), ↑((∑ i_1 ∈ range (min l (j + la - 2 * i) + 1), TT e l j M n la ma i i_1 * n2 (l + (j + la - 2 * i) - 2 * i_1) (M + ma) (n + 2 * i + 2 * i_1) lb mb nb) * ∫ (p : Space × Space), G.at p * LC (j + la - 2 * i) p.1 p.2) = …
  · rw [← Complex.ofReal_sum]; congr 1; refine sum_congr rfl fun k hk => congrArg (· * _) (sum_congr rfl fun w hw => ?_)
    --> k : ℕ;  hk : k ∈ range (min j la + 1);  w : ℕ;  hw : w ∈ range (min l (j + la - 2 * k) + 1)
    --> ⊢ TT e l j M n la ma k w * n2 (l + (j + la - 2 * k) - 2 * w) (M + ma) (n + 2 * k + 2 * w) lb mb nb = if l + j + la = lb + 2 * k + 2 * w ∧ M + ma + mb = l + j + la + lb + n + nb then TT e l j M n la ma k w * n2 (l + (j + la - 2 * k) - 2 * w) (M + ma) (n + 2 * k + 2 * w) lb mb nb else 0
    rw [mem_range] at hk hw; split_ifs with c; rfl; /-> hk : k < min j la + 1;  hw : w < min l (j + la - 2 * k) + 1;  c : ¬(l + j + la = lb + 2 * k + 2 * w ∧ M + ma + mb = l + j + la + lb + n + nb)  ⊢ TT e l j M n la ma k w * n2 (l + (j + la - 2 * k) - 2 * w) (M + ma) (n + 2 * k + 2 * w) lb mb nb = 0 -/ rw [n2_zero (by omega), mul_zero]

def PF (e l j M n : ℕ) (f : RF) (p : Space × Space) : ℂ := f.at p * UU e l j (M - n) p.1 p.2
def OF (l m : ℕ) (a : ℝ → ℝ) (x : Space) : ℂ := a ‖x‖ * yh l m x
abbrev R2 (a : ℝ → ℝ) : Prop := MemLp (fun x : Space => a ‖x‖) 2
variable {f f' : RF} {a b : ℝ → ℝ}
lemma PF_l2 (h : MemLp f.at 2) (e l j M n) : MemLp (PF e l j M n f) 2 := (UU_bdd _ _ _ _).l2 (f := fun p => (f.at p : ℂ)) h.ofReal
lemma OF_l2 (h : R2 a) (l m) : MemLp (OF l m a) 2 := (yh_bdd _ _).l2 (f := fun p => (a ‖p‖ : ℂ)) h.ofReal
lemma intO (h : R2 a) (k : R2 b) (l m j n) : ∫ x, OF l m a x * OF j n b x = (n2 l m 0 j n 0 * ∫ x : Space, a ‖x‖ * b ‖x‖ : ℝ) :=
  ((mean2 l m 0 j n 0 (fun r => a r * b r) _ ⟨imul h k, rfl⟩).congr (fun x => by simp [OF]; ring) rfl).2
lemma l2_prod {α β 𝕜} [RCLike 𝕜] [MeasureSpace α] [MeasureSpace β] [SFinite (volume : Measure β)] {f : α → 𝕜} {g : β → 𝕜} (h : MemLp f 2) (k : MemLp g 2) :
    MemLp (fun p : α × β => f p.1 * g p.2) 2 :=
  (memLp_two_iff_integrable_sq_norm (h.1.comp_fst.mul k.1.comp_snd)).2 (by
    --> ⊢ Integrable (fun x => ‖((fun z => f z.1) * fun z => g z.2) x‖ ^ 2) (volume.prod volume)
    simpa [mul_pow] using ((memLp_two_iff_integrable_sq_norm h.1).1 h).mul_prod ((memLp_two_iff_integrable_sq_norm k.1).1 k))
lemma intS (h : MemLp f.at 2) (h' : MemLp f'.at 2) (e l j M n e' l' j' M' n') : ∫ p, PF e l j M n f p * PF e' l' j' M' n' f' p =
    (∑ k ∈ range (min j j' + 1), (∑ m ∈ range (2 * j' + 1), uc e' l' j' (M' - n' - m) m * PJ e l j M n j' m l' M' (n' + m) k) * ∫ p, f.at p * f'.at p * LC (j + j' - 2 * k) p.1 p.2 : ℝ) := by
  refine (HasInt.congr (HasInt.sum fun m (_ : m ∈ range (2 * j' + 1)) => (pairPJ (G := fun r s u => f r s u * f' r s u) (imul h h') e l j M n j' m l' M' (n' + m)).mul (uc e' l' j' (M' - n' - m) m)) (fun p => ?_) ?_).2
  --> p : Space × Space
  --> ⊢ ∑ i ∈ range (2 * j' + 1), ↑(uc e' l' j' (↑M' - ↑n' - ↑i) ↑i) * (↑(RF.at (fun r s u => f r s u * f' r s u) p) * (UU e l j (↑M - ↑n) p.1 p.2 * yh j' (↑i) p.2) * yh l' (↑M' - ↑(n' + i)) p.1) = …
  · simp only [PF]; rw [UU.eq_1 e', mul_sum, mul_sum]; /-> ⊢ … = ∑ i ∈ range (2 * j' + 1), ↑(f.at p) * UU e l j (↑M - ↑n) p.1 p.2 * (↑(f'.at p) * (↑(uc e' l' j' (↑(↑M' - ↑n') - ↑i) ↑i) * (yh l' (↑M' - ↑n' - ↑i) p.1 * yh j' (↑i) p.2))) -/ exact sum_congr rfl fun _ _ => by simp [RF.at, sub_sub]; /-> x✝ : x✝¹ ∈ range (2 * j' + 1)  ⊢ ↑(uc e' l' j' (↑M' - (↑n' + ↑x✝¹)) ↑x✝¹) * (↑(f ‖p.1‖ ‖p.2‖ ‖p.1 - p.2‖) * ↑(f' ‖p.1‖ ‖p.2‖ ‖p.1 - p.2‖) * (UU e l j (↑M - ↑n) p.1 p.2 * yh j' (↑x✝¹) p.2) * yh l' (↑M' - (↑n' + ↑x✝¹)) p.1) = ↑(f ‖p.1‖ ‖p.2‖ ‖p.1 - p.2‖) * UU e l j (↑M - ↑n) p.1 p.2 * (↑(f' ‖p.1‖ ‖p.2‖ ‖p.1 - p.2‖) * (↑(uc e' l' j' (↑M' - (↑n' + ↑x✝¹)) ↑x✝¹) * (yh l' (↑M' - (↑n' + ↑x✝¹)) p.1 * yh j' (↑x✝¹) p.2))) -/ ring
  --> ⊢ ∑ i ∈ range (2 * j' + 1), ↑(uc e' l' j' (↑M' - ↑n' - ↑i) ↑i) * ↑(∑ k ∈ range (min j j' + 1), PJ e l j M n j' i l' M' (n' + i) k * ∫ (p : Space × Space), RF.at (fun r s u => f r s u * f' r s u) p * LC (j + j' - 2 * k) p.1 p.2) = …
  · norm_cast; simp only [mul_sum, sum_mul]; rw [sum_comm]; /-> ⊢ ∑ y ∈ range (min j j' + 1), ∑ x ∈ range (2 * j' + 1), uc e' l' j' ↑(Int.subNatNat M' n' - ↑x) ↑x * (PJ e l j M n j' x l' M' (n' + x) y * ∫ (p : Space × Space), … * LC (j + j' - 2 * y) p.1 p.2) = ∑ x ∈ range (min j j' + 1), ∑ i ∈ range (2 * j' + 1), uc e' l' j' ↑(Int.subNatNat M' n' - ↑i) ↑i * PJ e l j M n j' i l' M' (n' + i) x * ∫ (p : Space × Space), f.at p * f'.at p * LC (j + j' - 2 * x) p.1 p.2 -/ exact sum_congr rfl fun _ _ => sum_congr rfl fun _ _ => (mul_assoc _ _ _).symm
def Lf (k : ℕ) (f : RF) (a : ℝ → ℝ) (R : ℝ) : ℝ := Lam k (fun r u => f R r u * a r) R
lemma slice_int (h : MemLp f.at 2) (k : R2 a) : ∀ᵐ x : Space, Integrable fun y : Space => f ‖x‖ ‖y‖ ‖x - y‖ * a ‖y‖ := by
  filter_upwards [h.integrable_sq.prod_right_ae, h.1.prodMk_left] with x p q
  --> x : Space;  p : Integrable (fun y => f.at (x, y) ^ 2) volume
  --> q : AEStronglyMeasurable (fun y => f.at (x, y)) volume
  exact imul ((memLp_two_iff_integrable_sq q).2 p) k
lemma intP (h : MemLp f.at 2) (ha : R2 a) (hb : R2 b) : (∀ k, Integrable fun x : Space => Lf k f a ‖x‖ * b ‖x‖) ∧ ∀ e l j M n la ma lb mb,
    ∫ p, PF e l j M n f p * (OF lb mb b p.1 * OF la ma a p.2) = (∑ k ∈ range (min j la + 1), PJ e l j M n la ma lb mb 0 k * ∫ x : Space, Lf (j + la - 2 * k) f a ‖x‖ * b ‖x‖ : ℝ) := by
  have I : Integrable (RF.at fun r s u => b r * (f r s u * a s)) := (imul h (l2_prod hb ha)).congr (ae_of_all _ fun p => by simp only [RF.at]; /-> p : Space × Space  ⊢ f ‖p.1‖ ‖p.2‖ ‖p.1 - p.2‖ * (b ‖p.1‖ * a ‖p.2‖) = b ‖p.1‖ * (f ‖p.1‖ ‖p.2‖ ‖p.1 - p.2‖ * a ‖p.2‖) -/ ring)
  have J k := (Lam_int I k).congr (g := fun x : Space => Lf k f a ‖x‖ * b ‖x‖) (fun x => by
    --> k : ℕ;  x : Space  ⊢ Lam k (fun s u => b ‖x‖ * (f ‖x‖ s u * a s)) ‖x‖ = Lf k f a ‖x‖ * b ‖x‖
    simp only [Lf, Lam, mul_assoc (b _), integral_const_mul, mul_left_comm _ (b _)]; ring) rfl
  --> J : ∀ (k : ℕ), HasInt volume (fun x => Lf k f a ‖x‖ * b ‖x‖) (∫ (p : Space × Space), RF.at (fun r s u => b r * (f r s u * a s)) p * LC k p.1 p.2)
  exact ⟨fun k => (J k).1, fun e l j M n la ma lb mb => ((pairPJ I e l j M n la ma lb mb 0).congr (fun p => by simp [PF, OF, RF.at]; ring) (by simp only [(J _).2])).2⟩
lemma Lf_l2 (h : MemLp f.at 2) (ha : R2 a) (k) : R2 (Lf k f a) := by
  have hk : MemLp (fun p => f.at p * LC k p.1 p.2) 2 := (memLp_two_iff_integrable_sq (h.1.mul ((Leg_cont k).measurable.comp (by fun_prop)).aestronglyMeasurable)).2
    ((LC_int (LC_int h.integrable_sq k) k).congr (ae_of_all _ fun p => by simp [LC]; /-> p : Space × Space  ⊢ f.at p ^ 2 * Leg k (inner ℝ (un p.1) (un p.2)) * Leg k (inner ℝ (un p.1) (un p.2)) = (f.at p * Leg k (inner ℝ (un p.1) (un p.2))) ^ 2 -/ ring))
  have m := (hk.1.mul ha.1.comp_snd).integral_prod_right'
  --> m : AEStronglyMeasurable (fun x => ∫ (y : Space), ((fun p => f.at p * LC k p.1 p.2) * fun z => a ‖z.2‖) (x, y)) volume
  refine MemLp.ae_eq ((slice_int h ha).mono fun x s => Eq.trans ?_ (zonal (F := fun r u => f ‖x‖ r u * a r) s k)) ((memLp_two_iff_integrable_sq m).2
    ((hk.integrable_sq.integral_prod_left.mul_const (∫ y : Space, a ‖y‖ ^ 2)).mono' (m.pow 2) ?_))
  --> x : Space;  s : Integrable (fun y => f ‖x‖ ‖y‖ ‖x - y‖ * a ‖y‖) volume
  --> ⊢ ∫ (y : Space), ((fun p => f.at p * LC k p.1 p.2) * fun z => a ‖z.2‖) (x, y) = ∫ (y : Space), f ‖x‖ ‖y‖ ‖x - y‖ * a ‖y‖ * LC k x y
  · exact integral_congr_ae (ae_of_all _ fun y => by simp [RF.at]; /-> y : Space  ⊢ f ‖x‖ ‖y‖ ‖x - y‖ * LC k x y * a ‖y‖ = f ‖x‖ ‖y‖ ‖x - y‖ * a ‖y‖ * LC k x y -/ ring)
  --> ⊢ ∀ᵐ (a_1 : Space), ‖(∫ (y : Space), ((fun p => f.at p * LC k p.1 p.2) * fun z => a ‖z.2‖) (a_1, y)) ^ 2‖ ≤ (∫ (y : Space), (f.at (a_1, y) * LC k (a_1, y).1 (a_1, y).2) ^ 2) * ∫ (y : Space), a ‖y‖ ^ 2
  filter_upwards [hk.integrable_sq.prod_right_ae, hk.1.prodMk_left] with x p q
  --> x : Space;  p : Integrable (fun y => (f.at (x, y) * LC k x y) ^ 2) volume
  --> q : AEStronglyMeasurable (fun y => f.at (x, y) * LC k x y) volume
  --> ⊢ ‖(∫ (y : Space), … (x, y)) ^ 2‖ ≤ (∫ (y : Space), (f.at (x, y) * LC k x y) ^ 2) * ∫ (y : Space), a ‖y‖ ^ 2
  have l := (memLp_two_iff_integrable_sq q).2 p
  --> l : MemLp (fun y => f.at (x, y) * LC k x y) 2 volume
  have := real_inner_mul_inner_self_le (FS.tl fun y => f.at (x, y) * LC k x y) (FS.tl fun y : Space => a ‖y‖)
  --> this : inner ℝ (tl fun y => f.at (x, y) * LC k x y) (tl fun y => a ‖y‖) * inner ℝ (tl fun y => f.at (x, y) * LC k x y) (tl fun y => a ‖y‖) ≤ inner ℝ (tl fun y => f.at (x, y) * LC k x y) (tl fun y => f.at (x, y) * LC k x y) * inner ℝ (tl fun y => a ‖y‖) (tl fun y => a ‖y‖)
  rw [tl_inner l ha, tl_inner l l, tl_inner ha ha] at this
  --> this : (∫ (x_1 : Space), f.at (x, x_1) * LC k x x_1 * a ‖x_1‖) * ∫ (x_1 : Space), f.at (x, x_1) * LC k x x_1 * a ‖x_1‖ ≤ (∫ (x_1 : Space), f.at (x, x_1) * LC k x x_1 * (f.at (x, x_1) * LC k x x_1)) * ∫ (x : Space), a ‖x‖ * a ‖x‖
  rw [norm_of_nonneg (sq_nonneg _)]; /-> ⊢ (∫ (y : Space), ((fun p => f.at p * LC k p.1 p.2) * fun z => a ‖z.2‖) (x, y)) ^ 2 ≤ (∫ (y : Space), (f.at (x, y) * LC k x y) ^ 2) * ∫ (y : Space), a ‖y‖ ^ 2 -/ simpa only [sq, Pi.mul_apply] using this
lemma intT (h : MemLp f.at 2) (h' : MemLp f'.at 2) (ha : R2 a) (hb : R2 b) (e l j M n la ma e' l' j' M' n' lb mb) :
    ∫ x, (∫ y, PF e l j M n f (x, y) * OF la ma a y) * (∫ y, PF e' l' j' M' n' f' (x, y) * OF lb mb b y) =
    (∑ K ∈ range (min j' lb + 1), ∑ k ∈ range (min j la + 1), (∑ w ∈ range (min l (j + la - 2 * k) + 1), TT e l j M n la ma k w * ∑ W ∈ range (min l' (j' + lb - 2 * K) + 1),
      TT e' l' j' M' n' lb mb K W * n2 (l + (j + la - 2 * k) - 2 * w) (M + ma) (n + 2 * k + 2 * w) (l' + (j' + lb - 2 * K) - 2 * W) (M' + mb) (n' + 2 * K + 2 * W))
      * ∫ x : Space, Lf (j + la - 2 * k) f a ‖x‖ * Lf (j' + lb - 2 * K) f' b ‖x‖ : ℝ) := by
  simp only [Complex.ofReal_sum]
  --> ⊢ … = ∑ x ∈ range (min j' lb + 1), ∑ i ∈ range (min j la + 1), ↑((∑ w ∈ range (min l (j + la - 2 * i) + 1), TT e l j M n la ma i w * ∑ W ∈ range (min l' (j' + lb - 2 * x) + 1), TT e' l' j' M' n' lb mb x W * n2 (l + (j + la - 2 * i) - 2 * w) (M + ma) (n + 2 * i + 2 * w) (l' + (j' + lb - 2 * x) - 2 * W) (M' + mb) (n' + 2 * x + 2 * W)) * ∫ (x_1 : Space), Lf (j + la - 2 * i) f a ‖x_1‖ * Lf (j' + lb - 2 * x) f' b ‖x_1‖)
  refine (HasInt.ae (HasInt.sum fun K _ => HasInt.sum fun k _ => Mean.sum _ (fun w => Mean.sum _ fun W => mean2 _ _ _ _ _ _) (fun R => Lf (j + la - 2 * k) f a R * Lf (j' + lb - 2 * K) f' b R) _
    ⟨imul (Lf_l2 h ha _) (Lf_l2 h' hb _), rfl⟩) ?_ rfl).2
  filter_upwards [slice_int h ha, slice_int h' hb] with x p q
  --> x : Space;  p : Integrable (fun y => f ‖x‖ ‖y‖ ‖x - y‖ * a ‖y‖) volume
  --> q : Integrable (fun y => f' ‖x‖ ‖y‖ ‖x - y‖ * b ‖y‖) volume  ⊢ (long)
  have E (f : RF) (a e l j M n la ma y) : PF e l j M n f (x, y) * OF la ma a y = (f ‖x‖ ‖y‖ ‖x - y‖ * a ‖y‖ : ℝ) * (UU e l j (M - n) x y * yh la ma y) := by simp [PF, OF, RF.at]; /-> ⊢ ↑(f ‖x‖ ‖y‖ ‖x - y‖) * UU e l j (↑M - ↑n) x y * (↑(a ‖y‖) * yh la (↑ma) y) = ↑(f ‖x‖ ‖y‖ ‖x - y‖) * ↑(a ‖y‖) * … -/ ring
  simp only [E]; rw [leafU (F := fun r u => f ‖x‖ r u * a r) p, leafU (F := fun r u => f' ‖x‖ r u * b r) q, mul_sum]
  refine sum_congr rfl fun K _ => ?_; rw [sum_mul]; refine sum_congr rfl fun k _ => ?_
  --> K : ℕ;  x✝¹ : K ∈ range (min j' lb + 1);  k : ℕ;  x✝ : k ∈ range (min j la + 1)  ⊢ (long)
  rw [mul_mul_mul_comm, VT, VT, sum_mul_sum]; congr 1; /-> ⊢ ↑(Lf (j + la - 2 * k) f a ‖x‖ * Lf (j' + lb - 2 * K) f' b ‖x‖) = ↑(Lam (j + la - 2 * k) (fun r u => f ‖x‖ r u * a r) ‖x‖) * ↑(Lam (j' + lb - 2 * K) (fun r u => f' ‖x‖ r u * b r) ‖x‖) -/ simp [Lf]
  exact sum_congr rfl fun _ _ => (mul_sum _ _ _).trans (sum_congr rfl fun _ _ => by ring)
end FS
end

/-! Radial integrals: multipoles of powers of r12, finite parts, and the Hylleraas integrals. -/
noncomputable section
open MeasureTheory Filter Topology Finset Real
namespace FS
open Numerics
abbrev On (s : Set ℝ) (f : ℝ → ℝ) (a : ℝ) := HasInt (volume.restrict s) f a
lemma ftc {a b : ℝ} {F f : ℝ → ℝ} (l : a ≤ b) (h : ∀ x ∈ Set.Icc a b, HasDerivAt F (f x) x) (c : ContinuousOn f (Set.Icc a b)) : On (Set.Ioo a b) f (F b - F a) :=
  ⟨c.integrableOn_Icc.mono_set Set.Ioo_subset_Icc_self, by
    --> ⊢ ∫ (x : ℝ) in Set.Ioo a b, f x = F b - F a
    rw [← integral_Ioc_eq_integral_Ioo, ← intervalIntegral.integral_of_le l]
    --> ⊢ ∫ (x : ℝ) in a..b, f x = F b - F a
    exact intervalIntegral.integral_eq_sub_of_hasDerivAt (by rwa [Set.uIcc_of_le l]) (c.intervalIntegrable_of_Icc l)⟩
lemma Leg_der (k : ℕ) (x) : HasDerivAt (fun x => Leg (k + 2) x - Leg k x) ((2 * k + 3) * Leg (k + 1) x) x := …  -- left out, as it's proved elsewhere
lemma Leg_end {x : ℝ} (h : x ^ 2 = 1) (k) : Leg (k + 2) x - Leg k x = 0 := by
  have this k : Leg k x = x ^ k := by
    induction k using Nat.twoStepInduction with
    --> a : Leg k x = x ^ k;  b : Leg (k + 1) x = x ^ (k + 1)  ⊢ Leg (k + 2) x = x ^ (k + 2)
    | more k a b => rw [Leg, a, b, div_eq_iff (by positivity)]; /-> ⊢ (2 * ↑k + 3) * x * x ^ (k + 1) - (↑k + 1) * x ^ k = x ^ (k + 2) * (↑k + 2) -/ linear_combination (k + 1) * x ^ k * h
    | _ => simp [Leg]
  simp [this, pow_add, h]
lemma kernel {R r : ℝ} (h : 0 < r) (l : r < R) (c k : ℕ) : On (Set.Ioo (-1) 1) (fun x => √(R ^ 2 + r ^ 2 - 2 * R * r * x) ^ c / √(R ^ 2 + r ^ 2 - 2 * R * r * x) * Leg k x)
    (2 * (r / R) ^ k * R ^ c / R * ∑ n ∈ range (c / 2 + 1), kc c (2 * k + c) n * ((r / R) ^ 2) ^ n) := by
  have hR := h.trans l
  --> hR : 0 < R
  obtain ⟨u, hu⟩ : ∃ u : ℝ → ℝ, u = fun x => √(R ^ 2 + r ^ 2 - 2 * R * r * x) := ⟨_, rfl⟩
  have p x (hx : x ∈ Set.Icc (-1) 1) : 0 < R ^ 2 + r ^ 2 - 2 * R * r * x := by nlinarith [mul_nonneg (mul_pos hR h).le (sub_nonneg.2 hx.2), pow_pos (sub_pos.2 l) 2]
  have u0 x (hx : x ∈ Set.Icc (-1) 1) : u x ≠ 0 := hu ▸ (sqrt_pos.2 (p x hx)).ne'
  have u2 x (hx : x ∈ Set.Icc (-1) 1) : u x ^ 2 = R ^ 2 + r ^ 2 - 2 * R * r * x := hu ▸ sq_sqrt (p x hx).le
  have ud x (hx : x ∈ Set.Icc (-1) 1) : HasDerivAt u (-(R * r) / u x) x := hu ▸ ((((hasDerivAt_id x).const_mul (2 * R * r)).const_sub _).sqrt (p x hx).ne').congr_deriv (by simp only [id]; /-> x : ℝ;  hx : x ∈ Set.Icc (-1) 1  ⊢ -(2 * R * r * 1) / (2 * √(R ^ 2 + r ^ 2 - 2 * R * r * x)) = -(R * r) / √(R ^ 2 + r ^ 2 - 2 * R * r * x) -/ ring)
  have uc : Continuous u := by rw [hu]; /-> ⊢ Continuous fun x => √(R ^ 2 + r ^ 2 - 2 * R * r * x) -/ fun_prop
  have ua : u 1 = R - r := by rw [hu]; /-> ⊢ (fun x => √(R ^ 2 + r ^ 2 - 2 * R * r * x)) 1 = R - r -/ exact (sqrt_eq_iff_mul_self_eq_of_pos (by linarith)).2 (by ring)
  have ub : u (-1) = R + r := by rw [hu]; /-> ⊢ (fun x => √(R ^ 2 + r ^ 2 - 2 * R * r * x)) (-1) = R + r -/ exact (sqrt_eq_iff_mul_self_eq_of_pos (by linarith)).2 (by ring)
  simp only [← congrFun hu]; clear hu p
  --> ⊢ On (Set.Ioo (-1) 1) (fun x => u x ^ c / u x * Leg k x) …
  have I k := (show On (Set.Ioo (-1) 1) (fun x => Leg k x / u x) _ from ⟨((Leg_cont k).continuousOn.div uc.continuousOn u0).integrableOn_Icc.mono_set Set.Ioo_subset_Icc_self, rfl⟩)
  --> I : ∀ (k : ℕ), On (Set.Ioo (-1) 1) (fun x => Leg k x / u x) (∫ (x : ℝ) in Set.Ioo (-1) 1, (fun x => Leg k x / u x) x)
  have C k : ContinuousOn (fun x => Leg k x / u x) (Set.Icc (-1) 1) := (Leg_cont k).continuousOn.div uc.continuousOn u0
  have lap k : ∫ x in Set.Ioo (-1) 1, Leg k x / u x = 2 * (r / R) ^ k / R / (2 * k + 1) := by
    have z : ∫ x in Set.Ioo (-1) 1, Leg 0 x / u x = 2 / R := by
      rw [(ftc (F := fun x => u x / -(R * r)) (by norm_num) (fun x hx => ((ud x hx).div_const _).congr_deriv (by simp only [Leg]; field_simp)) (C 0)).2, ua, ub]; field_simp; /-> ⊢ -(R - r) - -(R + r) = r * 2 -/ ring
    induction k using Nat.twoStepInduction with
    --> ⊢ ∫ (x : ℝ) in Set.Ioo (-1) 1, Leg 0 x / u x = 2 * (r / R) ^ 0 / R / (2 * ↑0 + 1)
    | zero => simpa using z
    | one =>
      --> ⊢ ∫ (x : ℝ) in Set.Ioo (-1) 1, Leg 1 x / u x = 2 * (r / R) ^ 1 / R / (2 * ↑1 + 1)
      have := (((I 0).mul (R ^ 2 + r ^ 2)).sub ((I 1).mul (2 * R * r))).2.symm.trans (ftc (F := fun x => u x ^ 3 / -(3 * R * r)) (by norm_num)
        (fun x hx => (((ud x hx).pow 3).div_const _).congr_deriv (by have := u0 x hx; simp [Leg, u2 x hx]; field_simp)) (by fun_prop)).2
      --> this : ((R ^ 2 + r ^ 2) * ∫ (x : ℝ) in Set.Ioo (-1) 1, (fun x => Leg 0 x / u x) x) - 2 * R * r * ∫ (x : ℝ) in Set.Ioo (-1) 1, (fun x => Leg 1 x / u x) x = u 1 ^ 3 / -(3 * R * r) - u (-1) ^ 3 / -(3 * R * r)
      rw [z, ua, ub] at this; apply mul_left_cancel₀ (show 2 * R * r ≠ 0 by positivity); /-> this : (R ^ 2 + r ^ 2) * (2 / R) - … = (R - r) ^ 3 / -(3 * R * r) - (R + r) ^ 3 / -(3 * R * r)  ⊢ 2 * R * r * ∫ (x : ℝ) in Set.Ioo (-1) 1, Leg 1 x / u x = 2 * R * r * (2 * (r / R) ^ 1 / R / (2 * ↑1 + 1)) -/ linear_combination (norm := (push_cast; field_simp; ring)) -this
    | more k a b =>
      --> a : ∫ (x : ℝ) in Set.Ioo (-1) 1, Leg k x / u x = 2 * (r / R) ^ k / R / (2 * ↑k + 1)
      --> b : ∫ (x : ℝ) in Set.Ioo (-1) 1, Leg (k + 1) x / u x = 2 * (r / R) ^ (k + 1) / R / (2 * ↑(k + 1) + 1)
      --> ⊢ ∫ (x : ℝ) in Set.Ioo (-1) 1, Leg (k + 2) x / u x = 2 * (r / R) ^ (k + 2) / R / (2 * ↑(k + 2) + 1)
      have := ((((I (k + 1)).mul ((2 * k + 3) * (R ^ 2 + r ^ 2))).sub ((I (k + 2)).mul (R * r * (2 * k + 5)))).sub ((I k).mul (R * r * (2 * k + 1)))).2.symm.trans (ftc (by norm_num)
        (fun x hx => ((ud x hx).mul (Leg_der k x)).congr_deriv (by
          --> x : ℝ;  hx : x ∈ Set.Icc (-1) 1
          --> ⊢ -(R * r) / u x * (Leg (k + 2) x - Leg k x) + u x * ((2 * ↑k + 3) * Leg (k + 1) x) = (2 * ↑k + 3) * (R ^ 2 + r ^ 2) * (Leg (k + 1) x / u x) - R * r * (2 * ↑k + 5) * (Leg (k + 2) x / u x) - R * r * (2 * ↑k + 1) * (Leg k x / u x)
          have := u0 x hx; have e := Leg_rec (k + 1) x; push_cast at e; field_simp; rw [u2 x hx]; linear_combination 2 * R * r * e)) (by fun_prop)).2
      --> this : (((2 * ↑k + 3) * (R ^ 2 + r ^ 2) * ∫ (x : ℝ) in Set.Ioo (-1) 1, (fun x => Leg (k + 1) x / u x) x) - R * r * (2 * ↑k + 5) * ∫ (x : ℝ) in Set.Ioo (-1) 1, (fun x => Leg (k + 2) x / u x) x) - R * r * (2 * ↑k + 1) * ∫ (x : ℝ) in Set.Ioo (-1) 1, (fun x => Leg k x / u x) x = (u * fun x => Leg (k + 2) x - Leg k x) 1 - (u * fun x => Leg (k + 2) x - Leg k x) (-1)
      simp only [a, b, Pi.mul_apply, Leg_end (one_pow 2), Leg_end neg_one_sq] at this
      --> this : ((2 * ↑k + 3) * (R ^ 2 + r ^ 2) * (2 * (r / R) ^ (k + 1) / R / (2 * ↑(k + 1) + 1)) - R * r * (2 * ↑k + 5) * ∫ (x : ℝ) in Set.Ioo (-1) 1, Leg (k + 2) x / u x) - R * r * (2 * ↑k + 1) * (2 * (r / R) ^ k / R / (2 * ↑k + 1)) = u 1 * 0 - u (-1) * 0
      apply mul_left_cancel₀ (show R * r * (2 * k + 5) ≠ 0 by positivity); simp only [pow_add] at this ⊢; /-> this : ((2 * ↑k + 3) * (R ^ 2 + r ^ 2) * (2 * ((r / R) ^ k * (r / R) ^ 1) / R / (2 * ↑(k + 1) + 1)) - …) - … = u 1 * 0 - u (-1) * 0  ⊢ R * r * (2 * ↑k + 5) * … = R * r * (2 * ↑k + 5) * (2 * ((r / R) ^ k * (r / R) ^ 2) / R / (2 * ↑(k + 2) + 1)) -/ linear_combination (norm := (push_cast; field_simp; ring)) -this
  induction c using Nat.twoStepInduction generalizing k with
  --> ⊢ On (Set.Ioo (-1) 1) (fun x => u x ^ 0 / u x * Leg k x) (2 * (r / R) ^ k * R ^ 0 / R * ∑ n ∈ range (0 / 2 + 1), kc 0 (2 * k + 0) n * ((r / R) ^ 2) ^ n)
  | zero => exact (I k).congr (fun x => by ring) (by rw [lap]; unfold kc; simp; /-> ⊢ 2 * (r / R) ^ k / R / (2 * ↑k + 1) = 2 * (r / R) ^ k / R * (2 * ↑k + 1)⁻¹ -/ ring)
  | one =>
    --> ⊢ On (Set.Ioo (-1) 1) (fun x => u x ^ 1 / u x * Leg k x) (2 * (r / R) ^ k * R ^ 1 / R * ∑ n ∈ range (1 / 2 + 1), kc 1 (2 * k + 1) n * ((r / R) ^ 2) ^ n)
    rcases k with _ | k
    --> ⊢ On (Set.Ioo (-1) 1) (fun x => u x ^ 1 / u x * Leg 0 x) (2 * (r / R) ^ 0 * R ^ 1 / R * ∑ n ∈ range (1 / 2 + 1), kc 1 (2 * 0 + 1) n * ((r / R) ^ 2) ^ n)
    · exact (ftc (by norm_num) (fun x _ => hasDerivAt_id x) continuousOn_const).on measurableSet_Ioo (fun x hx => by simp [Leg, u0 x (Set.Ioo_subset_Icc_self hx)]) (by unfold kc; norm_num [hR.ne'])
    --> ⊢ On (Set.Ioo (-1) 1) (fun x => u x ^ 1 / u x * Leg (k + 1) x) (2 * (r / R) ^ (k + 1) * R ^ 1 / R * ∑ n ∈ range (1 / 2 + 1), kc 1 (2 * (k + 1) + 1) n * ((r / R) ^ 2) ^ n)
    · exact ((ftc (by norm_num) (fun x _ => Leg_der k x) (by fun_prop)).mul (2 * k + 3 : ℝ)⁻¹).on measurableSet_Ioo (fun x hx => by have := u0 x (Set.Ioo_subset_Icc_self hx); field_simp) (by unfold kc; simp [Leg_end])
  | more c a _ =>
    --> a : ∀ (k : ℕ), On (Set.Ioo (-1) 1) (fun x => u x ^ c / u x * Leg k x) (2 * (r / R) ^ k * R ^ c / R * ∑ n ∈ range (c / 2 + 1), kc c (2 * k + c) n * ((r / R) ^ 2) ^ n)
    --> a✝ : ∀ (k : ℕ), On (Set.Ioo (-1) 1) (fun x => u x ^ (c + 1) / u x * Leg k x) (2 * (r / R) ^ k * R ^ (c + 1) / R * ∑ n ∈ range ((c + 1) / 2 + 1), kc (c + 1) (2 * k + (c + 1)) n * ((r / R) ^ 2) ^ n)
    --> ⊢ On (Set.Ioo (-1) 1) (fun x => u x ^ (c + 2) / u x * Leg k x) (2 * (r / R) ^ k * R ^ (c + 2) / R * ∑ n ∈ range ((c + 2) / 2 + 1), kc (c + 2) (2 * k + (c + 2)) n * ((r / R) ^ 2) ^ n)
    refine ((((a k).mul (R ^ 2 + r ^ 2)).sub ((a (k + 1)).mul (2 * R * r * (k + 1) / (2 * k + 1)))).sub ((a (k - 1)).mul (2 * R * r * k / (2 * k + 1)))).on measurableSet_Ioo (fun x hx => ?_) ?_
    --> x : ℝ;  hx : x ∈ Set.Ioo (-1) 1
    --> ⊢ (R ^ 2 + r ^ 2) * (u x ^ c / u x * Leg k x) - 2 * R * r * (↑k + 1) / (2 * ↑k + 1) * (u x ^ c / u x * Leg (k + 1) x) - 2 * R * r * ↑k / (2 * ↑k + 1) * (u x ^ c / u x * Leg (k - 1) x) = u x ^ (c + 2) / u x * Leg k x
    · rw [pow_add, u2 x (Set.Ioo_subset_Icc_self hx)]; /-> ⊢ … = u x ^ c * (R ^ 2 + r ^ 2 - 2 * R * r * x) / u x * Leg k x -/ linear_combination (norm := (field_simp; ring)) -(2 * R * r / (2 * k + 1) * u x ^ c / u x) * Leg_rec k x
    have e : ∑ n ∈ range ((c + 2) / 2 + 1), kc (c + 2) (2 * k + (c + 2)) n * ((r / R) ^ 2) ^ n = ∑ n ∈ range (c / 2 + 1), ((1 + (r / R) ^ 2) * (kc c (2 * k + c) n * ((r / R) ^ 2) ^ n)
        - (2 * k + 2) / (2 * k + 1) * (r / R) ^ 2 * (kc c (2 * (k + 1) + c) n * ((r / R) ^ 2) ^ n) - 2 * k / (2 * k + 1) * (kc c (2 * (k - 1) + c) n * ((r / R) ^ 2) ^ n)) := by
      rw [sum_congr rfl fun n _ => by rw [kc, if_neg (by omega), if_neg (by omega), add_mul], sum_add_distrib, Nat.add_div_right _ two_pos, sum_range_succ, sum_range_succ' _ (c / 2 + 1)]
      simp only [lt_irrefl, if_false, if_true, zero_mul, add_zero, ← sum_add_distrib]
      refine sum_congr rfl fun n hn => ?_
      --> n : ℕ;  hn : n ∈ range (c / 2 + 1)  ⊢ (long)
      rw [if_pos (mem_range.1 hn), if_neg (by omega), show 2 * k + (c + 2) - 2 = 2 * k + c by omega, show 2 * (k + 1) + c = 2 * k + (c + 2) by omega]
      --> ⊢ (kc (c + 2 - 2) (2 * k + c) n - (↑(2 * k + (c + 2)) - ↑(c + 2)) / (↑(2 * k + (c + 2)) - ↑(c + 2) + 1) * kc (c + 2 - 2) (2 * k + (c + 2) - 4) n) * ((r / R) ^ 2) ^ n + (kc (c + 2 - 2) (2 * k + c) (n + 1 - 1) - (↑(2 * k + (c + 2)) - ↑(c + 2) + 2) / (↑(2 * k + (c + 2)) - ↑(c + 2) + 1) * kc (c + 2 - 2) (2 * k + (c + 2)) (n + 1 - 1)) * ((r / R) ^ 2) ^ (n + 1) = … - … * (kc c (2 * k + (c + 2)) n * ((r / R) ^ 2) ^ n) - …
      rcases k with _ | k; simp; /-> ⊢ kc c c n * ((r / R) ^ 2) ^ n + (kc c c n - 2 * kc c (c + 2) n) * ((r / R) ^ 2) ^ (n + 1) = (1 + (r / R) ^ 2) * (kc c c n * ((r / R) ^ 2) ^ n) - 2 * (r / R) ^ 2 * (kc c (c + 2) n * ((r / R) ^ 2) ^ n) -/ ring
      rw [show 2 * (k + 1) + (c + 2) - 4 = 2 * k + c by omega]; simp; ring
    rw [e]; simp only [sum_sub_distrib, ← mul_sum]
    rcases k with _ | k <;> simp [pow_succ] <;> field_simp <;> ring

lemma gam_int {g : ℝ} (h : 0 < g) (n : ℕ) : IntegrableOn (fun r : ℝ => r ^ n * exp (-g * r)) (Set.Ioi 0) := by
  simpa using integrableOn_rpow_mul_exp_neg_mul_rpow (s := n) (p := 1) (by linarith [n.cast_nonneg (α := ℝ)]) one_pos h
lemma exp_der (g r : ℝ) : HasDerivAt (fun r => exp (-g * r)) (-g * exp (-g * r)) r := ((hasDerivAt_id r).const_mul (-g)).exp.congr_deriv (by simp [mul_comm])
lemma tail {g R : ℝ} (h : 0 < g) (hR : 0 ≤ R) (n : ℕ) : On (Set.Ioi R) (fun r => r ^ n * exp (-g * r)) (mom n g * exp (-g * R) * ∑ m ∈ range (n + 1), g ^ m / m.factorial * R ^ m) := by
  have I n := (gam_int h n).mono_set (Set.Ioi_subset_Ioi hR)
  --> I : ∀ (n : ℕ), IntegrableOn (fun r => r ^ n * rexp (-g * r)) (Set.Ioi R) volume
  induction n with
  --> ⊢ On (Set.Ioi R) (fun r => r ^ 0 * rexp (-g * r)) (mom 0 g * rexp (-g * R) * ∑ m ∈ range (0 + 1), g ^ m / ↑m.factorial * R ^ m)
  | zero => exact ⟨I 0, by simp only [pow_zero, one_mul]; rw [integral_exp_mul_Ioi (by linarith)]; simp [mom]; /-> ⊢ rexp (-(g * R)) / g = g⁻¹ * rexp (-(g * R)) -/ ring⟩
  | succ n ih =>
    --> ih : On (Set.Ioi R) (fun r => r ^ n * rexp (-g * r)) (mom n g * rexp (-g * R) * ∑ m ∈ range (n + 1), g ^ m / ↑m.factorial * R ^ m)
    --> ⊢ On (Set.Ioi R) (fun r => r ^ (n + 1) * rexp (-g * r)) (mom (n + 1) g * rexp (-g * R) * ∑ m ∈ range (n + 1 + 1), g ^ m / ↑m.factorial * R ^ m)
    have J := ((I n).const_mul (n + 1)).sub ((I (n + 1)).const_mul g)
    --> J : Integrable ((fun x => (↑n + 1) * (x ^ n * rexp (-g * x))) - fun x => g * (x ^ (n + 1) * rexp (-g * x))) (volume.restrict (Set.Ioi R))
    have := integral_Ioi_of_hasDerivAt_of_tendsto' (m := 0) (fun r _ => ((hasDerivAt_pow (n + 1) r).fun_mul (exp_der g r)).congr_deriv (by simp; ring)) J
      (by simpa only [rpow_natCast] using tendsto_rpow_mul_exp_neg_mul_atTop_nhds_zero (n + 1 : ℕ) g h)
    --> this : ∫ (x : ℝ) in Set.Ioi R, ((fun x => (↑n + 1) * (x ^ n * rexp (-g * x))) - fun x => g * (x ^ (n + 1) * rexp (-g * x))) x = 0 - R ^ (n + 1) * rexp (-g * R)
    refine (((ih.mul (n + 1)).sub ⟨J, this⟩).mul g⁻¹).congr (fun r => by simp [h.ne']) ?_
    --> ⊢ g⁻¹ * ((↑n + 1) * (mom n g * rexp (-g * R) * ∑ m ∈ range (n + 1), g ^ m / ↑m.factorial * R ^ m) - (0 - R ^ (n + 1) * rexp (-g * R))) = mom (n + 1) g * rexp (-g * R) * …
    rw [sum_range_succ _ (n + 1)]; simp only [mom, Nat.factorial_succ]; push_cast; field_simp; /-> ⊢ ((↑n + 1) * ↑n.factorial * rexp (-(g * R)) * ∑ x ∈ range (n + 1), g ^ x * R ^ x / ↑x.factorial - g ^ (n + 1) * (0 - rexp (-(g * R)) * R ^ (n + 1))) * g ^ (n + 1 + 1) = g * g ^ (n + 1) * rexp (-(g * R)) * ((↑n + 1) * ↑n.factorial * ∑ x ∈ range (n + 1), g ^ x * R ^ x / ↑x.factorial + g ^ (n + 1) * R ^ (n + 1)) -/ ring
lemma gam {g : ℝ} (h : 0 < g) (n : ℕ) : On (Set.Ioi 0) (fun r => r ^ n * exp (-g * r)) (mom n g) := by simpa [sum_range_succ'] using tail h le_rfl n
lemma radial {f : ℝ → ℝ} {a} : HasInt volume (fun x : Space => f ‖x‖) (4 * π * a) ↔ On (Set.Ioi 0) (fun r => r ^ 2 * f r) a := by
  refine and_congr (by simpa [IntegrableOn] using integrable_fun_norm_addHaar (E := Space) volume (f := f)) ?_
  --> ⊢ ∫ (x : Space), (fun x => f ‖x‖) x = 4 * π * a ↔ ∫ (x : ℝ) in Set.Ioi 0, (fun r => r ^ 2 * f r) x = a
  rw [integral_fun_norm_addHaar, ← mul_right_inj' (b := ∫ r in _, r ^ 2 * f r) (show 4 * π ≠ 0 by positivity)]
  --> ⊢ Module.finrank ℝ Space • volume.real (Metric.ball 0 1) • ∫ (y : ℝ) in Set.Ioi 0, y ^ (Module.finrank ℝ Space - 1) • f y = 4 * π * a ↔ 4 * π * ∫ (r : ℝ) in Set.Ioi 0, r ^ 2 * f r = 4 * π * a
  refine Eq.congr_left ?_; simp [Measure.real, ENNReal.toReal_ofReal (show 0 ≤ π * 4 / 3 by positivity)]; /-> ⊢ 3 * (π * 4 / 3 * ∫ (y : ℝ) in Set.Ioi 0, y ^ 2 * f y) = 4 * π * ∫ (y : ℝ) in Set.Ioi 0, y ^ 2 * f y -/ ring

def E1 (ε : ℝ) : ℝ := ∫ r in Set.Ioi ε, exp (-1 * r) / r ^ 1
lemma neg_int {g ε : ℝ} (h : 0 < g) (e : 0 < ε) (m : ℕ) : IntegrableOn (fun r => exp (-g * r) / r ^ m) (Set.Ioi ε) :=
  ((exp_neg_integrableOn_Ioi ε h).div_const (ε ^ m)).mono' (Measurable.aestronglyMeasurable (by fun_prop)) (ae_restrict_of_forall_mem measurableSet_Ioi fun r (k : ε < r) => by
    --> ⊢ ‖rexp (-g * r) / r ^ m‖ ≤ rexp (-g * r) / ε ^ m
    have := e.trans k; rw [norm_of_nonneg (by positivity)]; /-> this : 0 < r  ⊢ rexp (-g * r) / r ^ m ≤ rexp (-g * r) / ε ^ m -/ gcongr)
/-- `f` has the finite part `v`: the limit of its integral from `ε`, less inverse powers of `ε` and a multiple of `E1 ε`. -/
def HasFP (f : ℝ → ℝ) (v : ℝ) : Prop := ∃ (P : Polynomial ℝ) (b : ℝ) (u : ℝ → ℝ), Tendsto u (𝓝[>] 0) (𝓝 v) ∧ ∀ ε, 0 < ε → On (Set.Ioi ε) f (u ε + ε⁻¹ * P.eval ε⁻¹ + b * E1 ε)
lemma HasFP.add {f g a b} (h : HasFP f a) (k : HasFP g b) : HasFP (fun r => f r + g r) (a + b) :=
  let ⟨P, b, _, t, h⟩ := h; let ⟨Q, c, _, s, k⟩ := k; ⟨P + Q, b + c, _, t.add s, fun ε e => ((h ε e).add (k ε e)).congr (fun _ => rfl) (by simp; /-> ⊢ w✝¹ ε + ε⁻¹ * Polynomial.eval ε⁻¹ P + b * E1 ε + (w✝ ε + ε⁻¹ * Polynomial.eval ε⁻¹ Q + c * E1 ε) = w✝¹ ε + w✝ ε + ε⁻¹ * (Polynomial.eval ε⁻¹ P + Polynomial.eval ε⁻¹ Q) + (b + c) * E1 ε -/ ring)⟩
lemma HasFP.mul {f a} (h : HasFP f a) (c) : HasFP (fun r => c * f r) (c * a) :=
  let ⟨P, b, _, t, h⟩ := h; ⟨c • P, c * b, _, t.const_mul c, fun ε e => ((h ε e).mul c).congr (fun _ => rfl) (by simp; /-> ⊢ c * (w✝ ε + ε⁻¹ * Polynomial.eval ε⁻¹ P + b * E1 ε) = c * w✝ ε + ε⁻¹ * (c * Polynomial.eval ε⁻¹ P) + c * b * E1 ε -/ ring)⟩
lemma HasFP.congr {f g a b} (h : HasFP f a) (k : ∀ r, 0 < r → f r = g r) (l : a = b) : HasFP g b :=
  let ⟨P, b, u, t, h⟩ := h; ⟨P, b, u, l ▸ t, fun ε e => (h ε e).on measurableSet_Ioi (fun r m => k r (e.trans m)) rfl⟩
lemma HasFP.of {f a} (h : On (Set.Ioi 0) f a) : HasFP f a :=
  ⟨0, 0, fun ε => ∫ r in Set.Ioi ε, f r, h.2 ▸ (IntegrableOn.continuousWithinAt_Ici_primitive_Ioi h.1).mono Set.Ioi_subset_Ici_self, fun ε e => ⟨IntegrableOn.mono_set h.1 (Set.Ioi_subset_Ioi e.le), by simp⟩⟩
lemma HasFP.sum {ι} (s : Finset ι) {f : ι → ℝ → ℝ} {a : ι → ℝ} (h : ∀ i, HasFP (f i) (a i)) : HasFP (fun r => ∑ i ∈ s, f i r) (∑ i ∈ s, a i) := by
  classical
  induction s using Finset.induction with
  --> ⊢ HasFP (fun r => ∑ i ∈ ∅, f i r) (∑ i ∈ ∅, a i)
  | empty => simpa using HasFP.of .zero
  --> h : ∀ (i : ι), HasFP (f i) (a✝ i);  a : ι;  ha : a ∉ s
  --> ih : HasFP (fun r => ∑ i ∈ s, f i r) (∑ i ∈ s, a✝ i)
  --> ⊢ HasFP (fun r => ∑ i ∈ insert a s, f i r) (∑ i ∈ insert a s, a✝ i)
  | insert a s ha ih => simpa [sum_insert ha] using (h a).add ih
lemma E1_log {g : ℝ} (h : 0 < g) : ∃ c, Tendsto (fun ε => E1 ε + log ε) (𝓝[>] 0) (𝓝 c) := by
  have c : Continuous (dslope (fun r => exp (-1 * r)) 0) := continuousOn_univ.1 ((continuousOn_dslope univ_mem).2 ⟨by fun_prop, by fun_prop⟩)
  refine ⟨_, (((intervalIntegral.continuous_primitive (μ := volume) c.intervalIntegrable 1).tendsto 0).mono_left nhdsWithin_le_nhds |>.const_sub (E1 1)).congr' ?_⟩
  --> ⊢ (fun x => E1 1 - ∫ (x : ℝ) in 1..x, dslope (fun r => rexp (-1 * r)) 0 x) =ᶠ[𝓝[>] 0] fun ε => E1 ε + log ε
  filter_upwards [Ioo_mem_nhdsGT one_pos] with ε e
  --> ε : ℝ;  e : ε ∈ Set.Ioo 0 1
  --> ⊢ E1 1 - ∫ (x : ℝ) in 1..ε, dslope (fun r => rexp (-1 * r)) 0 x = E1 ε + log ε
  have z : (0:ℝ) ∉ Set.uIcc ε 1 := Set.notMem_uIcc_of_lt e.1 one_pos
  have := intervalIntegral.integral_Ioi_sub_Ioi (neg_int one_pos e.1 1) e.2.le
  --> this : ∫ (x : ℝ) in Set.Ioi ε, rexp (-1 * x) / x ^ 1 ∂volume - ∫ (x : ℝ) in Set.Ioi 1, rexp (-1 * x) / x ^ 1 ∂volume = ∫ (x : ℝ) in ε..1, rexp (-1 * x) / x ^ 1
  rw [intervalIntegral.integral_congr (g := fun r => dslope (fun r => exp (-1 * r)) 0 r + r⁻¹) (fun r k => by simp [dslope_of_ne _ (ne_of_mem_of_not_mem k z), slope]; /-> r : ℝ;  k : r ∈ Set.uIcc ε 1  ⊢ rexp (-r) / r = r⁻¹ * (rexp (-r) - 1) + r⁻¹ -/ ring),
    intervalIntegral.integral_add (c.intervalIntegrable _ _) (by simp [z]), integral_inv z, intervalIntegral.integral_symm, one_div, log_inv] at this
  --> this : … = (-∫ (x : ℝ) in 1..ε, dslope (fun r => rexp (-1 * r)) 0 x) + -log ε
  simp only [E1]; /-> ⊢ (∫ (r : ℝ) in Set.Ioi 1, rexp (-1 * r) / r ^ 1) - … = (∫ (r : ℝ) in Set.Ioi ε, rexp (-1 * r) / r ^ 1) + log ε -/ linarith
lemma HasFP.eq {f a} (h : HasFP f a) (I : IntegrableOn f (Set.Ioi 0)) : On (Set.Ioi 0) f a := by
  obtain ⟨P, b, u, t, k⟩ := h.add ((HasFP.of ⟨I, rfl⟩).mul (-1))
  --> P : Polynomial ℝ;  b : ℝ;  u : ℝ → ℝ
  --> t : Tendsto u (𝓝[>] 0) (𝓝 (a + -1 * ∫ (x : ℝ) in Set.Ioi 0, f x))
  --> k : ∀ (ε : ℝ), 0 < ε → On (Set.Ioi ε) (fun r => f r + -1 * f r) (u ε + ε⁻¹ * Polynomial.eval ε⁻¹ P + b * E1 ε)
  have e : ∀ᶠ ε in 𝓝[>] 0, 0 < ε ∧ 0 = u ε + ε⁻¹ * P.eval ε⁻¹ + b * E1 ε := eventually_nhdsWithin_of_forall fun ε e => ⟨e, by simpa using (k ε e).2⟩
  obtain ⟨c, l⟩ := E1_log one_pos
  --> c : ℝ;  l : Tendsto (fun ε => E1 ε + log ε) (𝓝[>] 0) (𝓝 c)
  have i : Tendsto (fun ε : ℝ => ε) (𝓝[>] 0) (𝓝 0) := nhdsWithin_le_nhds
  have p : Tendsto (fun ε : ℝ => P.eval ε⁻¹) (𝓝[>] 0) (𝓝 0) := by
    have := (((continuous_mul_log.tendsto 0).comp i).const_mul b).sub (i.mul (t.add (l.const_mul b)))
    --> this : Tendsto (fun x => b * ((fun x => x * log x) ∘ fun ε => ε) x - x * (u x + b * (E1 x + log x))) (𝓝[>] 0) (𝓝 (b * (0 * log 0) - 0 * ((a + -1 * ∫ (x : ℝ) in Set.Ioi 0, f x) + b * c)))
    simp only [zero_mul, mul_zero, sub_zero] at this
    --> this : Tendsto (fun x => b * ((fun x => x * log x) ∘ fun ε => ε) x - x * (u x + b * (E1 x + log x))) (𝓝[>] 0) (𝓝 0)
    exact this.congr' (e.mono fun ε ⟨p, q⟩ => by simp only [Function.comp]; /-> ε : ℝ;  x✝ : 0 < ε ∧ 0 = u ε + ε⁻¹ * Polynomial.eval ε⁻¹ P + b * E1 ε;  p : 0 < ε;  q : 0 = u ε + ε⁻¹ * Polynomial.eval ε⁻¹ P + b * E1 ε  ⊢ b * (ε * log ε) - ε * (u ε + b * (E1 ε + log ε)) = Polynomial.eval ε⁻¹ P -/ linear_combination (norm := (field_simp; ring)) ε * q)
  obtain rfl : P = 0 := Polynomial.leadingCoeff_eq_zero.1 ((Polynomial.tendsto_nhds_iff P).1 (by simpa [Function.comp_def] using p.comp tendsto_inv_atTop_nhdsGT_zero)).1
  obtain rfl : b = 0 := by
    by_contra n
    --> n : ¬b = 0  ⊢ False
    exact not_tendsto_nhds_of_tendsto_atBot tendsto_log_nhdsGT_zero _ ((l.add (t.div_const b)).congr' (e.mono fun ε ⟨p, q⟩ => by simp at q; field_simp; /-> ε : ℝ;  x✝ : 0 < ε ∧ 0 = u ε + ε⁻¹ * Polynomial.eval ε⁻¹ 0 + b * E1 ε;  p : 0 < ε;  q : 0 = u ε + b * E1 ε  ⊢ (E1 ε + log ε) * b + u ε = log ε * b -/ linarith))
  have := tendsto_nhds_unique t (tendsto_const_nhds (x := 0) |>.congr' (e.mono fun ε q => by simpa using q.2))
  --> this : a + -1 * ∫ (x : ℝ) in Set.Ioi 0, f x = 0
  exact ⟨I, by linarith⟩
lemma fp_neg {g : ℝ} (h : 0 < g) (m : ℕ) : HasFP (fun r => exp (-g * r) / r ^ (m + 1)) (fpn m g) := by
  induction m with
  | zero =>
    --> ⊢ HasFP (fun r => rexp (-g * r) / r ^ (0 + 1)) (fpn 0 g)
    obtain ⟨c, l⟩ := E1_log one_pos
    --> c : ℝ;  l : Tendsto (fun ε => E1 ε + log ε) (𝓝[>] 0) (𝓝 c)
    have t : Tendsto (fun ε : ℝ => g * ε) (𝓝[>] 0) (𝓝[>] 0) := by simpa using TendstoNhdsWithinIoi.const_mul h (tendsto_id (x := 𝓝[>] (0:ℝ)))
    refine ⟨0, 1, _, by unfold fpn; simpa using ((l.comp t).sub l).sub_const (log g), fun ε e => ⟨neg_int h e _, ?_⟩⟩
    --> ε : ℝ;  e : 0 < ε
    --> ⊢ ∫ (x : ℝ) in Set.Ioi ε, … x = E1 (g * ε) + log (g * ε) - (E1 ε + log ε) - log g + ε⁻¹ * Polynomial.eval ε⁻¹ 0 + 1 * E1 ε
    have := integral_comp_mul_left_Ioi' (fun r => exp (-1 * r) / r ^ 1) ε h
    --> this : g • ∫ (x : ℝ) in Set.Ioi ε, rexp (-1 * (g * x)) / (g * x) ^ 1 = ∫ (x : ℝ) in Set.Ioi (g * ε), rexp (-1 * x) / x ^ 1
    rw [← integral_smul] at this; simp only [E1, ← this, log_mul h.ne' e.ne']; simp [← mul_div_assoc, mul_div_mul_left _ _ h.ne']; /-> this : ∫ (a : ℝ) in Set.Ioi ε, g • (rexp (-1 * (g * a)) / (g * a) ^ 1) = …  ⊢ ∫ (x : ℝ) in Set.Ioi ε, rexp (-(g * x)) / x = (∫ (a : ℝ) in Set.Ioi ε, rexp (-(g * a)) / a) + (log g + log ε) - ((∫ (r : ℝ) in Set.Ioi ε, rexp (-r) / r) + log ε) - log g + ∫ (r : ℝ) in Set.Ioi ε, rexp (-r) / r -/ ring
  | succ m ih =>
    --> ih : HasFP (fun r => rexp (-g * r) / r ^ (m + 1)) (fpn m g)
    --> ⊢ HasFP (fun r => rexp (-g * r) / r ^ (m + 1 + 1)) (fpn (m + 1) g)
    have T (m : ℕ) : ∃ (P : Polynomial ℝ), ∀ ε : ℝ, ε ≠ 0 → (∑ j ∈ range m, (-g * ε) ^ j / j.factorial) / ε ^ m = ε⁻¹ * P.eval ε⁻¹ := by
      induction m with
      --> ih : HasFP (fun r => rexp (-g * r) / r ^ (m + 1)) (fpn m g)
      --> ⊢ ∃ P, ∀ (ε : ℝ), ε ≠ 0 → (∑ j ∈ range 0, (-g * ε) ^ j / ↑j.factorial) / ε ^ 0 = ε⁻¹ * Polynomial.eval ε⁻¹ P
      | zero => exact ⟨0, by simp⟩
      --> ih : ∃ P, ∀ (ε : ℝ), ε ≠ 0 → (∑ j ∈ range m, (-g * ε) ^ j / ↑j.factorial) / ε ^ m = ε⁻¹ * Polynomial.eval ε⁻¹ P
      --> ⊢ ∃ P, ∀ (ε : ℝ), ε ≠ 0 → (∑ j ∈ range (m + 1), (-g * ε) ^ j / ↑j.factorial) / ε ^ (m + 1) = ε⁻¹ * Polynomial.eval ε⁻¹ P
      | succ m ih => obtain ⟨P, k⟩ := ih; exact ⟨.X * P + .C ((-g) ^ m / m.factorial), fun ε e => by
          --> ih : HasFP (fun r => rexp (-g * r) / r ^ (m✝ + 1)) (fpn m✝ g);  P : Polynomial ℝ
          --> k : ∀ (ε : ℝ), ε ≠ 0 → (∑ j ∈ range m, (-g * ε) ^ j / ↑j.factorial) / ε ^ m = ε⁻¹ * Polynomial.eval ε⁻¹ P
          --> ε : ℝ;  e : ε ≠ 0
          --> ⊢ … = ε⁻¹ * Polynomial.eval ε⁻¹ (Polynomial.X * P + Polynomial.C ((-g) ^ m / ↑m.factorial))
          rw [sum_range_succ, pow_succ, ← div_div, add_div, k ε e, mul_pow, Polynomial.eval_add, Polynomial.eval_C]; simp; /-> ⊢ (ε⁻¹ * Polynomial.eval ε⁻¹ P + (-g) ^ m * ε ^ m / ↑m.factorial / ε ^ m) / ε = ε⁻¹ * (ε⁻¹ * Polynomial.eval ε⁻¹ P + (-g) ^ m / ↑m.factorial) -/ field_simp⟩
    obtain ⟨P, k⟩ := T (m + 1)
    --> P : Polynomial ℝ
    --> k : ∀ (ε : ℝ), ε ≠ 0 → (∑ j ∈ range (m + 1), (-g * ε) ^ j / ↑j.factorial) / ε ^ (m + 1) = ε⁻¹ * Polynomial.eval ε⁻¹ P
    have t := ((((exp_sub_sum_range_succ_isLittleO_pow (m + 1)).tendsto_div_nhds_zero.comp (show Tendsto (fun ε : ℝ => -g * ε) (𝓝[>] 0) (𝓝 0) from
      ((continuous_const_mul _).tendsto' 0 0 (by simp)).mono_left nhdsWithin_le_nhds)).const_mul ((-g) ^ (m + 1))).add_const ((-g) ^ (m + 1) / (m + 1).factorial))
    --> t : Tendsto (fun x => (-g) ^ (m + 1) * ((fun x => (rexp x - ∑ i ∈ range (m + 1 + 1), x ^ i / ↑i.factorial) / x ^ (m + 1)) ∘ fun ε => -g * ε) x + (-g) ^ (m + 1) / ↑(m + 1).factorial) (𝓝[>] 0) (𝓝 ((-g) ^ (m + 1) * 0 + (-g) ^ (m + 1) / ↑(m + 1).factorial))
    have : HasFP (fun r => (m + 1) * (exp (-g * r) / r ^ (m + 2)) + g * (exp (-g * r) / r ^ (m + 1))) _ := ⟨P, 0, _, t, fun ε e => by
      --> ε : ℝ;  e : 0 < ε
      --> ⊢ On (Set.Ioi ε) (fun r => (↑m + 1) * (rexp (-g * r) / r ^ (m + 2)) + g * (rexp (-g * r) / r ^ (m + 1))) ((-g) ^ (m + 1) * ((fun x => (rexp x - ∑ i ∈ range (m + 1 + 1), x ^ i / ↑i.factorial) / x ^ (m + 1)) ∘ fun ε => -g * ε) ε + (-g) ^ (m + 1) / ↑(m + 1).factorial + ε⁻¹ * Polynomial.eval ε⁻¹ P + 0 * E1 ε)
      have J := ((neg_int h e (m + 2)).const_mul (m + 1)).add ((neg_int h e (m + 1)).const_mul g)
      --> J : Integrable ((fun x => (↑m + 1) * (rexp (-g * x) / x ^ (m + 2))) + fun x => g * (rexp (-g * x) / x ^ (m + 1))) (volume.restrict (Set.Ioi ε))
      refine ⟨J, (integral_Ioi_of_hasDerivAt_of_tendsto' (f := fun r => -(exp (-g * r) / r ^ (m + 1))) (fun r (k : ε ≤ r) => by
        --> r : ℝ;  k : ε ≤ r
        --> ⊢ HasDerivAt (fun r => -(rexp (-g * r) / r ^ (m + 1))) (((fun x => (↑m + 1) * (rexp (-g * x) / x ^ (m + 2))) + fun x => g * (rexp (-g * x) / x ^ (m + 1))) r) r
        have := e.trans_le k; exact ((exp_der g r).fun_div (hasDerivAt_pow (m + 1) r) (by positivity)).neg.congr_deriv (by simp; field_simp; ring)) J
        ((tendsto_exp_atBot.comp (tendsto_id.const_mul_atTop_of_neg (neg_neg_of_pos h))).div_atTop (tendsto_pow_atTop (by simp))).neg).trans ?_⟩
      --> ⊢ -0 - -(rexp (-g * ε) / ε ^ (m + 1)) = … + 0 * E1 ε
      have n : (-g) ^ (m + 1) ≠ 0 := by simp [h.ne']
      rw [← k ε e.ne']; simp only [Function.comp]; rw [sum_range_succ _ (m + 1), mul_pow _ _ (m + 1)]; generalize (∑ j ∈ range (m + 1), _ : ℝ) = w; field_simp; /-> w : ℝ  ⊢ (-(0 * ε ^ (m + 1)) - -rexp (-(g * ε))) * ↑(m + 1).factorial = rexp (-(g * ε)) * ↑(m + 1).factorial - (w * ↑(m + 1).factorial + ε ^ (m + 1) * (-g) ^ (m + 1)) + ε ^ (m + 1) * (-g) ^ (m + 1) + w * ↑(m + 1).factorial + 0 * ε ^ (m + 1) * ↑(m + 1).factorial * E1 ε -/ ring⟩
    --> this : HasFP (fun r => (↑m + 1) * (rexp (-g * r) / r ^ (m + 2)) + g * (rexp (-g * r) / r ^ (m + 1))) ((-g) ^ (m + 1) * 0 + (-g) ^ (m + 1) / ↑(m + 1).factorial)
    exact ((this.add (ih.mul (-g))).mul (m + 1 : ℝ)⁻¹).congr (fun r _ => by field_simp; ring) (by rw [fpn.eq_1 (m + 1)]; simp; /-> ⊢ (↑m + 1)⁻¹ * ((-g) ^ (m + 1) / ↑(m + 1).factorial + -(g * fpn m g)) = ((-g) ^ (m + 1) / ↑(m + 1).factorial - g * fpn m g) / (↑m + 1) -/ ring)
end FS
end

/-! The Hylleraas integrals. -/
noncomputable section
open MeasureTheory Filter Topology Finset Real
namespace FS
open Numerics
lemma zz_pos (hF : Facts) (z) : 0 < zz z := by unfold zz; split_ifs; /-> h✝ : z = 0  ⊢ 0 < ze -/ exacts [hF.1.1, hF.1.2.2.2.2.2.1, hF.1.2.2.2.2.2.2]
lemma exp2 (a b r : ℝ) : exp (-(a + b) * r) = exp (-a * r) * exp (-b * r) := by rw [← exp_add]; congr 1; /-> ⊢ -(a + b) * r = -a * r + -b * r -/ ring
def bs (z s n : ℕ) (r : ℝ) : ℝ := r ^ n / r ^ OFF * exp (-rate z s * r)
lemma fp_bs (hF : Facts) (k y s z t n m : ℕ) : HasFP (fun r => r ^ k * (bs y s n r * bs z t m r)) (FP y s z t (n + m + k)) := by
  have g : 0 < rate y s + rate z t := by have := zz_pos hF y; have := zz_pos hF z; have := hF.1.1; unfold rate; /-> this✝¹ : 0 < zz y;  this✝ : 0 < zz z;  this : 0 < ze  ⊢ 0 < zz y + ↑s * (zz y + ze) + (zz z + ↑t * (zz z + ze)) -/ positivity
  unfold FP; split_ifs with l
  --> l : 2 * OFF ≤ n + m + k
  --> ⊢ HasFP (fun r => r ^ k * (bs y s n r * bs z t m r)) (mom (n + m + k - 2 * OFF) (rate y s + rate z t))
  · exact (HasFP.of (gam g _)).congr (fun r p => by rw [exp2, pow_sub₀ _ p.ne' l, bs, bs]; field_simp; ring) rfl
  --> l : ¬2 * OFF ≤ n + m + k
  --> ⊢ HasFP (fun r => r ^ k * (bs y s n r * bs z t m r)) (fpn (2 * OFF - 1 - (n + m + k)) (rate y s + rate z t))
  · exact (fp_neg g _).congr (fun r p => by rw [exp2, show 2 * OFF - 1 - (n + m + k) + 1 = 2 * OFF - (n + m + k) by omega, pow_sub₀ _ p.ne' (by omega), bs, bs]; field_simp; ring) rfl
def wc (c : ℕ) (t : ℝ) : ℝ := if c = 0 then -log t else (1 - |t| ^ c) / c
lemma pow01 (n : ℕ) : On (Set.Ioo 0 1) (fun t => t ^ n) (1 / (n + 1)) :=
  (ftc (f := fun t => t ^ n) zero_le_one (fun x _ => ((hasDerivAt_pow (n + 1) x).div_const (n + 1 : ℝ)).congr_deriv (by simp; field_simp)) (by fun_prop)).congr (fun _ => rfl) (by simp)
lemma wc_mom (n c : ℕ) : On (Set.Ioo 0 1) (fun t => t ^ n * wc c t) (1 / ((n + 1) * (n + c + 1))) := by
  by_cases h : c = 0
  --> h : c = 0
  · have I : IntervalIntegrable (fun t => t ^ n * -log t) volume 0 1 := intervalIntegral.intervalIntegrable_log'.neg.continuousOn_mul (by fun_prop)
    simp only [wc, h, if_true]; refine ⟨I.1.mono_set Set.Ioo_subset_Ioc_self, ?_⟩
    --> ⊢ ∫ (x : ℝ) in Set.Ioo 0 1, (fun t => t ^ n * -log t) x = 1 / ((↑n + 1) * (↑n + ↑0 + 1))
    rw [← integral_Ioc_eq_integral_Ioo, ← intervalIntegral.integral_of_le zero_le_one, intervalIntegral.integral_eq_sub_of_hasDerivAt_of_le (f := fun t => t ^ (n + 1) * (1 / (n + 1) - log t) / (n + 1)) zero_le_one
      (by simp only [pow_succ, mul_assoc, mul_sub]; have := continuous_mul_log; fun_prop) (fun t k => (((hasDerivAt_pow _ t).mul ((hasDerivAt_log k.1.ne').const_sub _)).div_const _).congr_deriv (by have := k.1; simp; field_simp; ring)) I]
    --> ⊢ 1 ^ (n + 1) * (1 / (↑n + 1) - log 1) / (↑n + 1) - 0 ^ (n + 1) * (1 / (↑n + 1) - log 0) / (↑n + 1) = 1 / ((↑n + 1) * (↑n + ↑0 + 1))
    simp; /-> ⊢ (↑n + 1)⁻¹ / (↑n + 1) = (↑n + 1)⁻¹ * (↑n + 1)⁻¹ -/ ring
  --> h : ¬c = 0
  · exact (((pow01 n).sub (pow01 (n + c))).mul (c : ℝ)⁻¹).on measurableSet_Ioo (fun t k => by simp [wc, h, abs_of_pos k.1]; ring) (by push_cast; field_simp; /-> ⊢ ↑n + ↑c + 1 - (↑n + 1) = ↑c -/ ring)
lemma nu_int (m : ℕ) : On (Set.Ioo 0 1) (fun t => (1 - t ^ m) / (1 - t ^ 2)) (nu m) := by
  have z (t : ℝ) (k : t ∈ Set.Ioo 0 1) : 1 - t ^ 2 ≠ 0 := by nlinarith [k.1, k.2]
  induction m using Nat.twoStepInduction with
  --> ⊢ On (Set.Ioo 0 1) (fun t => (1 - t ^ 0) / (1 - t ^ 2)) (nu 0)
  | zero => unfold nu; /-> ⊢ On (Set.Ioo 0 1) … (if 0 = 0 then 0 else if 0 = 1 then log 2 else nu (0 - 2) + 1 / (↑0 - 1)) -/ simpa using HasInt.zero
  | one =>
    --> ⊢ On (Set.Ioo 0 1) (fun t => (1 - t ^ 1) / (1 - t ^ 2)) (nu 1)
    exact (ftc zero_le_one (fun x k => ((hasDerivAt_id' x).const_add 1).log (by linarith [k.1])) (continuousOn_const.div (by fun_prop) fun x k => by linarith [k.1])).on measurableSet_Ioo
      (fun t k => by have := z t k; have := k.1; field_simp; ring) (by unfold nu; /-> ⊢ log (1 + 1) - log (1 + 0) = if 1 = 0 then 0 else if 1 = 1 then log 2 else nu (1 - 2) + 1 / (↑1 - 1) -/ norm_num)
  --> a : On (Set.Ioo 0 1) (fun t => (1 - t ^ m) / (1 - t ^ 2)) (nu m)
  --> a✝ : On (Set.Ioo 0 1) (fun t => (1 - t ^ (m + 1)) / (1 - t ^ 2)) (nu (m + 1))
  --> ⊢ On (Set.Ioo 0 1) (fun t => (1 - t ^ (m + 2)) / (1 - t ^ 2)) (nu (m + 2))
  | more m a _ => exact (a.add (pow01 m)).on measurableSet_Ioo (fun t k => by have := z t k; field_simp; ring) (by rw [nu.eq_1 (m + 2)]; simp; /-> ⊢ ↑m + 1 = ↑m + 2 - 1 -/ ring)
lemma mu_int (n c : ℕ) : On (Set.Ioo (-1) 1) (fun t => t ^ n * (wc c t / (1 - t ^ 2))) (2 * mu n c) := by
  have z (t : ℝ) (k : t ∈ Set.Ioo 0 1) : t ^ 2 < 1 := by nlinarith [k.1, k.2]
  have B : On (Set.Ioo 0 1) (fun t => wc c t / (1 - t ^ 2)) (mu 0 c) := by
    rw [mu, if_pos rfl]; split_ifs with h
    swap; /-> h : ¬c = 0  ⊢ On (Set.Ioo 0 1) (fun t => wc c t / (1 - t ^ 2)) (nu c / ↑c) -/ exact ((nu_int c).mul (c : ℝ)⁻¹).on measurableSet_Ioo (fun t k => by simp [wc, h, abs_of_pos k.1]; ring) (by ring)
    --> h : c = 0  ⊢ On (Set.Ioo 0 1) (fun t => wc c t / (1 - t ^ 2)) (π ^ 2 / 8)
    subst h
    --> ⊢ On (Set.Ioo 0 1) (fun t => wc 0 t / (1 - t ^ 2)) (π ^ 2 / 8)
    have S : HasSum (fun k : ℕ => ∫ t in Set.Ioo 0 1, t ^ (2 * k) * wc 0 t) (π ^ 2 / 8) := by
      obtain ⟨v, o⟩ := hasSum_zeta_two.summable.comp_injective (i := fun k : ℕ => 2 * k + 1) (fun _ _ _ => by grind)
      --> v : ℝ;  o : HasSum ((fun n => 1 / ↑n ^ 2) ∘ fun k => 2 * k + 1) v
      have := hasSum_zeta_two.unique (HasSum.even_add_odd (f := fun n : ℕ => 1 / (n : ℝ) ^ 2) ((hasSum_zeta_two.div_const 4).congr_fun fun k => by push_cast; ring) o)
      --> this : π ^ 2 / 6 = π ^ 2 / 6 / 4 + v
      rw [show π ^ 2 / 8 = v by linarith]; /-> ⊢ HasSum (fun k => ∫ (t : ℝ) in Set.Ioo 0 1, t ^ (2 * k) * wc 0 t) v -/ exact o.congr_fun fun k => by rw [(wc_mom _ _).2]; /-> k : ℕ  ⊢ 1 / ((↑(2 * k) + 1) * (↑(2 * k) + ↑0 + 1)) = ((fun n => 1 / ↑n ^ 2) ∘ fun k => 2 * k + 1) k -/ simp [sq]
    have := S.unique (hasSum_integral_of_summable_integral_norm (fun k => (wc_mom (2 * k) 0).1) (S.summable.congr fun k => setIntegral_congr_fun measurableSet_Ioo fun t h =>
      (norm_of_nonneg (mul_nonneg (pow_pos h.1 _).le (by simpa [wc] using (log_neg h.1 h.2).le))).symm))
    --> this : π ^ 2 / 8 = ∫ (a : ℝ) in Set.Ioo 0 1, ∑' (i : ℕ), a ^ (2 * i) * wc 0 a
    rw [setIntegral_congr_fun (g := fun t => wc 0 t / (1 - t ^ 2)) measurableSet_Ioo fun t h => by simp only [pow_mul, tsum_mul_right, tsum_geometric_of_lt_one (sq_nonneg t) (z t h)]; ring] at this
    --> this : π ^ 2 / 8 = ∫ (x : ℝ) in Set.Ioo 0 1, wc 0 x / (1 - x ^ 2) ∂volume
    exact ⟨.of_integral_ne_zero (by rw [← this]; positivity), this.symm⟩
  obtain ⟨m, h, e⟩ : ∃ m, On (Set.Ioo 0 1) (fun t => t ^ n * (wc c t / (1 - t ^ 2))) m ∧ (1 + (-1) ^ n) * m = 2 * mu n c := by
    induction n using Nat.twoStepInduction with
    --> ⊢ ∃ m, On (Set.Ioo 0 1) (fun t => t ^ 0 * (wc c t / (1 - t ^ 2))) m ∧ (1 + (-1) ^ 0) * m = 2 * mu 0 c
    | zero => exact ⟨mu 0 c, by simpa using B, by ring⟩
    --> ⊢ ∃ m, On (Set.Ioo 0 1) (fun t => t ^ 1 * (wc c t / (1 - t ^ 2))) m ∧ (1 + (-1) ^ 1) * m = 2 * mu 1 c
    | one => exact ⟨_, ⟨B.1.bdd_mul (c := 1) (by fun_prop) (ae_restrict_of_forall_mem measurableSet_Ioo fun t k => by simp [abs_of_pos k.1, k.2.le]), rfl⟩, by unfold mu; /-> ⊢ (1 + (-1) ^ 1) * ∫ (x : ℝ) in Set.Ioo 0 1, … x = 2 * if 1 = 0 then if c = 0 then π ^ 2 / 8 else nu c / ↑c else if 1 = 1 then 0 else mu (1 - 2) c - (1 + (-1) ^ 1) / (2 * (↑1 - 1) * (↑1 + ↑c - 1)) -/ simp⟩
    | more n a _ =>
      --> a : ∃ m, On (Set.Ioo 0 1) (fun t => t ^ n * (wc c t / (1 - t ^ 2))) m ∧ (1 + (-1) ^ n) * m = 2 * mu n c
      --> a✝ : ∃ m, On (Set.Ioo 0 1) (fun t => t ^ (n + 1) * (wc c t / (1 - t ^ 2))) m ∧ (1 + (-1) ^ (n + 1)) * m = 2 * mu (n + 1) c
      --> ⊢ ∃ m, On (Set.Ioo 0 1) (fun t => t ^ (n + 2) * (wc c t / (1 - t ^ 2))) m ∧ (1 + (-1) ^ (n + 2)) * m = 2 * mu (n + 2) c
      obtain ⟨m, h, e⟩ := a
      --> m : ℝ;  h : On (Set.Ioo 0 1) (fun t => t ^ n * (wc c t / (1 - t ^ 2))) m
      --> e : (1 + (-1) ^ n) * m = 2 * mu n c
      refine ⟨_, (h.sub (wc_mom n c)).on measurableSet_Ioo (fun t k => by have := (sub_pos.2 (z t k)).ne'; field_simp; ring) rfl, ?_⟩
      --> ⊢ (1 + (-1) ^ (n + 2)) * (m - 1 / ((↑n + 1) * (↑n + ↑c + 1))) = 2 * mu (n + 2) c
      rw [mu.eq_1 (n + 2)]; simp [pow_add]; rw [show (n + 2 - 1 : ℝ) = n + 1 by ring, show (n + 2 + c - 1 : ℝ) = n + c + 1 by ring]; /-> ⊢ (1 + (-1) ^ n) * (m - (↑n + ↑c + 1)⁻¹ * (↑n + 1)⁻¹) = 2 * (mu n c - (1 + (-1) ^ n) / (2 * (↑n + 1) * (↑n + ↑c + 1))) -/ linear_combination (norm := (field_simp; ring)) e
  have I := (intervalIntegrable_iff_integrableOn_Ioo_of_le zero_le_one).2 h.1
  --> I : IntervalIntegrable (fun t => t ^ n * (wc c t / (1 - t ^ 2))) volume 0 1
  have s (t : ℝ) : (-t) ^ n * (wc c (-t) / (1 - (-t) ^ 2)) = (-1) ^ n * (t ^ n * (wc c t / (1 - t ^ 2))) := by rw [neg_pow t n]; /-> ⊢ (-1) ^ n * t ^ n * (wc c (-t) / (1 - (-t) ^ 2)) = (-1) ^ n * (t ^ n * (wc c t / (1 - t ^ 2))) -/ simp [wc, mul_assoc]
  have J : IntervalIntegrable (fun t => t ^ n * (wc c t / (1 - t ^ 2))) volume (-1) 0 := by rw [IntervalIntegrable.iff_comp_neg]; /-> ⊢ IntervalIntegrable (fun x => (-x) ^ n * (wc c (-x) / (1 - (-x) ^ 2))) volume (- -1) (-0) -/ simpa only [s, neg_neg, neg_zero] using I.symm.const_mul _
  refine ⟨(J.trans I).1.mono_set Set.Ioo_subset_Ioc_self, ?_⟩
  --> ⊢ ∫ (x : ℝ) in Set.Ioo (-1) 1, (fun t => t ^ n * (wc c t / (1 - t ^ 2))) x = 2 * mu n c
  have k := intervalIntegral.integral_comp_neg (a := 0) (b := 1) fun t => t ^ n * (wc c t / (1 - t ^ 2))
  --> k : ∫ (x : ℝ) in 0..1, (-x) ^ n * (wc c (-x) / (1 - (-x) ^ 2)) = ∫ (x : ℝ) in -1..-0, x ^ n * (wc c x / (1 - x ^ 2))
  simp only [s, neg_zero, intervalIntegral.integral_const_mul] at k
  --> k : (-1) ^ n * ∫ (x : ℝ) in 0..1, x ^ n * (wc c x / (1 - x ^ 2)) = ∫ (x : ℝ) in -1..0, x ^ n * (wc c x / (1 - x ^ 2))
  rw [← integral_Ioc_eq_integral_Ioo, ← intervalIntegral.integral_of_le (by norm_num), ← intervalIntegral.integral_add_adjacent_intervals J I, ← k, intervalIntegral.integral_of_le zero_le_one, integral_Ioc_eq_integral_Ioo, h.2]; /-> ⊢ (-1) ^ n * m + m = 2 * mu n c -/ linarith
lemma j_int (a b c : ℕ) : On (Set.Ioo (-1) 1) (fun t => (t + 1) ^ a * (-t + 1) ^ b * (wc c t / (1 - t ^ 2))) (2 * ∑ i ∈ range (a + 1), a.choose i * j1 b (b + i) c) := by
  refine (HasInt.sum fun i (_ : i ∈ range (a + 1)) => (HasInt.sum fun j (_ : j ∈ range (b + 1)) => (mu_int (i + j) c).mul (a.choose i * b.choose j * (-1) ^ j))).congr (fun t => ?_) ?_
  --> t : ℝ
  --> ⊢ ∑ i ∈ range (a + 1), ∑ i_1 ∈ range (b + 1), ↑(a.choose i) * ↑(b.choose i_1) * (-1) ^ i_1 * (t ^ (i + i_1) * (wc c t / (1 - t ^ 2))) = …
  · rw [add_pow, add_pow, sum_mul_sum]; simp only [sum_mul]; /-> ⊢ … = ∑ x ∈ range (a + 1), ∑ i ∈ range (b + 1), t ^ x * 1 ^ (a - x) * ↑(a.choose x) * ((-t) ^ i * 1 ^ (b - i) * ↑(b.choose i)) * (wc c t / (1 - t ^ 2)) -/ exact sum_congr rfl fun _ _ => sum_congr rfl fun _ _ => by rw [neg_pow t]; /-> x✝² : x✝³ ∈ range (a + 1);  x✝ : x✝¹ ∈ range (b + 1)  ⊢ ↑(a.choose x✝³) * ↑(b.choose x✝¹) * (-1) ^ x✝¹ * (t ^ (x✝³ + x✝¹) * (wc c t / (1 - t ^ 2))) = t ^ x✝³ * 1 ^ (a - x✝³) * ↑(a.choose x✝³) * ((-1) ^ x✝¹ * t ^ x✝¹ * 1 ^ (b - x✝¹) * ↑(b.choose x✝¹)) * (wc c t / (1 - t ^ 2)) -/ ring
  --> ⊢ ∑ i ∈ range (a + 1), ∑ i_1 ∈ range (b + 1), ↑(a.choose i) * ↑(b.choose i_1) * (-1) ^ i_1 * (2 * mu (i + i_1) c) = 2 * …
  · simp [j1, mul_sum]; /-> ⊢ … = ∑ x ∈ range (a + 1), ∑ i ∈ range (b + 1), 2 * (↑(a.choose x) * (↑(b.choose i) * (-1) ^ i * mu (x + i) c)) -/ exact sum_congr rfl fun _ _ => sum_congr rfl fun _ _ => by ring
lemma HasInt.lint {s : Set ℝ} {f a} (h : On s f a) (m : MeasurableSet s) (p : ∀ x ∈ s, 0 ≤ f x) : ∫⁻ x in s, .ofReal (f x) = .ofReal a := by
  rw [← h.2, ofReal_integral_eq_lintegral_ofReal h.1 (ae_restrict_of_forall_mem m p)]
lemma axial_l {F : ℝ → ℝ → ENNReal} (m : Measurable fun p : ℝ × ℝ => F p.1 p.2) (x : Space) :
    ∫⁻ y, F ‖y‖ ‖x - y‖ = .ofReal (2 * π) * ∫⁻ r in Set.Ioi (0:ℝ), .ofReal (r ^ 2) * ∫⁻ c in Set.Ioo (-1) 1, F r √(‖x‖ ^ 2 + r ^ 2 - 2 * ‖x‖ * r * c) := by
  obtain ⟨O, o⟩ : ∃ O : Space ≃ₗᵢ[ℝ] Space, O (e3 2) = un x := ⟨_, Submodule.reflection_sub (by simp)⟩
  have k : Measurable fun y => F ‖y‖ ‖x - y‖ := m.comp (f := fun y => (‖y‖, ‖x - y‖)) (by fun_prop)
  rw [← O.measurePreserving.lintegral_comp k, ← lintegral_const_mul' _ _ ENNReal.ofReal_ne_top]
  --> ⊢ ∫⁻ (a : Space), F ‖O a‖ ‖x - O a‖ ∂volume = ∫⁻ (a : ℝ) in Set.Ioi 0, ENNReal.ofReal (2 * π) * (ENNReal.ofReal (a ^ 2) * ∫⁻ (c : ℝ) in Set.Ioo (-1) 1, F a √(‖x‖ ^ 2 + a ^ 2 - 2 * ‖x‖ * a * c))
  refine (sph_l (k.comp O.continuous.measurable)).trans (setLIntegral_congr_fun measurableSet_Ioi fun r (hr : 0 < r) => ?_)
  --> r : ℝ;  hr : 0 < r
  --> ⊢ ENNReal.ofReal (r ^ 2) * ∫⁻ (c : ℝ) in Set.Ioo (-1) 1, ∫⁻ (φ : ℝ) in Set.Ioo (-π) π, ((fun y => F ‖y‖ ‖x - y‖) ∘ ⇑O) (r • dirn c φ) = ENNReal.ofReal (2 * π) * (ENNReal.ofReal (r ^ 2) * ∫⁻ (c : ℝ) in Set.Ioo (-1) 1, F r √(‖x‖ ^ 2 + r ^ 2 - 2 * ‖x‖ * r * c))
  rw [mul_left_comm]; congr 1; rw [← lintegral_const_mul' _ _ ENNReal.ofReal_ne_top]; refine setLIntegral_congr_fun measurableSet_Ioo fun c hc => ?_
  --> c : ℝ;  hc : c ∈ Set.Ioo (-1) 1  ⊢ … = ENNReal.ofReal (2 * π) * …
  have a φ : ‖O (r • dirn c φ)‖ = r := by simp [norm_smul, dirn_norm hc, hr.le]
  have b φ : ‖x - O (r • dirn c φ)‖ = √(‖x‖ ^ 2 + r ^ 2 - 2 * ‖x‖ * r * c) := by
    rw [← sqrt_sq (norm_nonneg (x - _)), norm_sub_sq_real, a]; nth_rw 2 [← un_smul x]
    --> ⊢ √(‖x‖ ^ 2 - 2 * inner ℝ (‖x‖ • un x) (O (r • dirn c φ)) + r ^ 2) = √(‖x‖ ^ 2 + r ^ 2 - 2 * ‖x‖ * r * c)
    rw [← o, real_inner_smul_left, O.inner_map_map, real_inner_comm, inner_e3]; simp [dirn]; ring_nf
  simp only [Function.comp, a, b]; rw [setLIntegral_const, mul_comm, volume_Ioo]; congr 2; /-> ⊢ π - -π = 2 * π -/ ring
variable {z : ℝ}
def jm (z : ℝ) (a b c : ℕ) : RF := fun r s u => r ^ a / r ^ 2 * (s ^ b / s ^ 2) * exp (-z * (r + s)) * (u ^ c / u ^ 2)
lemma mono_k {R r : ℝ} (hR : 0 < R) (h : 0 < r) (n : r ≠ R) (c : ℕ) : On (Set.Ioo (-1) 1) (fun x => √(R ^ 2 + r ^ 2 - 2 * R * r * x) ^ c / √(R ^ 2 + r ^ 2 - 2 * R * r * x) ^ 2)
    ((R + r) ^ c * wc c ((R - r) / (R + r)) / (R * r)) := by
  have n' := sub_ne_zero.2 n.symm
  --> n' : R - r ≠ 0
  have p x (hx : x ∈ Set.Icc (-1) 1) : 0 < R ^ 2 + r ^ 2 - 2 * R * r * x := by nlinarith [mul_nonneg (mul_pos hR h).le (sub_nonneg.2 hx.2), mul_self_pos.2 n']
  have W (u : ℝ) (k : 0 < u) : HasDerivAt (fun u => if c = 0 then log u else u ^ c / c) (u ^ c / u) u := by
    rcases c with _ | c; /-> ⊢ HasDerivAt (fun u => if 0 = 0 then log u else u ^ 0 / ↑0) (u ^ 0 / u) u -/ simpa using hasDerivAt_log k.ne'
    --> ⊢ HasDerivAt (fun u => if c + 1 = 0 then log u else u ^ (c + 1) / ↑(c + 1)) (u ^ (c + 1) / u) u
    exact ((hasDerivAt_pow (c + 1) u).div_const ((c + 1 : ℕ) : ℝ)).congr_deriv (by simp; field_simp; /-> ⊢ u ^ c * u = u ^ (c + 1) -/ ring)
  refine (ftc (by norm_num) (fun x hx => (((W _ (sqrt_pos.2 (p x hx))).comp x ((((hasDerivAt_id' x).const_mul (2 * R * r)).const_sub _).sqrt (p x hx).ne')).div_const (-(R * r))).congr_deriv ?_)
    (ContinuousOn.div (by fun_prop) (by fun_prop) fun x hx => by have := p x hx; positivity)).congr (fun _ => rfl) ?_
  --> x : ℝ;  hx : x ∈ Set.Icc (-1) 1
  --> ⊢ … / √(R ^ 2 + r ^ 2 - 2 * R * r * x) * (-(2 * R * r * 1) / (2 * √(R ^ 2 + r ^ 2 - 2 * R * r * x))) / -(R * r) = ((fun x => √(R ^ 2 + r ^ 2 - 2 * R * r * x) ^ c) / fun x => …) x
  · simp only [Pi.div_apply]; generalize √_ = u; /-> u : ℝ  ⊢ u ^ c / u * (-(2 * R * r * 1) / (2 * u)) / -(R * r) = u ^ c / u ^ 2 -/ field_simp
  --> ⊢ ((fun u => if c = 0 then log u else u ^ c / ↑c) ∘ fun y => √(R ^ 2 + r ^ 2 - 2 * R * r * y)) 1 / -(R * r) - ((fun u => if c = 0 then log u else u ^ c / ↑c) ∘ fun y => √(R ^ 2 + r ^ 2 - 2 * R * r * y)) (-1) / -(R * r) = … / (R * r)
  simp only [Function.comp, show R ^ 2 + r ^ 2 - 2 * R * r * 1 = (R - r) ^ 2 by ring, show R ^ 2 + r ^ 2 - 2 * R * r * -1 = (R + r) ^ 2 by ring, sqrt_sq_eq_abs, wc, abs_div, abs_of_pos (add_pos hR h), log_abs, log_div n' (add_pos hR h).ne', div_pow]
  --> ⊢ (if c = 0 then log (R - r) else |R - r| ^ c / ↑c) / -(R * r) - (if c = 0 then log (R + r) else (R + r) ^ c / ↑c) / -(R * r) = ((R + r) ^ c * if c = 0 then -(log (R - r) - log (R + r)) else (1 - |R - r| ^ c / (R + r) ^ c) / ↑c) / (R * r)
  split_ifs with e <;> (try subst e) <;> field_simp <;> ring
lemma J0 (hz : 0 < z) {a b c : ℕ} (h : 0 < a + b + c) : HasInt volume (jm z a b c).at ((4 * π) ^ 2 * (JT 0 (a + b + c) a c / z ^ (a + b + c))) := by
  obtain ⟨d, hd⟩ := Nat.exists_eq_succ_of_ne_zero h.ne'
  --> d : ℕ;  hd : a + b + c = d.succ
  have wp (t : ℝ) (k : t ∈ Set.Ioo (-1) 1) : 0 ≤ wc c t := by
    have l := (abs_lt.2 k).le
    --> l : |t| ≤ 1
    unfold wc; split_ifs; simpa using log_nonpos (abs_nonneg t) l; /-> h✝ : ¬c = 0  ⊢ 0 ≤ (1 - |t| ^ c) / ↑c -/ exact div_nonneg (sub_nonneg.2 (pow_le_one₀ (abs_nonneg _) l)) c.cast_nonneg
  let A (t : ℝ) := (t + 1) ^ a * (-t + 1) ^ b * (wc c t / (1 - t ^ 2))
  have tp (t : ℝ) (k : t ∈ Set.Ioo (-1) 1) : 0 < t + 1 ∧ 0 < -t + 1 ∧ 0 ≤ A t := by
    have a : 0 < t + 1 := by linarith [k.1]
    have b : 0 < -t + 1 := by linarith [k.2]
    exact ⟨a, b, mul_nonneg (by positivity) (div_nonneg (wp t k) (by nlinarith))⟩
  have m : Measurable (jm z a b c).at := by unfold RF.at jm; /-> ⊢ Measurable fun p => ‖p.1‖ ^ a / ‖p.1‖ ^ 2 * (‖p.2‖ ^ b / ‖p.2‖ ^ 2) * rexp (-z * (‖p.1‖ + ‖p.2‖)) * (‖p.1 - p.2‖ ^ c / ‖p.1 - p.2‖ ^ 2) -/ fun_prop
  have mw : Measurable (wc c) := by unfold wc; /-> ⊢ Measurable fun t => if c = 0 then -log t else (1 - |t| ^ c) / ↑c -/ split_ifs <;> fun_prop
  let B (R t : ℝ) := 2 / 2 ^ (a + b) * A t * (2 / (t + 1)) ^ (d + 1) * (R ^ d * exp (-(2 * z / (t + 1)) * R))
  have mB : Measurable fun p : ℝ × ℝ => ENNReal.ofReal (B p.1 p.2) := by fun_prop
  have inner (x : Space) (hx : ‖x‖ ≠ 0) : ∫⁻ y, .ofReal ((jm z a b c).at (x, y)) = .ofReal (2 * π) * (.ofReal (‖x‖ ^ 2)⁻¹ * ∫⁻ t in Set.Ioo (-1) 1, .ofReal (B ‖x‖ t)) := by
    refine (axial_l (F := fun s u => .ofReal (jm z a b c ‖x‖ s u)) (by unfold jm; fun_prop) x).trans ?_
    --> ⊢ ENNReal.ofReal (2 * π) * ∫⁻ (r : ℝ) in Set.Ioi 0, ENNReal.ofReal (r ^ 2) * ∫⁻ (c_1 : ℝ) in Set.Ioo (-1) 1, ENNReal.ofReal (jm z a b c ‖x‖ r √(‖x‖ ^ 2 + r ^ 2 - 2 * ‖x‖ * r * c_1)) = …
    have hR := (norm_nonneg x).lt_of_ne' hx; generalize ‖x‖ = R at *; congr 1
    --> R : ℝ;  hx : R ≠ 0;  hR : 0 < R
    --> ⊢ ∫⁻ (r : ℝ) in Set.Ioi 0, ENNReal.ofReal (r ^ 2) * ∫⁻ (c_1 : ℝ) in Set.Ioo (-1) 1, ENNReal.ofReal (jm z a b c R r √(R ^ 2 + r ^ 2 - 2 * R * r * c_1)) = ENNReal.ofReal (R ^ 2)⁻¹ * ∫⁻ (t : ℝ) in Set.Ioo (-1) 1, ENNReal.ofReal (B R t)
    rw [setLIntegral_congr_fun_ae (g := fun r => .ofReal (r ^ 2 * (R ^ a / R ^ 2 * (r ^ b / r ^ 2) * exp (-z * (R + r)) * ((R + r) ^ c * wc c ((R - r) / (R + r)) / (R * r))))) measurableSet_Ioi
      ((volume.ae_ne R).mono fun r n (p : 0 < r) => by rw [ENNReal.ofReal_mul (sq_nonneg _)]; /-> r : ℝ;  n : r ≠ R;  p : 0 < r  ⊢ … = ENNReal.ofReal (r ^ 2) * ENNReal.ofReal (R ^ a / R ^ 2 * (r ^ b / r ^ 2) * rexp (-z * (R + r)) * ((R + r) ^ c * wc c ((R - r) / (R + r)) / (R * r))) -/ exact congrArg _ (((mono_k hR p n c).mul _).lint measurableSet_Ioo fun _ _ => by positivity))]
    --> ⊢ ∫⁻ (x : ℝ) in Set.Ioi 0, ENNReal.ofReal (x ^ 2 * (R ^ a / R ^ 2 * (x ^ b / x ^ 2) * rexp (-z * (R + x)) * ((R + x) ^ c * wc c ((R - x) / (R + x)) / (R * x)))) ∂volume = …
    have inv t (k : t ∈ Set.Ioo (-1) 1) : (R - R * (-t + 1) / (t + 1)) / (R + R * (-t + 1) / (t + 1)) = t := by obtain ⟨p, q, -⟩ := tp t k; field_simp; /-> p : 0 < t + 1;  q : 0 < -t + 1  ⊢ t + 1 - (-t + 1) = t * (t + 1 + (-t + 1)) -/ ring
    have im : (fun t => R * (-t + 1) / (t + 1)) '' Set.Ioo (-1) 1 = Set.Ioi 0 := by
      ext r; refine ⟨fun ⟨t, k, e⟩ => e ▸ div_pos (mul_pos hR (tp t k).2.1) (tp t k).1, fun (p : 0 < r) => ⟨(R - r) / (R + r), ⟨(lt_div_iff₀ (by positivity)).2 (by linarith), (div_lt_one (by positivity)).2 (by linarith)⟩, ?_⟩⟩
      --> r : ℝ;  p : 0 < r  ⊢ (fun t => R * (-t + 1) / (t + 1)) ((R - r) / (R + r)) = r
      simp only; rw [show (R - r) / (R + r) + 1 = 2 * R / (R + r) by field_simp; ring]; field_simp; /-> ⊢ -(R - r) + (R + r) = r * 2 -/ ring
    rw [← im, lintegral_image_eq_lintegral_abs_deriv_mul (f' := fun t => -(2 * R / (t + 1) ^ 2)) measurableSet_Ioo (fun t k => ?_) (fun t k s l e => by rw [← inv t k, ← inv s l]; rw [e]), ← lintegral_const_mul' _ _ ENNReal.ofReal_ne_top]
    swap; /-> t : ℝ;  k : t ∈ Set.Ioo (-1) 1  ⊢ HasDerivWithinAt (fun t => R * (-t + 1) / (t + 1)) (-(2 * R / (t + 1) ^ 2)) (Set.Ioo (-1) 1) t -/ exact (((((hasDerivAt_neg t).add_const 1).const_mul R).div ((hasDerivAt_id' t).add_const 1) (tp t k).1.ne').congr_deriv (by ring)).hasDerivWithinAt
    refine setLIntegral_congr_fun measurableSet_Ioo fun t k => ?_
    --> t : ℝ;  k : t ∈ Set.Ioo (-1) 1
    --> ⊢ ENNReal.ofReal |(-(2 * R / (t + 1) ^ 2))| * ENNReal.ofReal ((R * (-t + 1) / (t + 1)) ^ 2 * (R ^ a / R ^ 2 * ((R * (-t + 1) / (t + 1)) ^ b / (R * (-t + 1) / (t + 1)) ^ 2) * rexp (-z * (R + R * (-t + 1) / (t + 1))) * ((R + R * (-t + 1) / (t + 1)) ^ c * wc c ((R - R * (-t + 1) / (t + 1)) / (R + R * (-t + 1) / (t + 1))) / (R * (R * (-t + 1) / (t + 1)))))) = ENNReal.ofReal (R ^ 2)⁻¹ * ENNReal.ofReal (B R t)
    obtain ⟨p, q, -⟩ := tp t k
    --> p : 0 < t + 1;  q : 0 < -t + 1
    rw [← ENNReal.ofReal_mul (abs_nonneg _), ← ENNReal.ofReal_mul (by positivity), inv t k, abs_neg, abs_of_pos (by positivity), show R + R * (-t + 1) / (t + 1) = 2 * R / (t + 1) by field_simp; ring]; congr 1
    --> ⊢ 2 * R / (t + 1) ^ 2 * ((R * (-t + 1) / (t + 1)) ^ 2 * (… * rexp (-z * (2 * R / (t + 1))) * ((2 * R / (t + 1)) ^ c * wc c t / (R * (R * (-t + 1) / (t + 1)))))) = (R ^ 2)⁻¹ * B R t
    simp only [B, A]; rw [show R ^ d = R ^ (d + 1) / R by rw [pow_succ]; field_simp, show d + 1 = a + b + c from hd.symm, show 1 - t ^ 2 = (t + 1) * (-t + 1) by ring, show -(2 * z / (t + 1)) * R = -z * (2 * R / (t + 1)) by ring]
    --> ⊢ … = (R ^ 2)⁻¹ * (2 / 2 ^ (a + b) * ((t + 1) ^ a * (-t + 1) ^ b * (wc c t / ((t + 1) * (-t + 1)))) * (2 / (t + 1)) ^ (a + b + c) * (R ^ (a + b + c) / R * rexp (-z * (2 * R / (t + 1)))))
    generalize t + 1 = P, -t + 1 = Q at *; simp only [div_pow, mul_pow, pow_add]; /-> P Q : ℝ;  p : 0 < P;  q : 0 < Q  ⊢ 2 * R / P ^ 2 * (R ^ 2 * Q ^ 2 / P ^ 2 * (R ^ a / R ^ 2 * (R ^ b * Q ^ b / P ^ b / (R ^ 2 * Q ^ 2 / P ^ 2)) * rexp (-z * (2 * R / P)) * (2 ^ c * R ^ c / P ^ c * wc c t / (R * (R * Q / P))))) = (R ^ 2)⁻¹ * (2 / (2 ^ a * 2 ^ b) * (P ^ a * Q ^ b * (wc c t / (P * Q))) * (2 ^ a / P ^ a * (2 ^ b / P ^ b) * (2 ^ c / P ^ c)) * (R ^ a * R ^ b * R ^ c / R * rexp (-z * (2 * R / P)))) -/ field_simp
  have V := (j_int a b c).mul (2 / 2 ^ (a + b) * mom d z)
  --> V : HasInt (volume.restrict (Set.Ioo (-1) 1)) (fun x => 2 / 2 ^ (a + b) * mom d z * ((x + 1) ^ a * (-x + 1) ^ b * (wc c x / (1 - x ^ 2)))) (2 / 2 ^ (a + b) * mom d z * (2 * ∑ i ∈ range (a + 1), ↑(a.choose i) * j1 b (b + i) c))
  have mp : 0 < mom d z := by unfold mom; /-> ⊢ 0 < ↑d.factorial / z ^ (d + 1) -/ positivity
  have Vp (t) (k : t ∈ Set.Ioo (-1) 1) := mul_nonneg (show 0 ≤ 2 / 2 ^ (a + b) * mom d z by positivity) (tp t k).2.2
  --> Vp : ∀ t ∈ Set.Ioo (-1) 1, 0 ≤ 2 / 2 ^ (a + b) * mom d z * A t
  have val : 2 / 2 ^ (a + b) * mom d z * (2 * ∑ i ∈ range (a + 1), a.choose i * j1 b (b + i) c) = 2 * (JT 0 (a + b + c) a c / z ^ (a + b + c)) := by
    rw [JT, if_neg (by omega), if_pos rfl, j2, show a + b + c - a - c = b by omega, show a + b + c - 1 = d by omega, Nat.add_sub_cancel, hd, mom, Nat.succ_eq_add_one]; /-> ⊢ 2 / 2 ^ (a + b) * (↑d.factorial / z ^ (d + 1)) * … = 2 * ((↑d.factorial * 2 / 2 ^ (a + b) * ∑ i ∈ range (a + 1), ↑(a.choose i) * j1 b (b + i) c) / z ^ (d + 1)) -/ ring
  rw [val] at V
  --> V : HasInt (volume.restrict (Set.Ioo (-1) 1)) … (2 * (JT 0 (a + b + c) a c / z ^ (a + b + c)))
  have Jp : 0 ≤ (JT 0 (a + b + c) a c / z ^ (a + b + c)) := by have := setIntegral_nonneg (μ := volume) measurableSet_Ioo Vp; rw [V.2] at this; /-> this : 0 ≤ 2 * (JT 0 (a + b + c) a c / z ^ (a + b + c)) -/ linarith
  have tot : ∫⁻ p, .ofReal ((jm z a b c).at p) = .ofReal ((4 * π) ^ 2 * (JT 0 (a + b + c) a c / z ^ (a + b + c))) := by
    rw [Measure.volume_eq_prod, lintegral_prod _ m.ennreal_ofReal.aemeasurable, lintegral_congr_ae (rel3.ne.mono inner), lintegral_const_mul' _ _ ENNReal.ofReal_ne_top,
      axial_l (F := fun R _ => ENNReal.ofReal (R ^ 2)⁻¹ * ∫⁻ t in Set.Ioo (-1) 1, ENNReal.ofReal (B R t)) (by exact Measurable.mul (f := fun p : ℝ × ℝ => ENNReal.ofReal (p.1 ^ 2)⁻¹) (by fun_prop) (mB.lintegral_prod_right'.comp measurable_fst)) 0,
      setLIntegral_congr_fun (g := fun R => .ofReal 2 * ∫⁻ t in Set.Ioo (-1) 1, .ofReal (B R t)) measurableSet_Ioi fun R (p : 0 < R) => by
        --> R : ℝ;  p : 0 < R
        --> ⊢ ENNReal.ofReal (R ^ 2) * ∫⁻ (c : ℝ) in Set.Ioo (-1) 1, ENNReal.ofReal (R ^ 2)⁻¹ * ∫⁻ (t : ℝ) in Set.Ioo (-1) 1, ENNReal.ofReal (B R t) = (fun R => ENNReal.ofReal 2 * ∫⁻ (t : ℝ) in Set.Ioo (-1) 1, ENNReal.ofReal (B R t)) R
        rw [setLIntegral_const, ← mul_assoc, ← mul_assoc, ← ENNReal.ofReal_mul (sq_nonneg _), mul_inv_cancel₀ (by positivity), mul_comm]; /-> ⊢ volume (Set.Ioo (-1) 1) * (ENNReal.ofReal 1 * …) = … -/ norm_num,
      lintegral_const_mul' _ _ ENNReal.ofReal_ne_top, lintegral_lintegral_swap mB.aemeasurable,
      setLIntegral_congr_fun (g := fun t => .ofReal (2 / 2 ^ (a + b) * mom d z * A t)) measurableSet_Ioo fun t k => ?_, V.lint measurableSet_Ioo Vp]
    --> ⊢ ENNReal.ofReal (2 * π) * (ENNReal.ofReal (2 * π) * (ENNReal.ofReal 2 * ENNReal.ofReal (2 * …))) = ENNReal.ofReal ((4 * π) ^ 2 * (JT 0 (a + b + c) a c / z ^ (a + b + c)))
    · rw [← ENNReal.ofReal_mul, ← ENNReal.ofReal_mul, ← ENNReal.ofReal_mul]; congr 1; ring; /-> ⊢ 0 ≤ 2 * π -/ all_goals positivity
    --> t : ℝ;  k : t ∈ Set.Ioo (-1) 1
    --> ⊢ ∫⁻ (x : ℝ) in Set.Ioi 0, ENNReal.ofReal (B x t) ∂volume = (fun t => ENNReal.ofReal (2 / 2 ^ (a + b) * mom d z * A t)) t
    obtain ⟨p, q, s⟩ := tp t k
    --> p : 0 < t + 1;  q : 0 < -t + 1;  s : 0 ≤ A t
    refine (((gam (g := 2 * z / (t + 1)) (by positivity) d).mul _).lint measurableSet_Ioi fun R (_ : 0 < R) => by positivity).trans (congrArg _ ?_)
    --> ⊢ 2 / 2 ^ (a + b) * A t * (2 / (t + 1)) ^ (d + 1) * mom d (2 * z / (t + 1)) = 2 / 2 ^ (a + b) * mom d z * A t
    rw [mom, mom, show 2 * z / (t + 1) = 2 / (t + 1) * z by ring, mul_pow (2 / (t + 1))]; /-> ⊢ … * (↑d.factorial / ((2 / (t + 1)) ^ (d + 1) * z ^ (d + 1))) = 2 / 2 ^ (a + b) * (↑d.factorial / z ^ (d + 1)) * A t -/ field_simp
  have p : 0 ≤ᵐ[volume] (jm z a b c).at := ae_of_all _ fun p => by simp only [RF.at, jm, Pi.zero_apply]; /-> p : Space × Space  ⊢ 0 ≤ ‖p.1‖ ^ a / ‖p.1‖ ^ 2 * (‖p.2‖ ^ b / ‖p.2‖ ^ 2) * rexp (-z * (‖p.1‖ + ‖p.2‖)) * (‖p.1 - p.2‖ ^ c / ‖p.1 - p.2‖ ^ 2) -/ positivity
  exact ⟨⟨m.aestronglyMeasurable, (hasFiniteIntegral_iff_ofReal p).2 (by simp [tot])⟩, by rw [integral_eq_lintegral_of_nonneg_ae p m.aestronglyMeasurable, tot, ENNReal.toReal_ofReal (by positivity)]⟩
lemma JK (hz : 0 < z) (k : ℕ) {a b c : ℕ} (h : 0 < a + b + c) {d} (hd : d = a + b + c + 2 * k) :
    HasInt volume (fun p => (jm z a b c).at p * (‖p.1‖ * ‖p.2‖) ^ k * LC k p.1 p.2) ((4 * π) ^ 2 * (JT k d a c / z ^ d)) := by
  induction k using Nat.strong_induction_on generalizing a b c with | _ k ih => ?_
  --> ih : ∀ m < k, ∀ {a b c : ℕ}, 0 < a + b + c → d = a + b + c + 2 * m → HasInt volume (fun p => (jm z a b c).at p * (‖p.1‖ * ‖p.2‖) ^ m * LC m p.1 p.2) ((4 * π) ^ 2 * (JT m d a c / z ^ d))
  rcases k with _ | k; /-> ih : ∀ m < 0, ∀ {a b c : ℕ}, 0 < a + b + c → d = a + b + c + 2 * m → HasInt volume (fun p => (jm z a b c).at p * (‖p.1‖ * ‖p.2‖) ^ m * LC m p.1 p.2) ((4 * π) ^ 2 * (JT m d a c / z ^ d));  hd : d = a + b + c + 2 * 0  ⊢ HasInt volume (fun p => (jm z a b c).at p * (‖p.1‖ * ‖p.2‖) ^ 0 * LC 0 p.1 p.2) ((4 * π) ^ 2 * (JT 0 d a c / z ^ d)) -/ simpa [LC, Leg, hd] using J0 hz h
  --> ih : ∀ m < k + 1, …;  hd : d = a + b + c + 2 * (k + 1)
  --> ⊢ HasInt volume (fun p => (jm z a b c).at p * (‖p.1‖ * ‖p.2‖) ^ (k + 1) * LC (k + 1) p.1 p.2) ((4 * π) ^ 2 * (JT (k + 1) d a c / z ^ d))
  have B : HasInt volume (fun p => k * ((jm z a b c).at p * (‖p.1‖ * ‖p.2‖) ^ (k + 1) * LC (k - 1) p.1 p.2)) (k * ((4 * π) ^ 2 * (JT (k - 1) d (a + 2) c / z ^ d))) := by
    rcases k with _ | k; /-> ih : ∀ m < 0 + 1, …;  hd : d = a + b + c + 2 * (0 + 1)  ⊢ HasInt volume (fun p => ↑0 * ((jm z a b c).at p * (‖p.1‖ * ‖p.2‖) ^ (0 + 1) * LC (0 - 1) p.1 p.2)) (↑0 * ((4 * π) ^ 2 * (JT (0 - 1) d (a + 2) c / z ^ d))) -/ simpa using HasInt.zero
    --> ih : ∀ m < k + 1 + 1, …;  hd : d = a + b + c + 2 * (k + 1 + 1)
    --> ⊢ HasInt volume (fun p => ↑(k + 1) * ((jm z a b c).at p * (‖p.1‖ * ‖p.2‖) ^ (k + 1 + 1) * LC (k + 1 - 1) p.1 p.2)) (↑(k + 1) * ((4 * π) ^ 2 * (JT (k + 1 - 1) d (a + 2) c / z ^ d)))
    exact ((ih k (by omega) (a := a + 2) (b := b + 2) (c := c) (by omega) (by omega)).mul _).congr (fun p => by simp only [RF.at, jm, Nat.add_sub_cancel]; ring) rfl
  refine ((((((ih k (by omega) (a := a + 2) (b := b) (c := c) (by omega) (by omega)).add (ih k (by omega) (a := a) (b := b + 2) (c := c) (by omega) (by omega))).sub
    (ih k (by omega) (a := a) (b := b) (c := c + 2) (by omega) (by omega))).mul (k + 1 / 2)).sub B).mul (k + 1 : ℝ)⁻¹).congr (fun p => ?_) ?_
  --> p : Space × Space
  --> ⊢ (↑k + 1)⁻¹ * ((↑k + 1 / 2) * ((jm z (a + 2) b c).at p * (‖p.1‖ * ‖p.2‖) ^ k * LC k p.1 p.2 + (jm z a (b + 2) c).at p * (‖p.1‖ * ‖p.2‖) ^ k * LC k p.1 p.2 - (jm z a b (c + 2)).at p * (‖p.1‖ * ‖p.2‖) ^ k * LC k p.1 p.2) - ↑k * (… * LC (k - 1) p.1 p.2)) = (jm z a b c).at p * (‖p.1‖ * ‖p.2‖) ^ (k + 1) * LC (k + 1) p.1 p.2
  · have e : ‖p.1 - p.2‖ ^ 2 = ‖p.1‖ ^ 2 + ‖p.2‖ ^ 2 - 2 * (‖p.1‖ * (‖p.2‖ * inner ℝ (un p.1) (un p.2))) := by
      rw [← real_inner_smul_right, ← real_inner_smul_left, un_smul, un_smul, norm_sub_sq_real]; /-> ⊢ ‖p.1‖ ^ 2 - 2 * inner ℝ p.1 p.2 + ‖p.2‖ ^ 2 = ‖p.1‖ ^ 2 + ‖p.2‖ ^ 2 - 2 * inner ℝ p.1 p.2 -/ ring
    rw [inv_mul_eq_iff_eq_mul₀ (by positivity), mul_left_comm (k + 1 : ℝ), LC, LC, LC, Leg_rec]; simp only [RF.at, jm]; rw [pow_add _ c]; nth_rw 3 [e]; ring
  --> ⊢ (↑k + 1)⁻¹ * ((↑k + 1 / 2) * ((4 * π) ^ 2 * (JT k d (a + 2) c / z ^ d) + (4 * π) ^ 2 * (JT k d a c / z ^ d) - (4 * π) ^ 2 * (JT k d a (c + 2) / z ^ d)) - ↑k * ((4 * π) ^ 2 * (JT (k - 1) d (a + 2) c / z ^ d))) = (4 * π) ^ 2 * (JT (k + 1) d a c / z ^ d)
  · rw [JT.eq_1 (k + 1), if_neg (by omega)]; simp; /-> ⊢ (↑k + 1)⁻¹ * ((↑k + 2⁻¹) * … - …) = (4 * π) ^ 2 * (((↑k + 1 - 2⁻¹) * (JT k d (a + 2) c + JT k d a c - JT k d a (c + 2)) - ↑k * JT (k - 1) d (a + 2) c) / (↑k + 1) / z ^ d) -/ ring
end FS
end

/-! The radial tables of numerics.py hold the integrals that they are meant to. -/
noncomputable section
open MeasureTheory Filter Topology Finset Real
namespace FS
open Numerics
/-- Applies `Finset.sum_congr`, and keeps the bound on the index. -/
macro "scg " x:(colGt ident)* : tactic => do
  let ts ← x.mapM fun (i : Lean.Ident) => `(tactic| refine Finset.sum_congr rfl fun $i:ident hi => (fun (_ : $i:ident < _) => ?_) (Finset.mem_range.1 hi))
  `(tactic| ($[$ts];*))
lemma shift (n a : ℕ) (f : ℕ → ℝ) : ∑ i ∈ range n, (if a ≤ i then f i else 0) = ∑ i ∈ range (n - a), f (i + a) := by
  rw [← sum_filter, show (range n).filter (a ≤ ·) = Ico a n by ext; simp; omega, sum_Ico_eq_sum_range]; /-> ⊢ ∑ k ∈ range (n - a), f (a + k) = ∑ i ∈ range (n - a), f (i + a) -/ simp [add_comm]
lemma cut {n a : ℕ} (h : a ≤ n) (f : ℕ → ℝ) : ∑ i ∈ range n, (if i < a then f i else 0) = ∑ i ∈ range a, f i := by
  rw [← sum_filter]; congr 1; ext; simp; omega
def PS (n p : ℕ) (F : ℕ → ℕ → ℕ → ℝ) : ℝ := ∑ c ∈ range (pc p + 1), ∑ i ∈ range (pd p + 3 - c), ∑ j ∈ range (pd p + 3 - c - i), CF n p c i j * F c i j
lemma PS_mul (n p F) (a : ℝ) : a * PS n p F = PS n p fun c i j => a * F c i j := by simp only [PS, mul_sum, mul_left_comm a]
lemma PS_congr {n p F G} (h : ∀ c i j, F c i j = G c i j) : PS n p F = PS n p G := by simp only [PS, h]
lemma CF_eq (n p c i j) : CF n p c i j = cf n p c i j := by unfold CF; split_ifs with h; simp only [CT, h]; /-> h : ¬(sp (so p i + j) 0 = p ∧ sp (so p i + j) 1 = i ∧ sp (so p i + j) 2 = j)  ⊢ cf n p c i j = cf n p c i j -/ rfl
lemma CF_first {p c i j} (h : i = 0 ∨ j = 0) : CF 0 p c i j = 0 := by
  rw [CF_eq, cf]; split_ifs; swap; /-> h✝ : ¬(c < pc p + 1 ∧ i + j + c < pd p + 3)  ⊢ 0 = 0 -/ rfl
  --> h✝ : c < pc p + 1 ∧ i + j + c < pd p + 3
  --> ⊢ (∑ f ∈ range 3, ∑ s ∈ range 15, if sg s ≤ pg p + 1 ∧ si s ≤ i + 1 ∧ sj s ≤ j + 1 ∧ sc s ≤ c + 1 then src 0 f s p (pg p + 1 - sg s) (i + 1 - si s) (j + 1 - sj s) (c + 1 - sc s) else 0) = 0
  refine sum_eq_zero fun f _ => sum_eq_zero fun s _ => ?_
  --> f : ℕ;  x✝¹ : f ∈ range 3;  s : ℕ;  x✝ : s ∈ range 15  ⊢ (if … then … else 0) = 0
  by_cases e : s = 0
  --> e : s = 0
  · exact if_neg (by simp [e, si, sj]; /-> ⊢ sg 0 ≤ pg p + 1 → 1 ≤ i → 1 ≤ j → c + 1 < sc 0 -/ omega)
  --> e : ¬s = 0
  · simp [src, hs, e, fy, fv, fw]
lemma CF_zero (n p) : CF n p 0 0 0 = 0 := by
  rw [CF_eq, cf]; split_ifs; swap; /-> h✝ : ¬(0 < pc p + 1 ∧ 0 + 0 + 0 < pd p + 3)  ⊢ 0 = 0 -/ rfl
  --> h✝ : 0 < pc p + 1 ∧ 0 + 0 + 0 < pd p + 3
  --> ⊢ (∑ f ∈ range 3, ∑ s ∈ range 15, if sg s ≤ pg p + 1 ∧ si s ≤ 0 + 1 ∧ sj s ≤ 0 + 1 ∧ sc s ≤ 0 + 1 then src n f s p (pg p + 1 - sg s) (0 + 1 - si s) (0 + 1 - sj s) (0 + 1 - sc s) else 0) = 0
  exact sum_eq_zero fun f _ => sum_eq_zero fun s hs => if_neg fun h => absurd h.2 (by clear h; revert s; /-> f : ℕ;  x✝ : f ∈ range 3  ⊢ ∀ s ∈ range 15, ¬(si s ≤ 0 + 1 ∧ sj s ≤ 0 + 1 ∧ sc s ≤ 0 + 1) -/ decide)
lemma HasInt.ps {α} [MeasurableSpace α] {μ : Measure α} {F : ℕ → ℕ → ℕ → α → ℝ} {v} (n p) (h : ∀ c i j, 0 < i + j + c → HasInt μ (F c i j) (v c i j)) :
    HasInt μ (fun x => PS n p fun c i j => F c i j x) (PS n p v) :=
  .sum fun c _ => .sum fun i _ => .sum fun j _ => by
    --> ⊢ HasInt μ (fun x => CF n p c i j * (fun c i j => F c i j x) c i j) (CF n p c i j * v c i j)
    by_cases e : 0 < i + j + c; /-> e : 0 < i + j + c -/ exact (h c i j e).mul _
    --> e : ¬0 < i + j + c
    obtain ⟨rfl, rfl, rfl⟩ : i = 0 ∧ j = 0 ∧ c = 0 := by omega
    --> ⊢ HasInt μ (fun x => CF n p 0 0 0 * (fun c i j => F c i j x) 0 0 0) (CF n p 0 0 0 * v 0 0 0)
    simpa [CF_zero] using HasInt.zero
/-- The radial part of a pair function. -/
def rf (n p : ℕ) : RF := fun r s u => PS n p fun c i j => r ^ pl1 p * s ^ pl2 p * (exp (-zz (pz p) * r) * exp (-zz (pz p) * s)) * (r ^ i / r * (s ^ j / s) * (u ^ c / u))
def orb (s l b : ℕ) (r : ℝ) : ℝ := ∑ n ∈ range (no l), ∑ e ∈ range 3, oh s l b n e * (r ^ (l + (n + e - 1)) / r * exp (-ze * r))
def op (l b : ℕ) (r : ℝ) : ℝ := ∑ n ∈ range (no l), oc l b n * r ^ n
lemma orb0 (l b) {r : ℝ} (h : r ≠ 0) : orb 0 l b r = op l b r * (r ^ l * exp (-ze * r)) := by
  rw [orb, op, sum_mul]; scg n; simp [oh, pow_add]; /-> n : ℕ;  hi✝ : n ∈ range (no l);  x✝ : n < no l  ⊢ oc l b n * (r ^ l * (r ^ n * r) / r * rexp (-(ze * r))) = oc l b n * r ^ n * (r ^ l * rexp (-(ze * r))) -/ field_simp
variable (hF : Facts)
include hF
lemma ze2 : 0 < 2 * ze := by linarith [hF.1.1]
lemma OV_int (s t l a b) : HasInt volume (fun x : Space => orb s l a ‖x‖ * orb t l b ‖x‖) (4 * π * OV s t l a b) := by
  refine (radial (f := fun r => orb s l a r * orb t l b r)).2 (HasInt.on (.sum fun n _ => .sum fun e _ => .mul (.sum fun m _ => .sum fun d _ => .mul (gam (ze2 hF) _) _) _) measurableSet_Ioi (fun r (h : 0 < r) => ?_) rfl)
  --> r : ℝ;  h : 0 < r
  --> ⊢ ∑ i ∈ range (no l), ∑ i_1 ∈ range 3, oh s l a i i_1 * ∑ i_2 ∈ range (no l), ∑ i_3 ∈ range 3, oh t l b i_2 i_3 * (r ^ (2 * l + (i + i_1 - 1) + (i_2 + i_3 - 1)) * rexp (-(2 * ze) * r)) = r ^ 2 * (orb s l a r * orb t l b r)
  rw [orb, sum_mul, mul_sum]; scg n; rw [sum_mul, mul_sum (range 3)]; scg e; simp only [orb, mul_sum]; scg m d; rw [two_mul ze, exp2]; field_simp; /-> n : ℕ;  hi✝³ : n ∈ range (no l);  x✝³ : n < no l;  e : ℕ;  hi✝² : e ∈ range 3;  x✝² : e < 3;  m : ℕ;  hi✝¹ : m ∈ range (no l);  x✝¹ : m < no l;  d : ℕ;  hi✝ : d ∈ range 3;  x✝ : d < 3  ⊢ oh s l a n e * oh t l b m d * r ^ (2 * l + (n + e - 1) + (m + d - 1)) = oh s l a n e * oh t l b m d * r ^ (l + (n + e - 1)) * r ^ (l + (m + d - 1)) -/ ring
lemma orb_l2 (s l a) : R2 (orb s l a) :=
  (memLp_two_iff_integrable_sq (Measurable.aestronglyMeasurable (by unfold orb; fun_prop))).2 (by simpa only [sq] using (OV_int hF s s l a a).1)
lemma rf_int (n p N P : ℕ) {K} (a : K ≤ pl1 p + pl1 P) (b : K ≤ pl2 p + pl2 P) : HasInt volume (fun x => (rf n p).at x * (rf N P).at x * LC K x.1 x.2)
    ((4 * π) ^ 2 * PS N P fun C I J => PS n p fun c i j => JT K (c + i + j + (C + I + J) + (pl1 p + pl1 P) + (pl2 p + pl2 P)) (i + I + (pl1 p + pl1 P) - K) (c + C) / (zz (pz p) + zz (pz P)) ^ (c + i + j + (C + I + J) + (pl1 p + pl1 P) + (pl2 p + pl2 P))) := by
  obtain ⟨a, ha⟩ := Nat.exists_eq_add_of_le a; obtain ⟨b, hb⟩ := Nat.exists_eq_add_of_le b
  --> a : ℕ;  ha : pl1 p + pl1 P = K + a;  b : ℕ;  hb : pl2 p + pl2 P = K + b
  refine (HasInt.ps N P fun C I J _ => HasInt.ps n p fun c i j _ => JK (add_pos (zz_pos hF (pz p)) (zz_pos hF (pz P))) K (a := i + I + a) (b := j + J + b) (c := c + C) (by omega) rfl).congr (fun x => ?_) ?_
  --> x : Space × Space
  --> ⊢ (PS N P fun c i j => PS n p fun c_1 i_1 j_1 => (jm (zz (pz p) + zz (pz P)) (i_1 + i + a) (j_1 + j + b) (c_1 + c)).at x * (‖x.1‖ * ‖x.2‖) ^ K * LC K x.1 x.2) = …
  · rw [mul_right_comm]; simp only [RF.at]; rw [rf.eq_1 N, PS_mul]; refine PS_congr fun C I J => ?_
    --> C I J : ℕ
    --> ⊢ (PS n p fun c i j => jm (zz (pz p) + zz (pz P)) (i + I + a) (j + J + b) (c + C) ‖x.1‖ ‖x.2‖ ‖x.1 - x.2‖ * (‖x.1‖ * ‖x.2‖) ^ K * LC K x.1 x.2) = rf n p ‖x.1‖ ‖x.2‖ ‖x.1 - x.2‖ * LC K x.1 x.2 * (‖x.1‖ ^ pl1 P * ‖x.2‖ ^ pl2 P * (rexp (-zz (pz P) * ‖x.1‖) * rexp (-zz (pz P) * ‖x.2‖)) * (‖x.1‖ ^ I / ‖x.1‖ * (‖x.2‖ ^ J / ‖x.2‖) * (‖x.1 - x.2‖ ^ C / ‖x.1 - x.2‖)))
    rw [mul_assoc (rf _ _ _ _ _), mul_comm (rf _ _ _ _ _), rf, PS_mul]; refine PS_congr fun c i j => ?_
    --> c i j : ℕ
    --> ⊢ … = LC K x.1 x.2 * … * (‖x.1‖ ^ pl1 p * ‖x.2‖ ^ pl2 p * (rexp (-zz (pz p) * ‖x.1‖) * rexp (-zz (pz p) * ‖x.2‖)) * (‖x.1‖ ^ i / ‖x.1‖ * (‖x.2‖ ^ j / ‖x.2‖) * (‖x.1 - x.2‖ ^ c / ‖x.1 - x.2‖)))
    have e : ‖x.1‖ ^ (K + a) * ‖x.2‖ ^ (K + b) = ‖x.1‖ ^ (pl1 p + pl1 P) * ‖x.2‖ ^ (pl2 p + pl2 P) := by rw [ha, hb]
    simp only [jm]; rw [exp2]; simp only [mul_add, exp_add]
    --> ⊢ ‖x.1‖ ^ (i + I + a) / ‖x.1‖ ^ 2 * (‖x.2‖ ^ (j + J + b) / ‖x.2‖ ^ 2) * (rexp (-zz (pz p) * ‖x.1‖) * rexp (-zz (pz p) * ‖x.2‖) * …) * (‖x.1 - x.2‖ ^ (c + C) / ‖x.1 - x.2‖ ^ 2) * (‖x.1‖ * ‖x.2‖) ^ K * LC K x.1 x.2 = LC K x.1 x.2 * (‖x.1‖ ^ pl1 P * ‖x.2‖ ^ pl2 P * (rexp (-zz (pz P) * ‖x.1‖) * rexp (-zz (pz P) * ‖x.2‖)) * …) * …
    linear_combination (‖x.1‖ ^ (i + I) / ‖x.1‖ ^ 2 * (‖x.2‖ ^ (j + J) / ‖x.2‖ ^ 2) * (exp (-zz (pz p) * ‖x.1‖) * exp (-zz (pz p) * ‖x.2‖) * exp (-zz (pz P) * ‖x.1‖) * exp (-zz (pz P) * ‖x.2‖)) * (‖x.1 - x.2‖ ^ (c + C) / ‖x.1 - x.2‖ ^ 2) * LC K x.1 x.2) * e
  --> ⊢ (PS N P fun C I J => PS n p fun c i j => (4 * π) ^ 2 * (JT K (i + I + a + (j + J + b) + (c + C) + 2 * K) (i + I + a) (c + C) / (zz (pz p) + zz (pz P)) ^ (i + I + a + (j + J + b) + (c + C) + 2 * K))) = (4 * π) ^ 2 * …
  · simp only [PS_mul]; /-> ⊢ … = PS N P fun c i j => PS n p fun c_1 i_1 j_1 => (4 * π) ^ 2 * (JT K (c_1 + i_1 + j_1 + (c + i + j) + (pl1 p + pl1 P) + (pl2 p + pl2 P)) (i_1 + i + (pl1 p + pl1 P) - K) (c_1 + c) / (zz (pz p) + zz (pz P)) ^ (c_1 + i_1 + j_1 + (c + i + j) + (pl1 p + pl1 P) + (pl2 p + pl2 P))) -/ exact PS_congr fun C I J => PS_congr fun c i j => by congr 3 <;> omega
lemma rf_l2 (n p) : MemLp (rf n p).at 2 :=
  (memLp_two_iff_integrable_sq (Measurable.aestronglyMeasurable (by unfold RF.at rf PS; fun_prop))).2 (by simpa [sq, LC, Leg] using (rf_int hF n p n p (Nat.zero_le _) (Nat.zero_le _)).1)
def rv (v p : ℕ) : RF := fun r s u => (r ^ v)⁻¹ * rf 0 p r s u
lemma rv_l2 {v} (h : v < 2) (p) : MemLp (rv v p).at 2 := by
  interval_cases v; /-> h : 0 < 2  ⊢ MemLp (rv 0 p).at 2 volume -/ exact (rf_l2 hF 0 p).ae_eq (ae_of_all _ fun x => by simp [RF.at, rv])
  --> h : 1 < 2  ⊢ MemLp (rv 1 p).at 2 volume
  unfold RF.at; simp only [rv, rf, PS_mul]; unfold PS
  --> ⊢ MemLp (fun p_1 => ∑ c ∈ range (pc p + 1), ∑ i ∈ range (pd p + 3 - c), ∑ j ∈ range (pd p + 3 - c - i), CF 0 p c i j * (fun c i j => (‖p_1.1‖ ^ 1)⁻¹ * (‖p_1.1‖ ^ pl1 p * ‖p_1.2‖ ^ pl2 p * (rexp (-zz (pz p) * ‖p_1.1‖) * rexp (-zz (pz p) * ‖p_1.2‖)) * (‖p_1.1‖ ^ i / ‖p_1.1‖ * (‖p_1.2‖ ^ j / ‖p_1.2‖) * (‖p_1.1 - p_1.2‖ ^ c / ‖p_1.1 - p_1.2‖)))) c i j) 2 volume
  refine memLp_finset_sum _ fun c _ => memLp_finset_sum _ fun i _ => memLp_finset_sum _ fun j _ => ?_
  --> c : ℕ;  x✝² : c ∈ range (pc p + 1);  i : ℕ;  x✝¹ : i ∈ range (pd p + 3 - c);  j : ℕ
  --> x✝ : j ∈ range (pd p + 3 - c - i)  ⊢ MemLp (fun p_1 => …) 2 volume
  by_cases e : i = 0 ∨ j = 0; /-> e : i = 0 ∨ j = 0 -/ simp [CF_first e]
  --> e : ¬(i = 0 ∨ j = 0)
  obtain ⟨i, rfl⟩ := Nat.exists_eq_add_one_of_ne_zero (not_or.1 e).1
  --> x✝¹ : i + 1 ∈ range (pd p + 3 - c);  x✝ : j ∈ range (pd p + 3 - c - (i + 1))
  --> e : ¬(i + 1 = 0 ∨ j = 0)  ⊢ MemLp (fun p_1 => CF 0 p c (i + 1) j * … c (i + 1) j) 2 volume
  refine .const_mul ((memLp_two_iff_integrable_sq (Measurable.aestronglyMeasurable (by fun_prop))).2 ((J0 (add_pos (zz_pos hF (pz p)) (zz_pos hF (pz p))) (a := 2 * (pl1 p + i)) (b := 2 * (pl2 p + j)) (c := 2 * c) (by omega)).1.congr (ae_of_all _ fun x => ?_))) _
  --> x : Space × Space
  --> ⊢ (jm (zz (pz p) + zz (pz p)) (2 * (pl1 p + i)) (2 * (pl2 p + j)) (2 * c)).at x = (fun x => (fun c i j => (‖x.1‖ ^ 1)⁻¹ * (‖x.1‖ ^ pl1 p * ‖x.2‖ ^ pl2 p * (rexp (-zz (pz p) * ‖x.1‖) * rexp (-zz (pz p) * ‖x.2‖)) * (‖x.1‖ ^ i / ‖x.1‖ * (‖x.2‖ ^ j / ‖x.2‖) * (‖x.1 - x.2‖ ^ c / ‖x.1 - x.2‖)))) c (i + 1) j ^ 2) x
  simp only [RF.at, jm]; rw [exp2]; simp only [mul_add (-zz _), exp_add]
  --> ⊢ ‖x.1‖ ^ (2 * (pl1 p + i)) / ‖x.1‖ ^ 2 * (‖x.2‖ ^ (2 * (pl2 p + j)) / ‖x.2‖ ^ 2) * (rexp (-zz (pz p) * ‖x.1‖) * rexp (-zz (pz p) * ‖x.2‖) * …) * (‖x.1 - x.2‖ ^ (2 * c) / ‖x.1 - x.2‖ ^ 2) = ((‖x.1‖ ^ 1)⁻¹ * (‖x.1‖ ^ pl1 p * ‖x.2‖ ^ pl2 p * (rexp (-zz (pz p) * ‖x.1‖) * rexp (-zz (pz p) * ‖x.2‖)) * (‖x.1‖ ^ (i + 1) / ‖x.1‖ * (‖x.2‖ ^ j / ‖x.2‖) * (‖x.1 - x.2‖ ^ c / ‖x.1 - x.2‖)))) ^ 2
  by_cases z : ‖x.1‖ = 0; /-> z : ‖x.1‖ = 0 -/ simp [z]
  --> z : ¬‖x.1‖ = 0
  rw [pow_succ _ i, mul_div_cancel_right₀ _ z]; /-> ⊢ … = ((‖x.1‖ ^ 1)⁻¹ * (… * (‖x.1‖ ^ i * (‖x.2‖ ^ j / ‖x.2‖) * (‖x.1 - x.2‖ ^ c / ‖x.1 - x.2‖)))) ^ 2 -/ ring
lemma rf_zero {p n} (hp : p < NP) (a : pa p = 0) (b : n < 8) : rf n p = fun _ _ _ => 0 := by
  ext; rw [rf, PS]; /-> x✝² x✝¹ x✝ : ℝ  ⊢ ∑ c ∈ range (pc p + 1), ∑ i ∈ range (pd p + 3 - c), ∑ j ∈ range (pd p + 3 - c - i), CF n p c i j * (x✝² ^ pl1 p * x✝¹ ^ pl2 p * (rexp (-zz (pz p) * x✝²) * rexp (-zz (pz p) * x✝¹)) * (x✝² ^ i / x✝² * (x✝¹ ^ j / x✝¹) * (x✝ ^ c / x✝))) = 0 -/ exact sum_eq_zero fun c x => sum_eq_zero fun i y => sum_eq_zero fun j z => by rw [(hF.2.2.2.2.2.2.2.2.1 p hp).neg_resolve_left a n b c (mem_range.1 x) i (mem_range.1 y) j (mem_range.1 z), zero_mul]
lemma TL_int (z l a N : ℕ) {R : ℝ} (h : 0 ≤ R) {M} (k : N + no l ≤ M) : On (Set.Ioi R) (fun r => r ^ N * (op l a r * (exp (-zz z * r) * exp (-ze * r)))) ((exp (-zz z * R) * exp (-ze * R)) * ∑ m ∈ range M, TL z l a m N * R ^ m) := by
  refine (HasInt.sum fun n (_ : n ∈ range (no l)) => (tail (add_pos (zz_pos hF z) hF.1.1) h (N + n)).mul (oc l a n)).congr (fun r => by simp only [op, sum_mul, mul_sum, exp2]; scg n; ring) ?_
  --> ⊢ ∑ i ∈ range (no l), oc l a i * (mom (N + i) (zz z + ze) * rexp (-(zz z + ze) * R) * ∑ m ∈ range (N + i + 1), (zz z + ze) ^ m / ↑m.factorial * R ^ m) = rexp (-zz z * R) * rexp (-ze * R) * ∑ m ∈ range M, TL z l a m N * R ^ m
  simp only [TL, sum_mul]; rw [sum_comm, mul_sum]; scg n; rw [← cut (show N + n + 1 ≤ M by omega)]; simp only [mul_sum, Nat.lt_succ_iff, exp2, mz]; scg m; /-> n : ℕ;  hi✝¹ : n ∈ range (no l);  x✝¹ : n < no l;  m : ℕ;  hi✝ : m ∈ range M;  x✝ : m < M  ⊢ oc l a n * (mom (N + n) (zz z + ze) * (rexp (-zz z * R) * rexp (-ze * R)) * if m ≤ N + n then … else 0) = rexp (-zz z * R) * rexp (-ze * R) * ((if m ≤ N + n then oc l a n * mom (N + n) (zz z + ze) else 0) * ((zz z + ze) ^ m / ↑m.factorial) * R ^ m) -/ split_ifs <;> ring
/-- The polynomial that multiplies the orbital in the inner (`s = 0`) or outer sector. -/
def SQ (f p K s N b : ℕ) (R r : ℝ) : ℝ := ∑ i ∈ range (pd p + 3), ∑ j ∈ range (pd p + 3 - i), SS f K s (so p i + j) * R ^ (i + b) * r ^ (N + j)
lemma SQ_eq {p} (hp : p < NP) (f K N b) {s} (hs : s < 2) (R r : ℝ) : SQ f p K s N b R r = PS (fam f) p fun c i j => ∑ n ∈ range (c / 2 + 1), kc c (2 * K + c) n * R ^ (i + sh s c n + b) * r ^ (N + (j + sh (1 - s) c n)) := by
  calc _ = ∑ i ∈ range (pd p + 3), ∑ j ∈ range (pd p + 3 - i), ss f p K s i j * R ^ (i + b) * r ^ (N + j) := by
        rw [SQ]; scg i j; /-> i : ℕ;  hi✝¹ : i ∈ range (pd p + 3);  x✝¹ : i < pd p + 3;  j : ℕ;  hi✝ : j ∈ range (pd p + 3 - i);  x✝ : j < pd p + 3 - i  ⊢ SS f K s (so p i + j) * R ^ (i + b) * r ^ (N + j) = ss f p K s i j * R ^ (i + b) * r ^ (N + j) -/ simp only [SS, hF.2.2.2.2.2.2.2.1 p hp i ‹_› j ‹_›]
    _ = _ := by
      simp only [ss, sum_mul, PS, mul_sum]; simp only [sum_comm (t := range (pc p + 1))]; scg c; simp only [sum_comm (t := range (c / 2 + 1))]; scg n
      --> c : ℕ;  hi✝¹ : c ∈ range (pc p + 1);  x✝¹ : c < pc p + 1;  n : ℕ;  hi✝ : n ∈ range (c / 2 + 1)
      --> x✝ : n < c / 2 + 1
      --> ⊢ ∑ x ∈ range (pd p + 3), ∑ x_1 ∈ range (pd p + 3 - x), (if sh s c n ≤ x ∧ sh (1 - s) c n ≤ x_1 then CF (fam f) p c (x - sh s c n) (x_1 - sh (1 - s) c n) * kc c (2 * K + c) n else 0) * R ^ (x + b) * r ^ (N + x_1) = ∑ x ∈ range (pd p + 3 - c), ∑ x_1 ∈ range (pd p + 3 - c - x), CF (fam f) p c x x_1 * (kc c (2 * K + c) n * R ^ (x + sh s c n + b) * r ^ (N + (x_1 + sh (1 - s) c n)))
      have : sh s c n + sh (1 - s) c n = c := by interval_cases s <;> simp [sh] <;> omega
      simp only [ite_and, ite_mul, zero_mul, sum_ite_irrel, sum_const_zero, shift, Nat.add_sub_cancel]
      --> ⊢ ∑ x ∈ range (pd p + 3 - sh s c n), ∑ x_1 ∈ range (pd p + 3 - (x + sh s c n) - sh (1 - s) c n), CF (fam f) p c x x_1 * kc c (2 * K + c) n * R ^ (x + sh s c n + b) * r ^ (N + (x_1 + sh (1 - s) c n)) = …
      refine (sum_subset_zero_on_sdiff (range_mono (by omega)) (fun i hi => ?_) fun i _ => sum_congr (by congr 1; omega) fun _ _ => by ring).symm
      --> i : ℕ;  hi : i ∈ range (pd p + 3 - sh s c n) \ range (pd p + 3 - c)
      --> ⊢ ∑ x ∈ range (pd p + 3 - (i + sh s c n) - sh (1 - s) c n), CF (fam f) p c i x * kc c (2 * K + c) n * R ^ (i + sh s c n + b) * r ^ (N + (x + sh (1 - s) c n)) = 0
      exact sum_eq_zero fun j hj => by simp at hi hj; /-> j : ℕ;  hi : i < pd p + 3 - sh s c n ∧ pd p + 3 ≤ i + c;  hj : j < pd p + 3 - (i + sh s c n) - sh (1 - s) c n  ⊢ CF (fam f) p c i j * kc c (2 * K + c) n * R ^ (i + sh s c n + b) * r ^ (N + (j + sh (1 - s) c n)) = 0 -/ omega
lemma tls_int (f p K s l a N b) {R : ℝ} (h : 0 ≤ R) {M} (k : pd p + 2 + N + b + no l ≤ M) :
    On (Set.Ioi R) (fun r => SQ f p K s N b R r * (op l a r * (exp (-zz (pz p) * r) * exp (-ze * r)))) ((exp (-zz (pz p) * R) * exp (-ze * R)) * ∑ m ∈ range M, tls f p K s l a N b m * R ^ m) := by
  refine (HasInt.sum fun i (hi : i ∈ range (pd p + 3)) => HasInt.sum fun j (hj : j ∈ range (pd p + 3 - i)) =>
    (TL_int hF (pz p) l a (N + j) h (M := M - (i + b)) (by simp at hi hj; omega)).mul (SS f K s (so p i + j) * R ^ (i + b))).congr (fun r => by simp only [SQ, sum_mul, mul_assoc]) ?_
  --> ⊢ ∑ i ∈ range (pd p + 3), ∑ i_1 ∈ range (pd p + 3 - i), SS f K s (so p i + i_1) * R ^ (i + b) * (… * ∑ m ∈ range (M - (i + b)), TL (pz p) l a m (N + i_1) * R ^ m) = rexp (-zz (pz p) * R) * rexp (-ze * R) * …
  have e m : tls f p K s l a N b m * R ^ m = ∑ i ∈ range (pd p + 3), if i + b ≤ m then ∑ j ∈ range (pd p + 3 - i), SS f K s (so p i + j) * TL (pz p) l a (m - (i + b)) (N + j) * R ^ m else 0 := by
    rw [← sum_filter, tls, sum_mul]; /-> ⊢ ∑ i ∈ range (min (pd p + 3) (m + 1 - b)), (∑ j ∈ range (pd p + 3 - i), SS f K s (so p i + j) * TL (pz p) l a (m - b - i) (N + j)) * R ^ m = ∑ a_1 ∈ range (pd p + 3) with a_1 + b ≤ m, ∑ j ∈ range (pd p + 3 - a_1), SS f K s (so p a_1 + j) * TL (pz p) l a (m - (a_1 + b)) (N + j) * R ^ m -/ exact sum_congr (by ext; simp; omega) fun i _ => by rw [sum_mul, Nat.sub_sub, add_comm b]
  simp only [e]; rw [sum_comm (s := range M), mul_sum]; scg i; rw [shift, sum_comm]; simp only [mul_sum, Nat.add_sub_cancel]; scg j m; /-> i : ℕ;  hi✝² : i ∈ range (pd p + 3);  x✝² : i < pd p + 3;  j : ℕ;  hi✝¹ : j ∈ range (pd p + 3 - i);  x✝¹ : j < pd p + 3 - i;  m : ℕ;  hi✝ : m ∈ range (M - (i + b));  x✝ : m < M - (i + b)  ⊢ SS f K s (so p i + j) * R ^ (i + b) * (… * (TL (pz p) l a m (N + j) * R ^ m)) = … * (SS f K s (so p i + j) * TL (pz p) l a m (N + j) * R ^ (m + (i + b))) -/ ring
lemma leaf_eq {p l k a} (act : pa p ≠ 0) (hp : p < NP) (hl : l < NL) (hk : k < min (pl2 p) l + 1) (ha : a < na l) (f) {R : ℝ} (hR : 0 < R) : Lf (pl2 p + l - 2 * k) (rf (fam f) p) (orb 0 l a) R =
    4 * π * ∑ s ∈ range 2, ∑ m ∈ range (ln s (pd p) (pl2 p) l k), LF f (row p l k a) s m * bs (pz p) s (lo (pl1 p) (pl2 p) l k + m) R := by
  obtain ⟨d1, d2, d3, d4, d5⟩ := (hF.2.2.2.2.1 p hp l hl k hk a ha).resolve_left act
  --> d1 : rp (row p l k a) = p;  d2 : rl (row p l k a) = l;  d3 : rk (row p l k a) = k
  --> d4 : ra (row p l k a) = a;  d5 : pl2 p + l + 2 ≤ OFF
  obtain ⟨K, hK⟩ : ∃ K, pl2 p + l - 2 * k = K := ⟨_, rfl⟩
  let M := ln 1 (pd p) (pl2 p) l k
  have hM : M = pd p + 3 + 2 * (K + k) + no l := by simp [M, ln]; /-> ⊢ pl2 p + l - k = K + k -/ omega
  let w := 2 * R ^ pl1 p * exp (-zz (pz p) * R) / R ^ (K + 2)
  let g (r : ℝ) := r ^ 2 * ∫ c in Set.Ioo (-1) 1, rf (fam f) p R r √(R ^ 2 + r ^ 2 - 2 * R * r * c) * orb 0 l a r * Leg K c
  have G {r : ℝ} (h : 0 < r) {v : ℕ → ℝ} (e : ∀ c : ℕ, On (Set.Ioo (-1) 1) (fun x => √(R ^ 2 + r ^ 2 - 2 * R * r * x) ^ c / √(R ^ 2 + r ^ 2 - 2 * R * r * x) * Leg K x) (v c)) :
      g r = PS (fam f) p fun c i j => R ^ pl1 p * r ^ (K + 2 * k) * exp (-zz (pz p) * R) * (R ^ i / R) * r ^ (j + 1) * (op l a r * (exp (-zz (pz p) * r) * exp (-ze * r))) * v c := by
    refine (integral_const_mul _ _).symm.trans (HasInt.congr (HasInt.ps _ _ fun c i j _ => (e c).mul _) (fun x => ?_) rfl).2
    --> x : ℝ
    --> ⊢ (PS (fam f) p fun c i j => … * (√(R ^ 2 + r ^ 2 - 2 * R * r * x) ^ c / √(R ^ 2 + r ^ 2 - 2 * R * r * x) * Leg K x)) = r ^ 2 * (rf (fam f) p R r √(R ^ 2 + r ^ 2 - 2 * R * r * x) * orb 0 l a r * Leg K x)
    rw [mul_assoc (rf _ _ _ _ _), mul_comm (rf _ _ _ _ _), rf, PS_mul, PS_mul, orb0 _ _ h.ne', show K + 2 * k = pl2 p + l by omega]; /-> ⊢ (PS (fam f) p fun c i j => R ^ pl1 p * r ^ (pl2 p + l) * rexp (-zz (pz p) * R) * (R ^ i / R) * r ^ (j + 1) * … * …) = PS (fam f) p fun c i j => r ^ 2 * (op l a r * (r ^ l * rexp (-ze * r)) * Leg K x * (R ^ pl1 p * r ^ pl2 p * (rexp (-zz (pz p) * R) * rexp (-zz (pz p) * r)) * (R ^ i / R * (r ^ j / r) * (√(R ^ 2 + r ^ 2 - 2 * R * r * x) ^ c / √(R ^ 2 + r ^ 2 - 2 * R * r * x))))) -/ exact PS_congr fun c i j => by field_simp; /-> c i j : ℕ  ⊢ r ^ (pl2 p + l) * r ^ (j + 1) * op l a r * √(R ^ 2 + r ^ 2 - R * r * 2 * x) ^ c * Leg K x / √(R ^ 2 + r ^ 2 - R * r * 2 * x) = op l a r * r * √(R ^ 2 + r ^ 2 - R * r * 2 * x) ^ c * Leg K x * r ^ l * r ^ pl2 p * r ^ j / √(R ^ 2 + r ^ 2 - R * r * 2 * x) -/ ring
  have A := HasInt.on (g := g) ((tls_int hF f p K 1 l a (2 * k) (2 * K + 1) hR.le (M := M) (by omega)).mul w) measurableSet_Ioi (fun r h => by
    --> r : ℝ;  h : r ∈ Set.Ioi R
    --> ⊢ w * (SQ f p K 1 (2 * k) (2 * K + 1) R r * (op l a r * (rexp (-zz (pz p) * r) * rexp (-ze * r)))) = g r
    change R < r at h
    have hr := hR.trans h
    --> hr : 0 < r
    rw [G hr fun c => (kernel hR h c K).congr (fun x => by rw [add_comm (R ^ 2), mul_right_comm 2 R]) rfl, SQ_eq hF hp _ _ _ _ one_lt_two, mul_comm (PS _ _ _), PS_mul, PS_mul]
    refine PS_congr fun c i j => ?_; simp only [mul_sum]; scg n
    --> c i j n : ℕ;  hi✝ : n ∈ range (c / 2 + 1);  x✝ : n < c / 2 + 1
    --> ⊢ w * (op l a r * … * (kc c (2 * K + c) n * R ^ (i + sh 1 c n + (2 * K + 1)) * r ^ (2 * k + (j + sh (1 - 1) c n)))) = R ^ pl1 p * r ^ (K + 2 * k) * rexp (-zz (pz p) * R) * (R ^ i / R) * r ^ (j + 1) * (op l a r * (rexp (-zz (pz p) * r) * rexp (-ze * r))) * (2 * (R / r) ^ K * r ^ c / r * (kc c (2 * K + c) n * ((R / r) ^ 2) ^ n))
    obtain ⟨c, rfl⟩ := Nat.exists_eq_add_of_le (show 2 * n ≤ c by omega); simp [sh, w, div_pow]; field_simp; ring) rfl
  --> A : HasInt (volume.restrict (Set.Ioi R)) g (w * (rexp (-zz (pz p) * R) * rexp (-ze * R) * ∑ m ∈ range M, tls f p K 1 l a (2 * k) (2 * K + 1) m * R ^ m))
  have B := tls_int hF f p K 0 l a (2 * k + 2 * K + 1) 0 hR.le (M := M) (by omega)
  --> B : On (Set.Ioi R) (fun r => SQ f p K 0 (2 * k + 2 * K + 1) 0 R r * (op l a r * (rexp (-zz (pz p) * r) * rexp (-ze * r)))) (rexp (-zz (pz p) * R) * rexp (-ze * R) * ∑ m ∈ range M, tls f p K 0 l a (2 * k + 2 * K + 1) 0 m * R ^ m)
  have C := (HasInt.sum fun i (hi : i ∈ range (pd p + 3)) => HasInt.sum fun j (hj : j ∈ range (pd p + 3 - i)) =>
    (TL_int hF (pz p) l a (2 * k + 2 * K + 1 + j) le_rfl (Nat.le_succ _)).mul (SS f K 0 (so p i + j) * R ^ i)).congr
    (g := fun r => SQ f p K 0 (2 * k + 2 * K + 1) 0 R r * (op l a r * (exp (-zz (pz p) * r) * exp (-ze * r)))) (b := ∑ i ∈ range (pd p + 3), lf f p l k a 0 i * R ^ i) (fun r => by simp only [SQ, sum_mul, mul_assoc, add_zero])
    (by scg i; simp only [lf, ln, if_true, if_pos ‹i < _›, hK, sum_mul]; scg j; simp [sum_range_succ']; /-> i : ℕ;  hi✝¹ : i ∈ range (pd p + 3);  x✝¹ : i < pd p + 3;  j : ℕ;  hi✝ : j ∈ range (pd p + 3 - i);  x✝ : j < pd p + 3 - i  ⊢ SS f K 0 (so p i + j) * R ^ i * TL (pz p) l a 0 (2 * k + 2 * K + 1 + j) = SS f K 0 (so p i + j) * TL (pz p) l a 0 (2 * k + 2 * K + 1 + j) * R ^ i -/ ring)
  --> C : HasInt (volume.restrict (Set.Ioi 0)) (fun r => SQ f p K 0 (2 * k + 2 * K + 1) 0 R r * (op l a r * (rexp (-zz (pz p) * r) * rexp (-ze * r)))) (∑ i ∈ range (pd p + 3), lf f p l k a 0 i * R ^ i)
  have D : On (Set.Ioo 0 R) _ _ := ⟨IntegrableOn.mono_set C.1 Set.Ioo_subset_Ioi_self, by
    --> ⊢ ∫ (x : ℝ) in Set.Ioo 0 R, SQ f p K 0 (2 * k + 2 * K + 1) 0 R x * (op l a x * (rexp (-zz (pz p) * x) * rexp (-ze * x))) = ?m.1296
    rw [← integral_Ioc_eq_integral_Ioo, ← intervalIntegral.integral_of_le hR.le, ← intervalIntegral.integral_Ioi_sub_Ioi C.1 hR.le, B.2, C.2]⟩
  --> D : On (Set.Ioo 0 R) (fun r => SQ f p K 0 (2 * k + 2 * K + 1) 0 R r * (op l a r * (rexp (-zz (pz p) * r) * rexp (-ze * r)))) (∑ i ∈ range (pd p + 3), lf f p l k a 0 i * R ^ i - rexp (-zz (pz p) * R) * rexp (-ze * R) * ∑ m ∈ range M, tls f p K 0 l a (2 * k + 2 * K + 1) 0 m * R ^ m)
  have E := (D.mul w).on (g := g) measurableSet_Ioo (fun r ⟨hr, h⟩ => by
    --> r : ℝ;  x✝ : r ∈ Set.Ioo 0 R;  hr : 0 < r;  h : r < R
    --> ⊢ w * (SQ f p K 0 (2 * k + 2 * K + 1) 0 R r * (op l a r * (rexp (-zz (pz p) * r) * rexp (-ze * r)))) = g r
    rw [G hr fun c => kernel hr h c K, SQ_eq hF hp _ _ _ _ two_pos, mul_comm (PS _ _ _), PS_mul, PS_mul]
    refine PS_congr fun c i j => ?_; simp only [mul_sum]; scg n
    --> c i j n : ℕ;  hi✝ : n ∈ range (c / 2 + 1);  x✝ : n < c / 2 + 1
    --> ⊢ w * (op l a r * … * (kc c (2 * K + c) n * R ^ (i + sh 0 c n + 0) * r ^ (2 * k + 2 * K + 1 + (j + sh (1 - 0) c n)))) = R ^ pl1 p * r ^ (K + 2 * k) * rexp (-zz (pz p) * R) * (R ^ i / R) * r ^ (j + 1) * (op l a r * (rexp (-zz (pz p) * r) * rexp (-ze * r))) * (2 * (r / R) ^ K * R ^ c / R * (kc c (2 * K + c) n * ((r / R) ^ 2) ^ n))
    obtain ⟨c, rfl⟩ := Nat.exists_eq_add_of_le (show 2 * n ≤ c by omega); simp [sh, w, div_pow]; field_simp; ring) rfl
  --> E : HasInt (volume.restrict (Set.Ioo 0 R)) g (w * (∑ i ∈ range (pd p + 3), lf f p l k a 0 i * R ^ i - rexp (-zz (pz p) * R) * rexp (-ze * R) * ∑ m ∈ range M, tls f p K 0 l a (2 * k + 2 * K + 1) 0 m * R ^ m))
  rw [hK]; show 2 * π * ∫ r in Set.Ioi 0, g r = _
  --> ⊢ 2 * π * ∫ (r : ℝ) in Set.Ioi 0, g r = …
  rw [← intervalIntegral.integral_interval_add_Ioi' ((intervalIntegrable_iff_integrableOn_Ioo_of_le hR.le).2 E.1) A.1, intervalIntegral.integral_of_le hR.le, integral_Ioc_eq_integral_Ioo, E.2, A.2]
  --> ⊢ 2 * π * (w * (∑ i ∈ range (pd p + 3), lf f p l k a 0 i * R ^ i - rexp (-zz (pz p) * R) * rexp (-ze * R) * ∑ m ∈ range M, tls f p K 0 l a (2 * k + 2 * K + 1) 0 m * R ^ m) + w * (rexp (-zz (pz p) * R) * rexp (-ze * R) * ∑ m ∈ range M, tls f p K 1 l a (2 * k) (2 * K + 1) m * R ^ m)) = …
  have b s m : bs (pz p) s (lo (pl1 p) (pl2 p) l k + m) R = w / 2 * (exp (-zz (pz p) * R) * exp (-ze * R)) ^ s * R ^ m := by
    obtain ⟨o, e⟩ := Nat.exists_eq_add_of_le (show K + 2 ≤ OFF by omega)
    --> o : ℕ;  e : OFF = K + 2 + o
    rw [bs, rate, exp2, ← exp2 _ ze, ← exp_nat_mul, show -(s * (zz (pz p) + ze)) * R = s * (-(zz (pz p) + ze) * R) by ring, show lo (pl1 p) (pl2 p) l k = pl1 p + o by unfold lo; omega, e]; simp only [w]; field_simp; /-> ⊢ R ^ (pl1 p + o + m) * R ^ (K + 2) = R ^ (K + 2 + o) * R ^ pl1 p * R ^ m -/ ring
  have : ∑ m ∈ range M, lf f p l k a 1 m * R ^ m = ∑ m ∈ range M, tls f p K 1 l a (2 * k) (2 * K + 1) m * R ^ m - ∑ m ∈ range M, tls f p K 0 l a (2 * k + 2 * K + 1) 0 m * R ^ m := by
    rw [← sum_sub_distrib]; scg m; simp only [lf, hK]; rw [if_pos ‹m < _›]; /-> m : ℕ;  hi✝ : m ∈ range M;  x✝ : m < M  ⊢ (if 1 = 0 then ∑ x ∈ range (pd p + 3 - m), SS f K 0 (so p m + x) * TL (pz p) l a 0 (2 * k + 2 * K + 1 + x) else … - …) * R ^ m = tls f p K 1 l a (2 * k) (2 * K + 1) m * R ^ m - tls f p K 0 l a (2 * k + 2 * K + 1) 0 m * R ^ m -/ simp [sub_mul]
  rw [sum_range_succ _ 1, sum_range_one]; simp only [b, LF, d1, d2, d3, d4, mul_left_comm (lf _ _ _ _ _ _ _), ← mul_sum]
  --> ⊢ … = 4 * π * (w / 2 * (rexp (-zz (pz p) * R) * rexp (-ze * R)) ^ 0 * ∑ i ∈ range (ln 0 (pd p) (pl2 p) l k), lf f p l k a 0 i * R ^ i + w / 2 * (rexp (-zz (pz p) * R) * rexp (-ze * R)) ^ 1 * ∑ i ∈ range (ln 1 (pd p) (pl2 p) l k), lf f p l k a 1 i * R ^ i)
  rw [this, show ln 0 (pd p) (pl2 p) l k = pd p + 3 from rfl]; /-> ⊢ … = 4 * π * (… * ∑ i ∈ range (pd p + 3), lf f p l k a 0 i * R ^ i + … * (∑ m ∈ range M, tls f p K 1 l a (2 * k) (2 * K + 1) m * R ^ m - ∑ m ∈ range M, tls f p K 0 l a (2 * k + 2 * K + 1) 0 m * R ^ m)) -/ ring
lemma UG_eq {p l k a P L K b v} (hv : v < 2) (act : pa p ≠ 0) (Act : pa P ≠ 0) (hp : p < NP) (hl : l < NL) (hk : k < min (pl2 p) l + 1) (ha : a < na l) (hP : P < NP) (hL : L < NL) (hK : K < min (pl2 P) L + 1) (hb : b < na L) (f) :
    ∫ x : Space, Lf (pl2 p + l - 2 * k) (rv v p) (orb 0 l a) ‖x‖ * Lf (pl2 P + L - 2 * K) (rf (fam f) P) (orb 0 L b) ‖x‖ =
    (4 * π) ^ 3 * ∑ s ∈ range 2, ∑ m ∈ range (ln s (pd P) (pl2 P) L K), LF f (row P L K b) s m * ug p l k (row p l k a) (pz P) s (lo (pl1 P) (pl2 P) L K + m + (1 - v)) := by
  obtain ⟨d1, d2, d3, -⟩ := (hF.2.2.2.2.1 p hp l hl k hk a ha).resolve_left act
  --> d1 : rp (row p l k a) = p;  d2 : rl (row p l k a) = l;  d3 : rk (row p l k a) = k
  let g r := Lf (pl2 p + l - 2 * k) (rv v p) (orb 0 l a) r * Lf (pl2 P + L - 2 * K) (rf (fam f) P) (orb 0 L b) r
  have I := ((radial (f := g)).1 ⟨imul (Lf_l2 (rv_l2 hF hv _) (orb_l2 hF _ _ _) _) (Lf_l2 (rf_l2 hF _ _) (orb_l2 hF _ _ _) _), (mul_div_cancel₀ _ (by positivity)).symm⟩).1
  --> I : Integrable (fun r => r ^ 2 * g r) (volume.restrict (Set.Ioi 0))
  rw [pow_succ', mul_assoc (4 * π)]; simp only [ug]
  --> ⊢ … = 4 * π * ((4 * π) ^ 2 * ∑ s ∈ range 2, ∑ m ∈ range (ln s (pd P) (pl2 P) L K), LF f (row P L K b) s m * ∑ s_1 ∈ range 2, ∑ m_1 ∈ range (ln s_1 (pd p) (pl2 p) l k), LF 0 (row p l k a) s_1 m_1 * FP (pz p) s_1 (pz P) s (lo (pl1 p) (pl2 p) l k + m_1 + … + 1))
  refine ((radial (f := g)).2 (HasFP.eq (HasFP.congr (.mul (.sum _ fun s => .sum _ fun m => .mul (.sum _ fun t => .sum _ fun n => .mul (fp_bs hF 1 _ _ _ _ _ _) _) _) _) (fun r h => ?_) rfl) I)).2
  --> r : ℝ;  h : 0 < r
  --> ⊢ (4 * π) ^ 2 * ∑ i ∈ range 2, ∑ i_1 ∈ range (ln i (pd P) (pl2 P) L K), LF f (row P L K b) i i_1 * ∑ i_2 ∈ range 2, ∑ i_3 ∈ range (ln i_2 (pd p) (pl2 p) l k), LF 0 (row p l k a) i_2 i_3 * (r ^ 1 * (bs (pz p) i_2 (lo (pl1 p) (pl2 p) l k + i_3) r * bs (pz P) i (lo (pl1 P) (pl2 P) L K + i_1 + (1 - v)) r)) = r ^ 2 * g r
  have e K a : Lf K (rv v p) a r = (r ^ v)⁻¹ * Lf K (rf (fam 0) p) a r := by simp only [Lf, Lam, rv, mul_assoc (r ^ v)⁻¹, integral_const_mul, mul_left_comm _ (r ^ v)⁻¹]; /-> ⊢ (r ^ v)⁻¹ * (2 * π * ∫ (a_1 : ℝ) in Set.Ioi 0, a_1 ^ 2 * ∫ (a_2 : ℝ) in Set.Ioo (-1) 1, rf 0 p r a_1 √(r ^ 2 + a_1 ^ 2 - 2 * r * a_1 * a_2) * a a_1 * Leg K a_2) = (r ^ v)⁻¹ * (2 * π * ∫ (r_1 : ℝ) in Set.Ioi 0, r_1 ^ 2 * ∫ (c : ℝ) in Set.Ioo (-1) 1, rf (fam 0) p r r_1 √(r ^ 2 + r_1 ^ 2 - 2 * r * r_1 * c) * a r_1 * Leg K c) -/ rfl
  simp only [g]; rw [e, leaf_eq hF Act hP hL hK hb f h]; simp only [mul_sum]; scg s m; rw [leaf_eq hF act hp hl hk ha 0 h]; simp only [mul_sum, sum_mul]; scg t n; unfold bs; /-> s : ℕ;  hi✝³ : s ∈ range 2;  x✝³ : s < 2;  m : ℕ;  hi✝² : m ∈ range (ln s (pd P) (pl2 P) L K);  x✝² : m < ln s (pd P) (pl2 P) L K;  t : ℕ;  hi✝¹ : t ∈ range 2;  x✝¹ : t < 2;  n : ℕ;  hi✝ : n ∈ range (ln t (pd p) (pl2 p) l k);  x✝ : n < ln t (pd p) (pl2 p) l k  ⊢ (long) -/ interval_cases v <;> field_simp <;> ring
lemma pro_eq {p l k a} (hp : p < NP) (hl : l < NL) (hk : k < min (pl2 p) l + 1) (ha : a < na l) {f} (hf : fam f < 8) (L b) :
    ∫ x : Space, Lf (pl2 p + l - 2 * k) (rf (fam f) p) (orb 0 l a) ‖x‖ * orb 0 L b ‖x‖ = (4 * π) ^ 2 * pro f p l k a L b := by
  by_cases act : pa p = 0; /-> act : pa p = 0 -/ simp [pro, act, rf_zero hF hp act hf, Lf, Lam]
  --> act : ¬pa p = 0
  let g r := Lf (pl2 p + l - 2 * k) (rf (fam f) p) (orb 0 l a) r * orb 0 L b r
  have I := ((radial (f := g)).1 ⟨imul (Lf_l2 (rf_l2 hF _ _) (orb_l2 hF _ _ _) _) (orb_l2 hF _ _ _), (mul_div_cancel₀ _ (by positivity)).symm⟩).1
  --> I : Integrable (fun r => r ^ 2 * g r) (volume.restrict (Set.Ioi 0))
  rw [sq, mul_assoc (4 * π)]; simp only [pro, OM, if_neg act]
  --> ⊢ … = 4 * π * (4 * π * ∑ s ∈ range 2, ∑ m ∈ range (ln s (pd p) (pl2 p) l k), LF f (row p l k a) s m * ∑ n ∈ range (no L), oc L b n * FP (pz p) s 0 0 (lo (pl1 p) (pl2 p) l k + m + (OFF + L + n) + 2))
  refine ((radial (f := g)).2 (HasFP.eq (HasFP.congr (.mul (.sum _ fun s => .sum _ fun m => .mul (.sum _ fun n => .mul (fp_bs hF 2 _ s 0 0 _ _) _) _) _) (fun r h => ?_) rfl) I)).2
  --> r : ℝ;  h : 0 < r
  --> ⊢ 4 * π * ∑ i ∈ range 2, ∑ i_1 ∈ range (ln i (pd p) (pl2 p) l k), LF f (row p l k a) i i_1 * ∑ i_2 ∈ range (no L), oc L b i_2 * (r ^ 2 * (bs (pz p) i (lo (pl1 p) (pl2 p) l k + i_1) r * bs 0 0 (OFF + L + i_2) r)) = r ^ 2 * g r
  simp only [g]; rw [leaf_eq hF act hp hl hk ha f h]; simp only [mul_sum, sum_mul]; scg s m; rw [orb0 _ _ h.ne']; simp only [op, mul_sum, sum_mul]; scg n; rw [bs.eq_1 0 0, show rate 0 0 = ze by simp [rate, zz]]; field_simp; /-> s : ℕ;  hi✝² : s ∈ range 2;  x✝² : s < 2;  m : ℕ;  hi✝¹ : m ∈ range (ln s (pd p) (pl2 p) l k);  x✝¹ : m < ln s (pd p) (pl2 p) l k;  n : ℕ;  hi✝ : n ∈ range (no L);  x✝ : n < no L  ⊢ LF f (row p l k a) s m * oc L b n * bs (pz p) s (lo (pl1 p) (pl2 p) l k + m) r * r ^ (OFF + L + n) = LF f (row p l k a) s m * oc L b n * bs (pz p) s (lo (pl1 p) (pl2 p) l k + m) r * r ^ OFF * r ^ n * r ^ L -/ ring
end FS
end

/-! The four-electron tables of numerics.py hold the integrals that they are meant to. -/
noncomputable section
open MeasureTheory Filter Topology Finset Real
namespace FS
open Numerics
/-- Moves the sum over `range n` to the outside on both sides, and enters it. -/
macro "pul " i:ident n:term : tactic => `(tactic| ((try simp +singlePass only [Finset.sum_comm (t := Finset.range $n)]); scg $i))
macro "distr" : tactic => `(tactic| repeat simp +singlePass only [↓Finset.mul_sum, ↓Finset.sum_mul, Finset.mul_sum, Finset.sum_mul])
macro "sz" : tactic => `(tactic| repeat (first | refine Finset.sum_eq_zero fun _ hi => (fun (_ : (_ : ℕ) < _) => ?_) (Finset.mem_range.1 hi) | refine mul_eq_zero_of_right _ (Finset.sum_eq_zero fun _ hi => (fun (_ : (_ : ℕ) < _) => ?_) (Finset.mem_range.1 hi))))
def IP (F G : Conf 4 → ℂ) (v : ℝ) : Prop := HasInt volume (fun x => F x * G x) v
section
variable {F G : Conf 4 → ℂ} {v w : ℝ} {s : Finset ℕ} {H : ℕ → Conf 4 → ℂ} {u : ℕ → ℝ}
lemma IP.sl (h : ∀ i, IP (H i) G (u i)) : IP (fun x => ∑ i ∈ s, H i x) G (∑ i ∈ s, u i) := (HasInt.sum fun i (_ : i ∈ s) => h i).congr (by simp [sum_mul]) (by simp)
lemma IP.sr (h : ∀ i, IP F (H i) (u i)) : IP F (fun x => ∑ i ∈ s, H i x) (∑ i ∈ s, u i) := (HasInt.sum fun i (_ : i ∈ s) => h i).congr (by simp [mul_sum]) (by simp)
lemma IP.ml {c : ℝ} (h : IP F G v) : IP (fun x => c * F x) G (c * v) := (HasInt.mul h c).congr (by simp [mul_assoc]) (by simp)
lemma IP.mr {c : ℝ} (h : IP F G v) : IP F (fun x => c * G x) (c * v) := (HasInt.mul h c).congr (fun _ => by ring) (by simp)
lemma IP.eq (h : IP F G v) (e : v = w) : IP F G w := e ▸ h
end
lemma mp31 : MeasurePreserving fun x : Conf 4 => ((x 0, x 1, x 2), x 3) :=
  ((((MeasurePreserving.id volume).prod (volume_preserving_finTwoArrow Space)).comp (volume_preserving_piFinSuccAbove (fun _ : Fin 3 => Space) 0)).prod (.id volume)).comp
    (Measure.measurePreserving_swap.comp (volume_preserving_piFinSuccAbove (fun _ : Fin 4 => Space) 3))
lemma mp22 : MeasurePreserving fun x : Conf 4 => ((x 0, x 1), x 2, x 3) :=
  (volume_preserving_prodAssoc.comp ((volume_preserving_prodAssoc (α₁ := Space) (β₁ := Space) (γ₁ := Space)).symm.prod (.id volume))).comp mp31
lemma HasInt.comp {α β} [MeasureSpace α] [MeasureSpace β] {T : α → β} {f : β → ℂ} {a} (h : HasInt volume f a) (m : MeasurePreserving T) : HasInt volume (fun x => f (T x)) a :=
  ⟨m.integrable_comp_of_integrable h.1, by rw [← h.2, ← m.map_eq, integral_map m.aemeasurable (by rw [m.map_eq]; /-> ⊢ AEStronglyMeasurable f volume -/ exact h.1.1)]⟩
section
variable {P Q : Space × Space → ℂ} {a b c d : Space → ℂ} (hP : MemLp P 2) (hQ : MemLp Q 2) (hb : MemLp b 2) (hc : MemLp c 2) (ha : MemLp a 2) (hd : MemLp d 2) {u v w : ℝ}
include hP hQ ha hb hc hd
lemma primS (e1 : ∫ p, P p * Q p = u) (e2 : ∫ x, b x * a x = v) (e3 : ∫ x, c x * d x = w) :
    IP (fun x => P (x 0, x 1) * (b (x 2) * c (x 3))) (fun x => Q (x 0, x 1) * (a (x 2) * d (x 3))) (u * (v * w)) :=
  (HasInt.comp (HasInt.prod ⟨imul hP hQ, e1⟩ (HasInt.prod ⟨imul hb ha, e2⟩ ⟨imul hc hd, e3⟩)) mp22).congr (fun x => by ring) (by simp)
lemma primD (e1 : ∫ p, P p * (a p.1 * d p.2) = u) (e2 : ∫ p, Q p * (b p.1 * c p.2) = v) :
    IP (fun x => P (x 0, x 1) * (b (x 2) * c (x 3))) (fun x => Q (x 2, x 3) * (a (x 0) * d (x 1))) (u * v) :=
  (HasInt.comp (HasInt.prod ⟨imul hP (l2_prod ha hd), e1⟩ ⟨imul hQ (l2_prod hb hc), e2⟩) mp22).congr (fun x => by ring) (by simp)
lemma primT (e1 : ∫ x, (∫ y, P (x, y) * a y) * (∫ y, Q (x, y) * b y) = u) (e2 : ∫ x, c x * d x = v) :
    IP (fun x => P (x 0, x 1) * (b (x 2) * c (x 3))) (fun x => Q (x 0, x 2) * (a (x 1) * d (x 3))) (u * v) := by
  have m := (volume_preserving_prodAssoc (α₁ := Space) (β₁ := Space) (γ₁ := Space)).symm
  --> m : MeasurePreserving (⇑MeasurableEquiv.prodAssoc.symm) volume volume
  have I : Integrable fun p : Space × Space × Space => P (p.1, p.2.1) * b p.2.2 * (Q (p.1, p.2.2) * a p.2.1) :=
    imul ((l2_prod hP hb).comp_measurePreserving m) ((l2_prod hQ ha).comp_measurePreserving (m.comp ((MeasurePreserving.id volume).prod Measure.measurePreserving_swap)))
  refine (HasInt.comp (HasInt.prod ⟨I, (integral_prod _ I).trans (Eq.trans ?_ e1)⟩ ⟨imul hc hd, e2⟩) mp31).congr (fun x => by ring) (by simp)
  --> ⊢ ∫ (x : Space) (y : Space × Space), P ((x, y).1, (x, y).2.1) * b (x, y).2.2 * (Q ((x, y).1, (x, y).2.2) * a (x, y).2.1) = ∫ (x : Space), (∫ (y : Space), P (x, y) * a y) * ∫ (y : Space), Q (x, y) * b y
  congr 1; ext x; rw [← integral_prod_mul]; /-> x : Space  ⊢ ∫ (y : Space × Space), … = ∫ (z : Space × Space), P (x, z.1) * a z.1 * (Q (x, z.2) * b z.2) ∂volume.prod volume -/ exact integral_congr_ae (ae_of_all _ fun _ => by ring)
end
lemma JT_up (k : ℕ) {d a c : ℕ} (h : a + c + 2 * k ≤ d) (p : 0 < d) : JT k (d + 1) a c + JT k (d + 1) (a + 1) c = d * JT k d a c := by
  induction k using Nat.strong_induction_on generalizing a c with | _ k ih => ?_
  --> ih : ∀ m < k, ∀ {a c : ℕ}, a + c + 2 * m ≤ d → JT m (d + 1) a c + JT m (d + 1) (a + 1) c = ↑d * JT m d a c
  rw [JT.eq_1 k (d + 1) a, JT.eq_1 k (d + 1) (a + 1), JT.eq_1 k d, if_neg (c := d + 1 < _) (by omega), if_neg (c := d + 1 < _) (by omega), if_neg (c := d < _) (by omega)]
  rcases k with _ | k
  --> ih : ∀ m < 0, ∀ {a c : ℕ}, a + c + 2 * m ≤ d → JT m (d + 1) a c + JT m (d + 1) (a + 1) c = ↑d * JT m d a c
  --> h : a + c + 2 * 0 ≤ d  ⊢ (long)
  · obtain ⟨b, e⟩ := Nat.exists_eq_add_of_le h
    --> b : ℕ;  e : d = a + c + 2 * 0 + b  ⊢ (long)
    have := ((j_int a (b + 1) c).add (j_int (a + 1) b c)).2.symm.trans (((j_int a b c).mul 2).congr (fun t => by ring) rfl).2
    --> this : 2 * ∑ i ∈ range (a + 1), ↑(a.choose i) * j1 (b + 1) (b + 1 + i) c + 2 * ∑ i ∈ range (a + 1 + 1), ↑((a + 1).choose i) * j1 b (b + i) c = 2 * (2 * ∑ i ∈ range (a + 1), ↑(a.choose i) * j1 b (b + i) c)
    --> ⊢ (long)
    simp only [if_true, j2]; rw [show d + 1 - a - c = b + 1 by omega, show d + 1 - (a + 1) - c = b by omega, show d - a - c = b by omega, show d + 1 - c = d - c + 1 by omega, Nat.add_sub_cancel, ← Nat.mul_factorial_pred p.ne', Nat.cast_mul]
    --> ⊢ ↑d * ↑(d - 1).factorial * 2 / 2 ^ (d - c + 1) * ∑ i ∈ range (a + 1), ↑(a.choose i) * j1 (b + 1) (b + 1 + i) c + ↑d * ↑(d - 1).factorial * 2 / 2 ^ (d - c + 1) * ∑ i ∈ range (a + 1 + 1), ↑((a + 1).choose i) * j1 b (b + i) c = ↑d * (↑(d - 1).factorial * 2 / 2 ^ (d - c) * ∑ i ∈ range (a + 1), ↑(a.choose i) * j1 b (b + i) c)
    linear_combination (d * (d - 1).factorial / 2 ^ (d - c) / 2 : ℝ) * this
  --> ih : ∀ m < k + 1, ∀ {a c : ℕ}, a + c + 2 * m ≤ d → JT m (d + 1) a c + JT m (d + 1) (a + 1) c = ↑d * JT m d a c
  --> h : a + c + 2 * (k + 1) ≤ d  ⊢ (long)
  have B : k * (JT (k + 1 - 2) (d + 1) (a + 2) c + JT (k + 1 - 2) (d + 1) (a + 2 + 1) c) = k * (d * JT (k + 1 - 2) d (a + 2) c) := by
    by_cases e : k = 0; simp [e]; /-> e : ¬k = 0 -/ rw [ih _ (by omega) (by omega)]
  simp only [Nat.succ_ne_zero, if_false, Nat.add_sub_cancel, Nat.cast_succ, add_right_comm a 1 2]
  linear_combination ((k + 1 / 2 : ℝ) * (ih k (by omega) (a := a + 2) (c := c) (by omega) + ih k (by omega) (a := a) (c := c) (by omega) - ih k (by omega) (a := a) (c := c + 2) (by omega)) - B) / (k + 1 : ℝ)
lemma elevate {H : ℕ → ℕ → ℝ} {g : ℕ → ℝ} {c n : ℕ} {F : ℕ → ℕ → ℝ} (up : ∀ i d, c + i ≤ d → 0 < d → H i d = H i (d + 1) + H (i + 1) (d + 1)) (z : c = 0 → F 0 0 = 0) :
    ∑ j ∈ range (n + 3 - c), (∑ m ∈ range (n + 3 - c), g (n + 2 - m) * ∑ i ∈ range (n + 3 - c - m), if i ≤ j then F i (n + 2 - c - m - i) * bino m (j - i) else 0) * H j (n + 2) =
    ∑ i ∈ range (n + 3 - c), ∑ j ∈ range (n + 3 - c - i), F i j * (H i (c + i + j) * g (c + i + j)) := by
  have U m i d (a : c + i ≤ d) (b : 0 < d) : H i d = ∑ r ∈ range (m + 1), m.choose r * H (r + i) (d + m) := by
    induction m with
    --> ⊢ H i d = ∑ r ∈ range (0 + 1), ↑(Nat.choose 0 r) * H (r + i) (d + 0)
    | zero => simp
    --> ih : H i d = ∑ r ∈ range (m + 1), ↑(m.choose r) * H (r + i) (d + m)
    --> ⊢ H i d = ∑ r ∈ range (m + 1 + 1), ↑((m + 1).choose r) * H (r + i) (d + (m + 1))
    | succ m ih => rw [sum_choose_succ_mul (fun r _ => H (r + i) (d + (m + 1))), ih, ← sum_add_distrib]; scg r; rw [up _ _ (by omega) (by omega), mul_add, add_right_comm r 1]; /-> r : ℕ;  hi✝ : r ∈ range (m + 1);  x✝ : r < m + 1  ⊢ ↑(m.choose r) * H (r + i) (d + m + 1) + ↑(m.choose r) * H (r + i + 1) (d + m + 1) = ↑(m.choose r) * H (r + i) (d + (m + 1)) + ↑(m.choose r) * H (r + i + 1) (d + (m + 1)) -/ rfl
  simp only [sum_mul, mul_sum]; rw [sum_comm, sum_congr rfl fun _ _ => sum_comm, sum_comm' (t' := range (n + 3 - c)) (s' := fun i => range (n + 3 - c - i)) (by simp; /-> ⊢ ∀ (x y : ℕ), x < n + 3 - c ∧ y < n + 3 - c - x ↔ x < n + 3 - c - y ∧ y < n + 3 - c -/ omega)]
  --> ⊢ ∑ y ∈ range (n + 3 - c), ∑ x ∈ range (n + 3 - c - y), ∑ x_1 ∈ range (n + 3 - c), (g (n + 2 - x) * if y ≤ x_1 then F y (n + 2 - c - x - y) * bino x (x_1 - y) else 0) * H x_1 (n + 2) = …
  scg i; rw [eq_comm, ← sum_range_reflect]; scg m; simp only [mul_ite, ite_mul, mul_zero, zero_mul, shift, Nat.add_sub_cancel]
  --> i : ℕ;  hi✝¹ : i ∈ range (n + 3 - c);  x✝¹ : i < n + 3 - c;  m : ℕ;  hi✝ : m ∈ range (n + 3 - c - i)
  --> x✝ : m < n + 3 - c - i
  --> ⊢ F i (n + 3 - c - i - 1 - m) * (H i (c + i + (n + 3 - c - i - 1 - m)) * g (c + i + (n + 3 - c - i - 1 - m))) = ∑ x ∈ range (n + 3 - c - i), g (n + 2 - m) * (F i (n + 2 - c - m - i) * bino m x) * H (x + i) (n + 2)
  rw [show n + 3 - c - i - 1 - m = n + 2 - c - m - i by omega, show c + i + (n + 2 - c - m - i) = n + 2 - m by omega]
  --> ⊢ F i (n + 2 - c - m - i) * (H i (n + 2 - m) * g (n + 2 - m)) = …
  by_cases e : 0 < n + 2 - m; swap; rw [show n + 2 - c - m - i = 0 by omega, show i = 0 by omega, z (by omega)]; /-> e : ¬0 < n + 2 - m  ⊢ 0 * (H 0 (n + 2 - m) * g (n + 2 - m)) = ∑ x ∈ range (n + 3 - c - 0), g (n + 2 - m) * (0 * bino m x) * H (x + 0) (n + 2) -/ simp
  --> e : 0 < n + 2 - m
  rw [U m i _ (by omega) e, Nat.sub_add_cancel (by omega), sum_mul, mul_sum]
  --> ⊢ ∑ i_1 ∈ range (m + 1), F i (n + 2 - c - m - i) * (↑(m.choose i_1) * H (i_1 + i) (n + 2) * g (n + 2 - m)) = …
  exact sum_subset_zero_on_sdiff (range_mono (by omega)) (fun r h => by simp at h; simp [bino, Nat.choose_eq_zero_of_lt h.2]) fun r _ => by rw [bino]; /-> r : ℕ;  x✝ : r ∈ range (m + 1)  ⊢ F i (n + 2 - c - m - i) * (↑(m.choose r) * H (r + i) (n + 2) * g (n + 2 - m)) = g (n + 2 - m) * (F i (n + 2 - c - m - i) * ↑(m.choose r)) * H (r + i) (n + 2) -/ ring
lemma staged (f p la ld n C I J : ℕ) (A : ℕ → ℝ) (z : ℝ) :
    ∑ c ∈ range (pc p + 1), ∑ j ∈ range (pd p + 3 - c), (∑ m ∈ range (pd p + 3 - c), fc (pd p + 2 - m + (C + I + J) + la + ld - 1) / z ^ (pd p + 2 - m + (C + I + J) + la + ld) *
      ∑ i ∈ range (pd p + 3 - c - m), if i ≤ j then CF f p c i (pd p + 2 - c - m - i) * bino m (j - i) else 0) *
      (if c + C + (j + I) ≤ pd p + 2 + (C + I + J) then (∑ k ∈ range n, if ld - 2 * k ≤ la then A k * JT (ld - 2 * k) (pd p + 2 + (C + I + J) + la + ld) (j + I + la - (ld - 2 * k)) (c + C) else 0) / fc (pd p + 2 + (C + I + J) + la + ld - 1) else 0) =
    ∑ c ∈ range (pc p + 1), ∑ i ∈ range (pd p + 3 - c), ∑ j ∈ range (pd p + 3 - c - i), CF f p c i j *
      ((∑ k ∈ range n, if ld - 2 * k ≤ la then A k * JT (ld - 2 * k) (c + i + j + (C + I + J) + la + ld) (i + I + la - (ld - 2 * k)) (c + C) else 0) / z ^ (c + i + j + (C + I + J) + la + ld)) := by
  have N n : fc n ≠ 0 := by unfold fc; /-> ⊢ ↑n.factorial ≠ 0 -/ positivity
  scg c; rw [sum_congr rfl fun j hj => by rw [if_pos (c := c + C + _ ≤ _) (by have := mem_range.1 hj; /-> c : ℕ;  hi✝ : c ∈ range (pc p + 1);  x✝ : c < pc p + 1;  j : ℕ;  hj : j ∈ range (pd p + 3 - c);  this : j < pd p + 3 - c  ⊢ c + C + (j + I) ≤ pd p + 2 + (C + I + J) -/ omega)]]
  --> c : ℕ;  hi✝ : c ∈ range (pc p + 1);  x✝ : c < pc p + 1  ⊢ ∑ j ∈ range (pd p + 3 - c), … * (… / …) = …
  refine (elevate (F := CF f p c) (g := fun d => fc (d + (C + I + J) + la + ld - 1) / z ^ (d + (C + I + J) + la + ld))
    (H := fun j d => (∑ k ∈ range n, if ld - 2 * k ≤ la then A k * JT (ld - 2 * k) (d + (C + I + J) + la + ld) (j + I + la - (ld - 2 * k)) (c + C) else 0) / fc (d + (C + I + J) + la + ld - 1)) (fun i d a b => ?_) fun e => e ▸ CF_zero f p).trans ?_
  swap; scg i j; rw [div_mul_div_cancel₀ (N _)]
  --> i d : ℕ;  a : c + i ≤ d;  b : 0 < d  ⊢ (long)
  have p : 0 < d + (C + I + J) + la + ld := by omega
  rw [← add_div, ← sum_add_distrib, show d + 1 + (C + I + J) + la + ld = d + (C + I + J) + la + ld + 1 by omega, Nat.add_sub_cancel, div_eq_div_iff (N _) (N _), fc, ← Nat.mul_factorial_pred p.ne', Nat.cast_mul, ← mul_assoc, sum_mul]
  refine congrArg₂ _ ?_ rfl; scg k; split_ifs; swap; /-> k : ℕ;  hi✝ : k ∈ range n;  x✝ : k < n;  h✝ : ¬ld - 2 * k ≤ la  ⊢ 0 * ↑(d + (C + I + J) + la + ld) = 0 + 0 -/ simp
  --> k : ℕ;  hi✝ : k ∈ range n;  x✝ : k < n;  h✝ : ld - 2 * k ≤ la
  --> ⊢ A k * JT (ld - 2 * k) (d + (C + I + J) + la + ld) (i + I + la - (ld - 2 * k)) (c + C) * ↑(d + (C + I + J) + la + ld) = A k * JT (ld - 2 * k) (d + (C + I + J) + la + ld + 1) (i + I + la - (ld - 2 * k)) (c + C) + A k * JT (ld - 2 * k) (d + (C + I + J) + la + ld + 1) (i + 1 + I + la - (ld - 2 * k)) (c + C)
  rw [show i + 1 + I + la - (ld - 2 * k) = i + I + la - (ld - 2 * k) + 1 by omega, ← mul_add, JT_up _ (by omega) p]; /-> ⊢ … = A k * (↑(d + (C + I + J) + la + ld) * JT (ld - 2 * k) (d + (C + I + J) + la + ld) (i + I + la - (ld - 2 * k)) (c + C)) -/ ring
def BK (q o M : ℕ) (S : ℕ → ℕ → ℝ) (g : ℕ) (f : RF) (b c : ℝ → ℝ) (x y z w : Space) : ℂ := ∑ m ∈ range (2 * al q o + 1), ∑ n ∈ range (2 * al q (1 - o) + 1),
  S m n * (PF (Numerics.ae q) (l1 q g) (l2 q g) M (m + n) f (x, y) * (OF (al q o) m b z * OF (al q (1 - o)) n c w))
lemma s3_0 : s3 0 = 0 := rfl
lemma s4_0 : s4 0 = 0 := rfl
def Gc (h o t b c : ℕ) : ℝ := if o = 0 then gdat (cg h + t) b c else gdat (cg h + t) c b
def CH (h o M : ℕ) (S : ℕ → ℕ → ℝ) (n s : ℕ) (x y z w : Space) : ℂ := ∑ t ∈ range (cR h), ∑ b ∈ range (cn h o), ∑ c ∈ range (cn h (1 - o)), ∑ g ∈ range (aL (cq h) + 1),
  Gc h o t b c * BK (cq h) o M S g (rf n (pid h t g)) (orb (s3 s) (al (cq h) o) b) (orb (s4 s) (al (cq h) (1 - o)) c) x y z w
def cas : ℂ →L[ℝ] ℝ := Complex.reCLM + Complex.imCLM
/-- Family `n` of channel `h`, with the spectators in order `o`, and `h` applied to spectator `s`. -/
def TR (h o n s : ℕ) (x y z w : Space) : ℝ := cas (CH h o (aM (cq h)) (So (cq h) o) n s x y z w)
lemma lsum_eq {q o g} (ho : o < 2) (hg : g < aL q + 1) : lsum q = l1 q g + l2 q g + al q o + al q (1 - o) := by interval_cases o <;> simp [lsum, l1, l2] <;> omega
lemma UU_conj {e} (he : e ≤ 1) (a b : ℕ) (M : ℤ) (x y) : (starRingEnd ℂ) (UU e (a + e) (b + e) M x y) = (-1) ^ (a + e + (b + e) + e) * (-1) ^ M * UU e (a + e) (b + e) (2 * (a + e + (b + e) : ℕ) - M) x y := by
  rw [UU, UU, map_sum, mul_sum, eq_comm, ← sum_range_reflect]; scg m
  --> m : ℕ;  hi✝ : m ∈ range (2 * (b + e) + 1);  x✝ : m < 2 * (b + e) + 1
  --> ⊢ … * (↑(uc e (a + e) (b + e) (↑(2 * ↑(a + e + (b + e)) - M) - ↑(2 * (b + e) + 1 - 1 - m)) ↑(2 * (b + e) + 1 - 1 - m)) * (yh (a + e) (2 * ↑(a + e + (b + e)) - M - ↑(2 * (b + e) + 1 - 1 - m)) x * yh (b + e) (↑(2 * (b + e) + 1 - 1 - m)) y)) = (starRingEnd ℂ) (↑(uc e (a + e) (b + e) (↑M - ↑m) ↑m) * (yh (a + e) (M - ↑m) x * yh (b + e) (↑m) y))
  simp only [map_mul, yh_conj, Complex.conj_ofReal, Nat.add_sub_cancel, Nat.cast_sub (show m ≤ 2 * (b + e) by omega)]
  --> ⊢ … * (↑(uc e (a + e) (b + e) (↑(2 * ↑(a + e + (b + e)) - M) - (↑(2 * (b + e)) - ↑m)) (↑(2 * (b + e)) - ↑m)) * (yh (a + e) (2 * ↑(a + e + (b + e)) - M - (↑(2 * (b + e)) - ↑m)) x * yh (b + e) (↑(2 * (b + e)) - ↑m) y)) = … * ((-1) ^ (a + e) * (-1) ^ (M - ↑m) * yh (a + e) (2 * ↑(a + e) - (M - ↑m)) x * ((-1) ^ (b + e) * (-1) ^ ↑m * yh (b + e) (2 * ↑(b + e) - ↑m) y))
  rw [show 2 * ((a + e + (b + e) : ℕ) : ℤ) - M - ((2 * (b + e) : ℕ) - m) = 2 * (a + e : ℕ) - (M - m) by omega, zpow_sub₀ (by simp)]
  --> ⊢ … * (… * (… * yh (b + e) (↑(2 * (b + e)) - ↑m) y)) = ↑(uc e (a + e) (b + e) (↑M - ↑m) ↑m) * ((-1) ^ (a + e) * ((-1) ^ M / (-1) ^ ↑m) * yh (a + e) (2 * ↑(a + e) - (M - ↑m)) x * …)
  have n1 : (a + 1 : ℂ) ≠ 0 := by norm_cast
  have n2 : (b + 1 : ℂ) ≠ 0 := by norm_cast
  interval_cases e <;> simp [uc] <;> field_simp <;> ring
variable (hF : Facts) {h H o O : ℕ} (hh : h < NH) (hH : H < NH)
include hF hh
lemma pid_eq {t g} (a : t < cR h) (b : g < aL (cq h) + 1) : pl1 (pid h t g) = l1 (cq h) g ∧ pl2 (pid h t g) = l2 (cq h) g ∧ pz (pid h t g) = cx h ∧ pid h t g < NP ∧ pd (pid h t g) ≤ cd h ∧ pa (pid h t g) = ca h g := by
  obtain ⟨p, a, b, c, -, -, d, -, z⟩ := hF.2.2.2.1 h hh t a g b; /-> p : pid h t g < NP;  a : pL (pid h t g) = aL (cq h);  b : pE (pid h t g) = Numerics.ae (cq h);  c : pg (pid h t g) = g;  d : pd (pid h t g) ≤ cd h;  z : pz (pid h t g) = cx h ∧ pa (pid h t g) = ca h g -/ simp [pl1, pl2, l1, l2, *]
lemma CH_conj (ho : o < 2) (n s x y z w) : (starRingEnd ℂ) (CH h o (aM (cq h)) (So (cq h) o) n s x y z w) = CH h o (Mc (cq h)) (Sc (cq h) o) n s x y z w := by
  obtain ⟨he, hM, -⟩ := hF.2.1 h hh
  --> he : Numerics.ae (cq h) ≤ 1;  hM : aM (cq h) ≤ 2 * lsum (cq h)
  simp only [CH, BK, map_sum, map_mul, Complex.conj_ofReal]; scg t b c g; congr 1; generalize cq h = q at *
  --> t : ℕ;  hi✝³ : t ∈ range (cR h);  x✝³ : t < cR h;  b : ℕ;  hi✝² : b ∈ range (cn h o)
  --> x✝² : b < cn h o;  c : ℕ;  hi✝¹ : c ∈ range (cn h (1 - o));  x✝¹ : c < cn h (1 - o);  g q : ℕ
  --> he : Numerics.ae q ≤ 1;  hM : aM q ≤ 2 * lsum q;  hi✝ : g ∈ range (aL q + 1);  x✝ : g < aL q + 1
  --> ⊢ (long)
  have l := lsum_eq ho ‹g < _›
  --> l : lsum q = l1 q g + l2 q g + al q o + al q (1 - o)  ⊢ (long)
  rw [eq_comm, ← sum_range_reflect]; scg m; rw [← sum_range_reflect]; scg k
  --> m : ℕ;  hi✝¹ : m ∈ range (2 * al q o + 1);  x✝¹ : m < 2 * al q o + 1;  k : ℕ
  --> hi✝ : k ∈ range (2 * al q (1 - o) + 1);  x✝ : k < 2 * al q (1 - o) + 1  ⊢ (long)
  have a : m ≤ 2 * al q o := by omega
  have b : k ≤ 2 * al q (1 - o) := by omega
  simp only [PF, OF, map_mul, Complex.conj_ofReal, yh_conj, l1, l2, UU_conj he, Sc, Nat.add_sub_cancel, Nat.sub_sub_self a, Nat.sub_sub_self b] at l ⊢
  --> l : lsum q = g + Numerics.ae q + (aL q - g + Numerics.ae q) + al q o + al q (1 - o)  ⊢ (long)
  rw [show (Mc q : ℤ) - (2 * al q o - m + (2 * al q (1 - o) - k) : ℕ) = 2 * (g + Numerics.ae q + (aL q - g + Numerics.ae q) : ℕ) - (aM q - (m + k : ℕ)) by unfold Mc; omega, zpow_sub₀ (by simp), Nat.cast_sub a, Nat.cast_sub b, l]
  simp only [zpow_natCast]; push_cast; field_simp; ring
lemma cas_int (ho : o < 2) {F : Conf 4 → ℂ} {n s} {a b c d : Fin 4} {v : ℕ → (ℕ → ℕ → ℝ) → ℝ} (k : ∀ M S, IP F (fun x => CH h o M S n s (x a) (x b) (x c) (x d)) (v M S)) :
    ∫ x, cas (F x) * TR h o n s (x a) (x b) (x c) (x d) = v (Mc (cq h)) (Sc (cq h) o) := by
  have A := k (Mc (cq h)) (Sc (cq h) o); have B := k (aM (cq h)) (So (cq h) o)
  --> A : IP F (fun x => CH h o (Mc (cq h)) (Sc (cq h) o) n s (x a) (x b) (x c) (x d)) (v (Mc (cq h)) (Sc (cq h) o))
  --> B : IP F (fun x => CH h o (aM (cq h)) (So (cq h) o) n s (x a) (x b) (x c) (x d)) (v (aM (cq h)) (So (cq h) o))
  exact ((HasInt.add ⟨A.1.re, (integral_re A.1).trans (congrArg _ A.2)⟩ ⟨B.1.im, (integral_im B.1).trans (congrArg _ B.2)⟩).congr (fun x => by simp [TR, cas, ← CH_conj hF hh ho]; ring) (by simp)).2

def AT (q o Q O M' : ℕ) (S : ℕ → ℕ → ℝ) (G K g k : ℕ) : ℝ := ∑ m ∈ range (2 * al q o + 1), ∑ n ∈ range (2 * al q (1 - o) + 1), ∑ M ∈ range (2 * al Q O + 1), ∑ N ∈ range (2 * al Q (1 - O) + 1),
  So q o m n * S M N * n2 (al q (1 - o)) n 0 (al Q (1 - O)) N 0 * ∑ w ∈ range (min (l1 q g) (l2 q g + al Q O - 2 * k) + 1), TT (Numerics.ae q) (l1 q g) (l2 q g) (aM q) (m + n) (al Q O) M k w *
    ∑ W ∈ range (min (l1 Q G) (l2 Q G + al q o - 2 * K) + 1), TT (Numerics.ae Q) (l1 Q G) (l2 Q G) M' (M + N) (al q o) m K W *
      n2 (l1 q g + (l2 q g + al Q O - 2 * k) - 2 * w) (aM q + M) (m + n + 2 * k + 2 * w) (l1 Q G + (l2 Q G + al q o - 2 * K) - 2 * W) (M' + m) (M + N + 2 * K + 2 * W)
def AD (q Q M' : ℕ) (S : ℕ → ℕ → ℝ) (g k G K : ℕ) : ℝ := ∑ m ∈ range (2 * al q 0 + 1), ∑ n ∈ range (2 * al q 1 + 1), ∑ M ∈ range (2 * al Q 0 + 1), ∑ N ∈ range (2 * al Q 1 + 1),
  So q 0 m n * S M N * (PJ (Numerics.ae q) (l1 q g) (l2 q g) (aM q) (m + n) (al Q 1) N (al Q 0) M 0 k * PJ (Numerics.ae Q) (l1 Q G) (l2 Q G) M' (M + N) (al q 1) n (al q 0) m 0 K)
def AS (q Q O M' : ℕ) (S : ℕ → ℕ → ℝ) (g G k : ℕ) : ℝ := ∑ m ∈ range (2 * al q 0 + 1), ∑ n ∈ range (2 * al q 1 + 1), ∑ M ∈ range (2 * al Q O + 1), ∑ N ∈ range (2 * al Q (1 - O) + 1),
  So q 0 m n * S M N * (n2 (al q 0) m 0 (al Q O) M 0 * n2 (al q 1) n 0 (al Q (1 - O)) N 0) * ∑ j ∈ range (2 * l2 Q G + 1),
    uc (Numerics.ae Q) (l1 Q G) (l2 Q G) (M' - (M + N : ℕ) - j) j * PJ (Numerics.ae q) (l1 q g) (l2 q g) (aM q) (m + n) (l2 Q G) j (l1 Q G) M' (M + N + j) k
section
omit hF hh
variable {f f' : RF} {a b c d : ℝ → ℝ} (hf : MemLp f.at 2) (hf' : MemLp f'.at 2) (hb : R2 b) (hc : R2 c) (ha : R2 a) (hd : R2 d) {q Q M g G : ℕ} {S : ℕ → ℕ → ℝ}
include hf hf' ha hb hc hd
lemma blockT : IP (fun x => BK q o (aM q) (So q o) g f b c (x 0) (x 1) (x 2) (x 3)) (fun x => BK Q O M S G f' a d (x 0) (x 2) (x 1) (x 3))
    (∑ K ∈ range (min (l2 Q G) (al q o) + 1), ∑ k ∈ range (min (l2 q g) (al Q O) + 1), AT q o Q O M S G K g k *
      ((∫ x : Space, Lf (l2 q g + al Q O - 2 * k) f a ‖x‖ * Lf (l2 Q G + al q o - 2 * K) f' b ‖x‖) * ∫ x : Space, c ‖x‖ * d ‖x‖)) := by
  refine IP.eq (.sl fun m => .sl fun n => .ml <| .sr fun m' => .sr fun n' => .mr <| primT (PF_l2 hf _ _ _ _ _) (PF_l2 hf' _ _ _ _ _) (OF_l2 hb _ _) (OF_l2 hc _ _) (OF_l2 ha _ _) (OF_l2 hd _ _) (intT hf hf' ha hb ..) (intO hc hd ..)) ?_
  unfold AT; distr; pul K min (l2 Q G) (al q o) + 1; pul k min (l2 q g) (al Q O) + 1; scg m n m' n' w W; ring
lemma blockD : IP (fun x => BK q 0 (aM q) (So q 0) g f b c (x 0) (x 1) (x 2) (x 3)) (fun x => BK Q 0 M S G f' a d (x 2) (x 3) (x 0) (x 1))
    (∑ k ∈ range (min (l2 q g) (al Q 1) + 1), ∑ K ∈ range (min (l2 Q G) (al q 1) + 1), AD q Q M S g k G K *
      ((∫ x : Space, Lf (l2 q g + al Q 1 - 2 * k) f d ‖x‖ * a ‖x‖) * ∫ x : Space, Lf (l2 Q G + al q 1 - 2 * K) f' c ‖x‖ * b ‖x‖)) := by
  refine IP.eq (.sl fun m => .sl fun n => .ml <| .sr fun m' => .sr fun n' => .mr <| primD (PF_l2 hf _ _ _ _ _) (PF_l2 hf' _ _ _ _ _) (OF_l2 hb _ _) (OF_l2 hc _ _) (OF_l2 ha _ _) (OF_l2 hd _ _) ((intP hf hd ha).2 ..) ((intP hf' hc hb).2 ..)) ?_
  unfold AD; rw [Nat.sub_zero]; distr; pul k min (l2 q g) (al Q 1) + 1; pul K min (l2 Q G) (al q 1) + 1; scg m n m' n'; ring
lemma blockS : IP (fun x => BK q 0 (aM q) (So q 0) g f b c (x 0) (x 1) (x 2) (x 3)) (fun x => BK Q O M S G f' a d (x 0) (x 1) (x 2) (x 3))
    ((∑ k ∈ range (min (l2 q g) (l2 Q G) + 1), AS q Q O M S g G k * ∫ p, f.at p * f'.at p * LC (l2 q g + l2 Q G - 2 * k) p.1 p.2) * ((∫ x : Space, b ‖x‖ * a ‖x‖) * ∫ x : Space, c ‖x‖ * d ‖x‖)) := by
  refine IP.eq (.sl fun m => .sl fun n => .ml <| .sr fun m' => .sr fun n' => .mr <| primS (PF_l2 hf _ _ _ _ _) (PF_l2 hf' _ _ _ _ _) (OF_l2 hb _ _) (OF_l2 hc _ _) (OF_l2 ha _ _) (OF_l2 hd _ _) (intS hf hf' ..) (intO hb ha ..) (intO hc hd ..)) ?_
  unfold AS; distr; pul k min (l2 q g) (l2 Q G) + 1; scg m n m' n' j; ring
end
include hH
lemma tree_int (ho : o < 2) (hO : O < 2) {f v e} (hf : fam f < 8) (hv : v < 2) (he : s3 e = 0) : ∫ x : Conf 4, (‖x 0‖ ^ v)⁻¹ * TR h o 0 e (x 0) (x 1) (x 2) (x 3) * TR H O (fam f) 0 (x 0) (x 2) (x 1) (x 3) =
    (4 * π) ^ 4 * if live (cq h) (cq H) = 1 ∧ al (cq H) (1 - O) = al (cq h) (1 - o) then tree f v (s4 e) h o H O else 0 := by
  have W x y z w : (‖x‖ ^ v)⁻¹ * TR h o 0 e x y z w = cas (∑ t ∈ range (cR h), ∑ b ∈ range (cn h o), ∑ c ∈ range (cn h (1 - o)), ∑ g ∈ range (aL (cq h) + 1),
      Gc h o t b c * BK (cq h) o (aM (cq h)) (So (cq h) o) g (rv v (pid h t g)) (orb 0 (al (cq h) o) b) (orb (s4 e) (al (cq h) (1 - o)) c) x y z w) := by
    rw [TR, ← smul_eq_mul, ← map_smul, Complex.real_smul, CH, he]; refine congrArg cas ?_; unfold BK; distr; scg t b c g m n; simp only [PF, RF.at, rv, Complex.ofReal_mul]; ring
  simp +singlePass only [W]; clear W
  --> ⊢ ∫ (x : Conf 4), cas (∑ t ∈ range (cR h), ∑ b ∈ range (cn h o), ∑ c ∈ range (cn h (1 - o)), ∑ g ∈ range (aL (cq h) + 1), ↑(Gc h o t b c) * BK (cq h) o (aM (cq h)) (So (cq h) o) g (rv v (pid h t g)) (orb 0 (al (cq h) o) b) (orb (s4 e) (al (cq h) (1 - o)) c) (x 0) (x 1) (x 2) (x 3)) * … = …
  refine (cas_int hF hH hO fun M S => IP.sl fun t => .sl fun b => .sl fun c => .sl fun g => .ml <| .sr fun T => .sr fun a => .sr fun d => .sr fun G => .mr <|
    blockT (rv_l2 hF hv _) (rf_l2 hF _ _) (orb_l2 hF _ _ _) (orb_l2 hF _ _ _) (orb_l2 hF _ _ _) (orb_l2 hF _ _ _)).trans ?_
  by_cases l : live (cq h) (cq H) = 1 ∧ al (cq H) (1 - O) = al (cq h) (1 - o)
  swap
  --> l : ¬(live (cq h) (cq H) = 1 ∧ al (cq H) (1 - O) = al (cq h) (1 - o))  ⊢ (long)
  · have z {g G} (a : g < aL (cq h) + 1) (b : G < aL (cq H) + 1) {K k} (c : K < min (l2 (cq H) G) (al (cq h) o) + 1) (d : k < min (l2 (cq h) g) (al (cq H) O) + 1) : AT (cq h) o (cq H) O (Mc (cq H)) (Sc (cq H) O) G K g k = 0 := by
      have a := lsum_eq ho a; have b := lsum_eq hO b
      --> a : lsum (cq h) = l1 (cq h) g + l2 (cq h) g + al (cq h) o + al (cq h) (1 - o)
      --> b : lsum (cq H) = l1 (cq H) G + l2 (cq H) G + al (cq H) O + al (cq H) (1 - O)
      simp only [AT, mul_sum]; iterate 6 refine sum_eq_zero fun _ _ => ?_
      --> x✝¹⁰ : x✝¹¹ ∈ range (2 * al (cq h) o + 1);  x✝⁸ : x✝⁹ ∈ range (2 * al (cq h) (1 - o) + 1)
      --> x✝⁶ : x✝⁷ ∈ range (2 * al (cq H) O + 1);  x✝⁴ : x✝⁵ ∈ range (2 * al (cq H) (1 - O) + 1)
      --> x✝² : x✝³ ∈ range (min (l1 (cq h) g) (l2 (cq h) g + al (cq H) O - 2 * k) + 1)
      --> x✝ : x✝¹ ∈ range (min (l1 (cq H) G) (l2 (cq H) G + al (cq h) o - 2 * K) + 1)  ⊢ (long)
      simp only [live, ite_eq_left_iff, zero_ne_one, imp_false, not_not, mem_range, n2] at *; /-> l : ¬((aM (cq h) + Mc (cq H) = lsum (cq h) + lsum (cq H) ∧ (lsum (cq h) + lsum (cq H)) % 2 = 0) ∧ …);  x✝⁵ : x✝¹¹ < 2 * al (cq h) o + 1;  x✝⁴ : x✝¹⁰ < 2 * al (cq h) (1 - o) + 1;  x✝³ : x✝⁹ < 2 * al (cq H) O + 1;  x✝² : x✝⁸ < 2 * al (cq H) (1 - O) + 1;  x✝¹ : x✝⁷ < min (l1 (cq h) g) (l2 (cq h) g + al (cq H) O - 2 * k) + 1;  x✝ : x✝⁶ < min (l1 (cq H) G) (l2 (cq H) G + al (cq h) o - 2 * K) + 1  ⊢ (long) -/ split_ifs <;> first | omega | simp
    rw [if_neg l, mul_zero]; sz; rw [z, zero_mul] <;> assumption
  --> l : live (cq h) (cq H) = 1 ∧ al (cq H) (1 - O) = al (cq h) (1 - o)  ⊢ (long)
  rw [if_pos l]
  have e : tree f v (s4 e) h o H O = ∑ t ∈ range (cR h), ∑ a ∈ range (cn H O), ∑ T ∈ range (cR H), ∑ b ∈ range (cn h o), (∑ d ∈ range (cn H (1 - O)), (∑ c ∈ range (cn h (1 - o)), Gc h o t b c * OV (s4 e) 0 (al (cq h) (1 - o)) c d) * Gc H O T a d) *
      ∑ G ∈ range (aL (cq H) + 1), ∑ K ∈ range (min (l2 (cq H) G) (al (cq h) o) + 1), ∑ g ∈ range (aL (cq h) + 1), ∑ k ∈ range (min (l2 (cq h) g) (al (cq H) O) + 1), AT (cq h) o (cq H) O (Mc (cq H)) (Sc (cq H) O) G K g k *
      ((∫ x : Space, Lf (l2 (cq h) g + al (cq H) O - 2 * k) (rv v (pid h t g)) (orb 0 (al (cq H) O) a) ‖x‖ * Lf (l2 (cq H) G + al (cq h) o - 2 * K) (rf (fam f) (pid H T G)) (orb 0 (al (cq h) o) b) ‖x‖) / (4 * π) ^ 3) := by
    unfold tree; dsimp only; scg t a T b; refine congrArg₂ _ rfl ?_; scg G
    --> t : ℕ;  hi✝⁴ : t ∈ range (cR h);  x✝⁴ : t < cR h;  a : ℕ;  hi✝³ : a ∈ range (cn H O)
    --> x✝³ : a < cn H O;  T : ℕ;  hi✝² : T ∈ range (cR H);  x✝² : T < cR H;  b : ℕ
    --> hi✝¹ : b ∈ range (cn h o);  x✝¹ : b < cn h o;  G : ℕ;  hi✝ : G ∈ range (aL (cq H) + 1)
    --> x✝ : G < aL (cq H) + 1  ⊢ (long)
    obtain ⟨P1, P2, P3, P4, P5, P6⟩ := pid_eq hF hH ‹T < _› ‹G < _›
    --> P1 : pl1 (pid H T G) = l1 (cq H) G;  P2 : pl2 (pid H T G) = l2 (cq H) G;  P3 : pz (pid H T G) = cx H
    --> P4 : pid H T G < NP;  P5 : pd (pid H T G) ≤ cd H;  P6 : pa (pid H T G) = ca H G  ⊢ (long)
    by_cases Act : ca H G = 0; rw [if_pos Act, rf_zero hF P4 (by omega) hf]; /-> Act : ca H G = 0  ⊢ 0 = ∑ K ∈ …, ∑ g ∈ range (aL (cq h) + 1), ∑ k ∈ …, … * ((∫ (x : Space), … * Lf (l2 (cq H) G + al (cq h) o - 2 * K) (fun x x_1 x_2 => 0) (orb 0 (al (cq h) o) b) ‖x‖) / (4 * π) ^ 3) -/ simp [Lf, Lam]
    --> Act : ¬ca H G = 0  ⊢ (long)
    rw [if_neg Act]; scg K
    --> K : ℕ;  hi✝ : K ∈ range (min (l2 (cq H) G) (al (cq h) o) + 1)
    --> x✝ : K < min (l2 (cq H) G) (al (cq h) o) + 1  ⊢ (long)
    rw [sum_congr rfl fun s _ => sum_congr rfl fun m hm => by rw [if_pos ⟨Act, by omega, (mem_range.1 hm).trans_le (by unfold ln; /-> s : ℕ;  x✝ : s ∈ range 2;  m : ℕ;  hm : m ∈ range (ln s (pd (pid H T G)) (l2 (cq H) G) (al (cq h) o) K)  ⊢ (if s = 0 then pd (pid H T G) + 3 else pd (pid H T G) + 3 + 2 * (l2 (cq H) G + al (cq h) o - K) + no (al (cq h) o)) ≤ if s = 0 then cd H + 3 else cd H + 3 + 2 * (l2 (cq H) G + al (cq h) o - K) + no (al (cq h) o) -/ split_ifs <;> omega)⟩]]
    simp +singlePass only [mul_sum (range (aL (cq h) + 1))]; pul g aL (cq h) + 1
    --> g : ℕ;  hi✝ : g ∈ range (aL (cq h) + 1);  x✝ : g < aL (cq h) + 1  ⊢ (long)
    obtain ⟨p1, p2, -, p4, -, p6⟩ := pid_eq hF hh ‹t < _› ‹g < _›
    --> p1 : pl1 (pid h t g) = l1 (cq h) g;  p2 : pl2 (pid h t g) = l2 (cq h) g;  p4 : pid h t g < NP
    --> p6 : pa (pid h t g) = ca h g  ⊢ (long)
    by_cases act : ca h g = 0; simp only [if_pos act]; /-> act : ca h g = 0  ⊢ ∑ x ∈ range 2, ∑ x_1 ∈ range (ln x (pd (pid H T G)) (l2 (cq H) G) (al (cq h) o) K), LF f (row (pid H T G) (al (cq h) o) K b) x x_1 * 0 = … -/ simp [Lf, Lam, rv, rf_zero hF p4 (n := 0) (by omega) (by omega)]
    --> act : ¬ca h g = 0  ⊢ (long)
    simp +singlePass only [if_neg act, mul_sum (range (min (l2 (cq h) g) (al (cq H) O) + 1))]; pul k min (l2 (cq h) g) (al (cq H) O) + 1
    --> k : ℕ;  hi✝ : k ∈ range (min (l2 (cq h) g) (al (cq H) O) + 1)
    --> x✝ : k < min (l2 (cq h) g) (al (cq H) O) + 1  ⊢ (long)
    obtain ⟨a1, a2⟩ := hF.2.2.1 H hH O hO; obtain ⟨b1, b2⟩ := hF.2.2.1 h hh o ho
    --> a1 : al (cq H) O < NL;  a2 : cn H O ≤ na (al (cq H) O);  b1 : al (cq h) o < NL
    --> b2 : cn h o ≤ na (al (cq h) o)  ⊢ (long)
    obtain ⟨d1, d2, d3, -⟩ := (hF.2.2.2.2.1 _ p4 _ a1 k (by omega) a (by omega)).resolve_left (by omega)
    --> d1 : rp (row (pid h t g) (al (cq H) O) k a) = pid h t g
    --> d2 : rl (row (pid h t g) (al (cq H) O) k a) = al (cq H) O
    --> d3 : rk (row (pid h t g) (al (cq H) O) k a) = k  ⊢ (long)
    have := UG_eq hF hv (p6.trans_ne act) (P6.trans_ne Act) p4 a1 (k := k) (by omega) (a := a) (by omega) P4 b1 (K := K) (by omega) (b := b) (by omega) f
    rw [p2, P2, P1, P3] at this; rw [this, mul_div_cancel_left₀ _ (by positivity), mul_sum]; scg s; rw [mul_sum]; scg m; rw [mul_left_comm]
    --> s : ℕ;  hi✝¹ : s ∈ range 2;  x✝¹ : s < 2;  m : ℕ
    --> hi✝ : m ∈ range (ln s (pd (pid H T G)) (l2 (cq H) G) (al (cq h) o) K)
    --> x✝ : m < ln s (pd (pid H T G)) (l2 (cq H) G) (al (cq h) o) K  ⊢ (long)
    refine congrArg₂ _ ?_ (congrArg _ (by simp only [UG, UZ, d1, d2, d3]; split_ifs <;> congr 1 <;> omega))
    rw [if_pos ⟨by omega, by omega⟩, AT, l.2]; scg m n M N
    --> hi✝⁴ : m✝ ∈ range (ln s (pd (pid H T G)) (l2 (cq H) G) (al (cq h) o) K)
    --> x✝⁴ : m✝ < ln s (pd (pid H T G)) (l2 (cq H) G) (al (cq h) o) K
    --> hi✝³ : m ∈ range (2 * al (cq h) o + 1);  x✝³ : m < 2 * al (cq h) o + 1;  n : ℕ
    --> hi✝² : n ∈ range (2 * al (cq h) (1 - o) + 1);  x✝² : n < 2 * al (cq h) (1 - o) + 1;  M : ℕ
    --> hi✝¹ : M ∈ range (2 * al (cq H) O + 1);  x✝¹ : M < 2 * al (cq H) O + 1;  N : ℕ
    --> hi✝ : N ∈ range (2 * al (cq h) (1 - o) + 1);  x✝ : N < 2 * al (cq h) (1 - o) + 1  ⊢ (long)
    by_cases c : n + N = 2 * al (cq h) (1 - o); swap; rw [if_neg c, n2_zero (by omega)]; /-> c : ¬n + N = 2 * al (cq h) (1 - o)  ⊢ (long) -/ simp
    --> c : n + N = 2 * al (cq h) (1 - o)  ⊢ (long)
    rw [if_pos c]; refine congrArg _ ?_; scg w; rw [mul_sum]; scg W
    --> w : ℕ;  hi✝¹ : w ∈ range (min (l1 (cq h) g) (l2 (cq h) g + al (cq H) O - 2 * k) + 1)
    --> x✝¹ : w < min (l1 (cq h) g) (l2 (cq h) g + al (cq H) O - 2 * k) + 1;  W : ℕ
    --> hi✝ : W ∈ range (min (l1 (cq H) G) (l2 (cq H) G + al (cq h) o - 2 * K) + 1)
    --> x✝ : W < min (l1 (cq H) G) (l2 (cq H) G + al (cq h) o - 2 * K) + 1  ⊢ (long)
    rw [if_pos (c := k ≤ _ ∧ _) ⟨by omega, by omega⟩, if_pos (c := K ≤ _ ∧ _) ⟨by omega, by omega⟩]; split_ifs with c; ring; rw [n2_zero (by tauto)]; /-> c : ¬l1 (cq h) g + (l2 (cq h) g + al (cq H) O - 2 * k) - 2 * w = l1 (cq H) G + (l2 (cq H) G + al (cq h) o - 2 * K) - 2 * W  ⊢ 0 = TT (Numerics.ae (cq h)) (l1 (cq h) g) (l2 (cq h) g) (aM (cq h)) (m + n) (al (cq H) O) M k w * (TT (Numerics.ae (cq H)) (l1 (cq H) G) (l2 (cq H) G) (Mc (cq H)) (M + N) (al (cq h) o) m K W * 0) -/ simp
  rw [e]; rw [l.2]; simp +singlePass only [s3_0, s4_0, (OV_int hF _ _ _ _ _).2]; distr
  scg t; pul b cn h o; pul c cn h (1 - o); pul g aL (cq h) + 1; pul T cR H; pul a cn H O; pul d cn H (1 - O); scg G K k; field_simp
lemma apart_int {f} (hf : fam f < 8) : ∫ x : Conf 4, TR h 0 0 0 (x 0) (x 1) (x 2) (x 3) * TR H 0 (fam f) 0 (x 2) (x 3) (x 0) (x 1) = (4 * π) ^ 4 * if live (cq h) (cq H) = 1 then apart f h H else 0 := by
  refine (cas_int hF hH two_pos fun M S => IP.sl fun t => .sl fun b => .sl fun c => .sl fun g => .ml <| .sr fun T => .sr fun a => .sr fun d => .sr fun G => .mr <|
    blockD (rf_l2 hF _ _) (rf_l2 hF _ _) (orb_l2 hF _ _ _) (orb_l2 hF _ _ _) (orb_l2 hF _ _ _) (orb_l2 hF _ _ _)).trans ?_
  by_cases l : live (cq h) (cq H) = 1
  swap
  --> l : ¬live (cq h) (cq H) = 1  ⊢ (long)
  · have z {g G} (a : g < aL (cq h) + 1) (b : G < aL (cq H) + 1) {K k} : AD (cq h) (cq H) (Mc (cq H)) (Sc (cq H) 0) g k G K = 0 := by
      have a := lsum_eq two_pos a; have b := lsum_eq two_pos b
      --> a : lsum (cq h) = l1 (cq h) g + l2 (cq h) g + al (cq h) 0 + al (cq h) (1 - 0)
      --> b : lsum (cq H) = l1 (cq H) G + l2 (cq H) G + al (cq H) 0 + al (cq H) (1 - 0)
      simp only [AD, PJ, mul_sum, sum_mul]; iterate 6 refine sum_eq_zero fun _ _ => ?_
      --> x✝¹⁰ : x✝¹¹ ∈ range (2 * al (cq h) 0 + 1);  x✝⁸ : x✝⁹ ∈ range (2 * al (cq h) 1 + 1)
      --> x✝⁶ : x✝⁷ ∈ range (2 * al (cq H) 0 + 1);  x✝⁴ : x✝⁵ ∈ range (2 * al (cq H) 1 + 1)
      --> x✝² : x✝³ ∈ range (min (l1 (cq H) G) (l2 (cq H) G + al (cq h) 1 - 2 * K) + 1)
      --> x✝ : x✝¹ ∈ range (min (l1 (cq h) g) (l2 (cq h) g + al (cq H) 1 - 2 * k) + 1)  ⊢ (long)
      simp only [live, ite_eq_left_iff, zero_ne_one, imp_false, not_not, Nat.sub_zero] at *; /-> a : lsum (cq h) = l1 (cq h) g + l2 (cq h) g + al (cq h) 0 + al (cq h) 1;  b : lsum (cq H) = l1 (cq H) G + l2 (cq H) G + al (cq H) 0 + al (cq H) 1;  l : ¬(aM (cq h) + Mc (cq H) = lsum (cq h) + lsum (cq H) ∧ (lsum (cq h) + lsum (cq H)) % 2 = 0)  ⊢ (long) -/ split_ifs <;> first | omega | simp
    rw [if_neg l, mul_zero]; sz; rw [z, zero_mul] <;> assumption
  --> l : live (cq h) (cq H) = 1  ⊢ (long)
  rw [if_pos l]
  unfold apart; dsimp only; simp +singlePass only [s3_0, s4_0, Nat.sub_zero]; distr
  scg t; pul b cn h 0; pul c cn h 1; pul g aL (cq h) + 1; pul T cR H; pul a cn H 0; pul d cn H 1; scg G k K
  --> t : ℕ;  hi✝⁹ : t ∈ range (cR h);  x✝⁹ : t < cR h;  b : ℕ;  hi✝⁸ : b ∈ range (cn h 0)
  --> x✝⁸ : b < cn h 0;  c : ℕ;  hi✝⁷ : c ∈ range (cn h 1);  x✝⁷ : c < cn h 1;  g : ℕ
  --> hi✝⁶ : g ∈ range (aL (cq h) + 1);  x✝⁶ : g < aL (cq h) + 1;  T : ℕ;  hi✝⁵ : T ∈ range (cR H)
  --> x✝⁵ : T < cR H;  a : ℕ;  hi✝⁴ : a ∈ range (cn H 0);  x✝⁴ : a < cn H 0;  d : ℕ
  --> hi✝³ : d ∈ range (cn H 1);  x✝³ : d < cn H 1;  G : ℕ;  hi✝² : G ∈ range (aL (cq H) + 1)
  --> x✝² : G < aL (cq H) + 1;  k : ℕ;  hi✝¹ : k ∈ range (min (l2 (cq h) g) (al (cq H) 1) + 1)
  --> x✝¹ : k < min (l2 (cq h) g) (al (cq H) 1) + 1;  K : ℕ
  --> hi✝ : K ∈ range (min (l2 (cq H) G) (al (cq h) 1) + 1);  x✝ : K < min (l2 (cq H) G) (al (cq h) 1) + 1
  --> ⊢ (long)
  obtain ⟨-, P2, -, P4, -, P6⟩ := pid_eq hF hH ‹T < _› ‹G < _›; obtain ⟨-, p2, -, p4, -, p6⟩ := pid_eq hF hh ‹t < _› ‹g < _›
  --> P2 : pl2 (pid H T G) = l2 (cq H) G;  P4 : pid H T G < NP;  P6 : pa (pid H T G) = ca H G
  --> p2 : pl2 (pid h t g) = l2 (cq h) g;  p4 : pid h t g < NP;  p6 : pa (pid h t g) = ca h g  ⊢ (long)
  obtain ⟨a1, a2⟩ := hF.2.2.1 H hH 1 one_lt_two; obtain ⟨b1, b2⟩ := hF.2.2.1 h hh 1 one_lt_two
  --> a1 : al (cq H) 1 < NL;  a2 : cn H 1 ≤ na (al (cq H) 1);  b1 : al (cq h) 1 < NL
  --> b2 : cn h 1 ≤ na (al (cq h) 1)  ⊢ (long)
  have A := pro_eq hF p4 a1 (k := k) (by omega) (a := d) (by omega) (f := 0) (by simp [fam]); have B := pro_eq hF P4 b1 (k := K) (by omega) (a := c) (by omega) hf
  --> A : ∀ (L b : ℕ), ∫ (x : Space), Lf (pl2 (pid h t g) + al (cq H) 1 - 2 * k) (rf (fam 0) (pid h t g)) (orb 0 (al (cq H) 1) d) ‖x‖ * orb 0 L b ‖x‖ = (4 * π) ^ 2 * pro 0 (pid h t g) (al (cq H) 1) k d L b
  --> B : ∀ (L b : ℕ), ∫ (x : Space), Lf (pl2 (pid H T G) + al (cq h) 1 - 2 * K) (rf (fam f) (pid H T G)) (orb 0 (al (cq h) 1) c) ‖x‖ * orb 0 L b ‖x‖ = (4 * π) ^ 2 * pro f (pid H T G) (al (cq h) 1) K c L b
  --> ⊢ (long)
  rw [p2, show fam 0 = 0 from rfl] at A; rw [P2] at B
  --> A : ∀ (L b : ℕ), ∫ (x : Space), Lf (l2 (cq h) g + al (cq H) 1 - 2 * k) (rf 0 (pid h t g)) (orb 0 (al (cq H) 1) d) ‖x‖ * orb 0 L b ‖x‖ = …
  --> B : ∀ (L b : ℕ), ∫ (x : Space), Lf (l2 (cq H) G + al (cq h) 1 - 2 * K) (rf (fam f) (pid H T G)) (orb 0 (al (cq h) 1) c) ‖x‖ * orb 0 L b ‖x‖ = …
  --> ⊢ (long)
  rw [A, B, if_pos (c := k ≤ _) (by omega), if_pos (c := K ≤ _) (by omega)]
  by_cases act : ca h g = 0; rw [pro.eq_1 0, if_pos (p6.trans act)]; /-> act : ca h g = 0  ⊢ (long) -/ ring
  --> act : ¬ca h g = 0  ⊢ (long)
  by_cases Act : ca H G = 0; rw [pro.eq_1 f, if_pos (P6.trans Act)]; /-> Act : ca H G = 0  ⊢ (long) -/ ring
  --> Act : ¬ca H G = 0  ⊢ (long)
  rw [if_pos (by omega)]; simp only [if_pos (show ca h g ≠ 0 from act), if_pos (show ca H G ≠ 0 from Act), ← AD.eq_1, Gc, if_true]; ring
lemma same_int (hO : O < 2) (u) {f} (hf : f < 8) : ∑ N ∈ range 8, ∑ s ∈ range 3, ∑ S ∈ range 5, wt u f s N S * ∫ x : Conf 4, TR h 0 f s (x 0) (x 1) (x 2) (x 3) * TR H O N S (x 0) (x 1) (x 2) (x 3) =
    (4 * π) ^ 4 * if live (cq h) (cq H) = 1 ∧ al (cq H) O = al (cq h) 0 ∧ al (cq H) (1 - O) = al (cq h) 1 then same u f h H O else 0 := by
  have I s N S : ∫ x : Conf 4, TR h 0 f s (x 0) (x 1) (x 2) (x 3) * TR H O N S (x 0) (x 1) (x 2) (x 3) = _ :=
    cas_int hF hH hO fun M S => IP.sl fun t => .sl fun b => .sl fun c => .sl fun g => .ml <| .sr fun T => .sr fun a => .sr fun d => .sr fun G => .mr <|
    blockS (rf_l2 hF _ _) (rf_l2 hF _ _) (orb_l2 hF _ _ _) (orb_l2 hF _ _ _) (orb_l2 hF _ _ _) (orb_l2 hF _ _ _)
  simp +singlePass only [I]; clear I
  have z {g G} (a : g < aL (cq h) + 1) (b : G < aL (cq H) + 1) {k} (l : ¬(live (cq h) (cq H) = 1 ∧ al (cq H) O = al (cq h) 0 ∧ al (cq H) (1 - O) = al (cq h) 1) ∨ ¬l2 (cq h) g + l2 (cq H) G - 2 * k ≤ l1 (cq h) g + l1 (cq H) G) :
      AS (cq h) (cq H) O (Mc (cq H)) (Sc (cq H) O) g G k = 0 := by
    have a := lsum_eq two_pos a; have b := lsum_eq hO b
    --> a : lsum (cq h) = l1 (cq h) g + l2 (cq h) g + al (cq h) 0 + al (cq h) (1 - 0)
    --> b : lsum (cq H) = l1 (cq H) G + l2 (cq H) G + al (cq H) O + al (cq H) (1 - O)
    simp only [AS, PJ, mul_sum]; iterate 6 refine sum_eq_zero fun _ _ => ?_
    --> x✝¹⁰ : x✝¹¹ ∈ range (2 * al (cq h) 0 + 1);  x✝⁸ : x✝⁹ ∈ range (2 * al (cq h) 1 + 1)
    --> x✝⁶ : x✝⁷ ∈ range (2 * al (cq H) O + 1);  x✝⁴ : x✝⁵ ∈ range (2 * al (cq H) (1 - O) + 1)
    --> x✝² : x✝³ ∈ range (2 * l2 (cq H) G + 1)
    --> x✝ : x✝¹ ∈ range (min (l1 (cq h) g) (l2 (cq h) g + l2 (cq H) G - 2 * k) + 1)  ⊢ (long)
    rw [n2, n2]; simp only [mem_range, live, ite_eq_left_iff, zero_ne_one, imp_false, not_not, Nat.sub_zero] at *; split_ifs <;> first | omega | simp
  by_cases l : live (cq h) (cq H) = 1 ∧ al (cq H) O = al (cq h) 0 ∧ al (cq H) (1 - O) = al (cq h) 1
  swap
  --> l : ¬(live (cq h) (cq H) = 1 ∧ al (cq H) O = al (cq h) 0 ∧ al (cq H) (1 - O) = al (cq h) 1)  ⊢ (long)
  · rw [if_neg l, mul_zero]; sz; refine mul_eq_zero_of_right _ (mul_eq_zero_of_left (sum_eq_zero fun k _ => ?_) _); rw [z _ _ (.inl l), zero_mul] <;> assumption
  --> l : live (cq h) (cq H) = 1 ∧ al (cq H) O = al (cq h) 0 ∧ al (cq H) (1 - O) = al (cq h) 1  ⊢ (long)
  rw [if_pos l]
  obtain ⟨R, hR⟩ : ∃ R : ℕ → ℕ → ℕ → ℕ → ℕ → ℝ, ∀ N t g T G, ∑ k ∈ range (min (l2 (cq h) g) (l2 (cq H) G) + 1), AS (cq h) (cq H) O (Mc (cq H)) (Sc (cq H) O) g G k *
    ∫ p, (rf f (pid h t g)).at p * (rf N (pid H T G)).at p * LC (l2 (cq h) g + l2 (cq H) G - 2 * k) p.1 p.2 = R N t g T G := ⟨_, fun _ _ _ _ _ => rfl⟩
  have e : same u f h H O = ∑ g ∈ range (aL (cq h) + 1), ∑ G ∈ range (aL (cq H) + 1), ∑ t ∈ range (cR h), ∑ N ∈ range 8, ∑ T ∈ range (cR H), (∑ s ∈ range 3, ∑ S ∈ range 5, wt u f s N S *
      ∑ b ∈ range (cn h 0), ∑ d ∈ range (cn H (1 - O)), (∑ c ∈ range (cn h 1), gdat (cg h + t) b c * OV (s4 s) (s4 S) (al (cq h) 1) c d) * ∑ a ∈ range (cn H O), Gc H O T a d * OV (s3 s) (s3 S) (al (cq h) 0) b a) * (R N t g T G / (4 * π) ^ 2) := by
    unfold same; dsimp only; scg g G
    --> g : ℕ;  hi✝¹ : g ∈ range (aL (cq h) + 1);  x✝¹ : g < aL (cq h) + 1;  G : ℕ
    --> hi✝ : G ∈ range (aL (cq H) + 1);  x✝ : G < aL (cq H) + 1  ⊢ (long)
    by_cases act : ca h g = 0 ∨ ca H G = 0
    --> act : ca h g = 0 ∨ ca H G = 0  ⊢ (long)
    · rw [if_pos act]; refine (sum_eq_zero fun t a => sum_eq_zero fun N n => sum_eq_zero fun T b => mul_eq_zero_of_right _ ?_).symm
      --> t : ℕ;  a : t ∈ range (cR h);  N : ℕ;  n : N ∈ range 8;  T : ℕ;  b : T ∈ range (cR H)
      --> ⊢ R N t g T G / (4 * π) ^ 2 = 0
      obtain ⟨-, -, -, P4, -, P6⟩ := pid_eq hF hH (mem_range.1 b) ‹G < _›; obtain ⟨-, -, -, p4, -, p6⟩ := pid_eq hF hh (mem_range.1 a) ‹g < _›
      --> P4 : pid H T G < NP;  P6 : pa (pid H T G) = ca H G;  p4 : pid h t g < NP
      --> p6 : pa (pid h t g) = ca h g
      rw [← hR]; rcases act with c | c; simp [rf_zero hF p4 (p6.trans c) hf, RF.at]; /-> c : ca H G = 0  ⊢ (∑ k ∈ range (min (l2 (cq h) g) (l2 (cq H) G) + 1), AS (cq h) (cq H) O (Mc (cq H)) (Sc (cq H) O) g G k * ∫ (p : Space × Space), (rf f (pid h t g)).at p * (rf N (pid H T G)).at p * LC (l2 (cq h) g + l2 (cq H) G - 2 * k) p.1 p.2) / (4 * π) ^ 2 = 0 -/ simp [rf_zero hF P4 (P6.trans c) (mem_range.1 n), RF.at]
    --> act : ¬(ca h g = 0 ∨ ca H G = 0)  ⊢ (long)
    rw [if_neg act]; scg t N
    --> t : ℕ;  hi✝¹ : t ∈ range (cR h);  x✝¹ : t < cR h;  N : ℕ;  hi✝ : N ∈ range 8;  x✝ : N < 8  ⊢ (long)
    by_cases w : ∑ s ∈ range 3, ∑ S ∈ range 5, |wt u f s N S| = 0
    --> w : ∑ s ∈ range 3, ∑ S ∈ range 5, |wt u f s N S| = 0  ⊢ (long)
    · rw [if_pos w]; simp (disch := (intros; positivity)) only [sum_eq_zero_iff_of_nonneg, abs_eq_zero] at w
      --> w : ∀ i ∈ range 3, ∀ i_1 ∈ range 5, wt u f i N i_1 = 0
      --> ⊢ 0 = ∑ T ∈ range (cR H), (∑ s ∈ range 3, ∑ S ∈ range 5, wt u f s N S * ∑ b ∈ range (cn h 0), ∑ d ∈ range (cn H (1 - O)), (∑ c ∈ range (cn h 1), gdat (cg h + t) b c * OV (s4 s) (s4 S) (al (cq h) 1) c d) * ∑ a ∈ range (cn H O), Gc H O T a d * OV (s3 s) (s3 S) (al (cq h) 0) b a) * (R N t g T G / (4 * π) ^ 2)
      exact (sum_eq_zero fun T _ => mul_eq_zero_of_left (sum_eq_zero fun s a => sum_eq_zero fun S b => by rw [w s a S b, zero_mul]) _).symm
    --> w : ¬∑ s ∈ range 3, ∑ S ∈ range 5, |wt u f s N S| = 0  ⊢ (long)
    rw [if_neg w]; scg T; refine congrArg₂ _ rfl ?_
    --> T : ℕ;  hi✝ : T ∈ range (cR H);  x✝ : T < cR H  ⊢ (long)
    obtain ⟨P1, P2, P3, -⟩ := pid_eq hF hH ‹T < _› ‹G < _›; obtain ⟨p1, p2, p3, -⟩ := pid_eq hF hh ‹t < _› ‹g < _›
    --> P1 : pl1 (pid H T G) = l1 (cq H) G;  P2 : pl2 (pid H T G) = l2 (cq H) G;  P3 : pz (pid H T G) = cx H
    --> p1 : pl1 (pid h t g) = l1 (cq h) g;  p2 : pl2 (pid h t g) = l2 (cq h) g;  p3 : pz (pid h t g) = cx h
    --> ⊢ (long)
    have e2 (C I J : ℕ) (x : ℝ) : (if C + I ≤ C + I + J then x else 0) = x := if_pos (by omega)
    rw [← hR]; simp +singlePass only [e2, staged]; simp +singlePass only [sum_div]
    simp +singlePass only [mul_sum (range (min (l2 (cq h) g) (l2 (cq H) G) + 1)), sum_comm (t := range (min (l2 (cq h) g) (l2 (cq H) G) + 1))]; scg k
    --> k : ℕ;  hi✝ : k ∈ range (min (l2 (cq h) g) (l2 (cq H) G) + 1)
    --> x✝ : k < min (l2 (cq h) g) (l2 (cq H) G) + 1  ⊢ (long)
    by_cases c : l2 (cq h) g + l2 (cq H) G - 2 * k ≤ l1 (cq h) g + l1 (cq H) G; swap; simp only [if_neg c]; /-> c : ¬l2 (cq h) g + l2 (cq H) G - 2 * k ≤ l1 (cq h) g + l1 (cq H) G  ⊢ (long) -/ simp [z ‹g < _› ‹G < _› (.inr c)]
    --> c : l2 (cq h) g + l2 (cq H) G - 2 * k ≤ l1 (cq h) g + l1 (cq H) G  ⊢ (long)
    rw [(rf_int hF _ _ _ _ (by omega) (by omega)).2, mul_div_assoc, mul_div_cancel_left₀ _ (by positivity), PS_mul]; refine PS_congr fun C I J => ?_
    --> C I J : ℕ  ⊢ (long)
    rw [PS_mul]; refine PS_congr fun c' i j => ?_
    --> c' i j : ℕ  ⊢ (long)
    rw [if_pos c, P1, P2, P3, p1, p2, p3, mul_div_assoc, AS, l.2.1, l.2.2]; refine congrArg₂ _ ?_ rfl; scg m n M N
    --> hi✝⁶ : N✝ ∈ range 8;  x✝⁶ : N✝ < 8;  w : ¬∑ s ∈ range 3, ∑ S ∈ range 5, |wt u f s N✝ S| = 0;  m : ℕ
    --> hi✝³ : m ∈ range (2 * al (cq h) 0 + 1);  x✝³ : m < 2 * al (cq h) 0 + 1;  n : ℕ
    --> hi✝² : n ∈ range (2 * al (cq h) 1 + 1);  x✝² : n < 2 * al (cq h) 1 + 1;  M : ℕ
    --> hi✝¹ : M ∈ range (2 * al (cq h) 0 + 1);  x✝¹ : M < 2 * al (cq h) 0 + 1
    --> hi✝ : N ∈ range (2 * al (cq h) 1 + 1);  x✝ : N < 2 * al (cq h) 1 + 1  ⊢ (long)
    split_ifs with c; /-> c : m + M = 2 * al (cq h) 0 ∧ n + N = 2 * al (cq h) 1  ⊢ (long) -/ rfl
    --> c : ¬(m + M = 2 * al (cq h) 0 ∧ n + N = 2 * al (cq h) 1)
    --> ⊢ 0 = So (cq h) 0 m n * Sc (cq H) O M N * (n2 (al (cq h) 0) m 0 (al (cq h) 0) M 0 * n2 (al (cq h) 1) n 0 (al (cq h) 1) N 0) * ∑ j ∈ range (2 * l2 (cq H) G + 1), uc (Numerics.ae (cq H)) (l1 (cq H) G) (l2 (cq H) G) (↑(Mc (cq H)) - ↑(M + N) - ↑j) ↑j * PJ (Numerics.ae (cq h)) (l1 (cq h) g) (l2 (cq h) g) (aM (cq h)) (m + n) (l2 (cq H) G) j (l1 (cq H) G) (Mc (cq H)) (M + N + j) k
    rcases not_and_or.1 c with c | c; rw [n2_zero (m := m) (by omega)]; simp; rw [n2_zero (m := n) (by omega)]; /-> c : ¬n + N = 2 * al (cq h) 1  ⊢ 0 = So (cq h) 0 m n * Sc (cq H) O M N * (… * 0) * … -/ simp
  rw [e]; rw [l.2.1, l.2.2]; simp +singlePass only [hR, Nat.sub_zero, (OV_int hF _ _ _ _ _).2]; distr
  pul t cR h; pul b cn h 0; pul c cn h 1; pul g aL (cq h) + 1; pul T cR H; pul a cn H O; pul d cn H (1 - O); pul G aL (cq H) + 1; scg N s S; rw [show Gc h 0 t b c = gdat (cg h + t) b c from rfl]; field_simp
end FS
end

/-! The Laplacian of the basis functions. -/
noncomputable section
open MeasureTheory Filter Topology Finset
namespace FS
open Numerics
section
open Polynomial
def JP (v : Conf 4) (P P1 P2 : Conf 4 → ℂ[X]) : Prop := ∀ m, Jet False v (fun x => (P x).coeff m) (fun x => (P1 x).coeff m) (fun x => (P2 x).coeff m)
variable {v : Conf 4} {P P1 P2 Q Q1 Q2 : Conf 4 → ℂ[X]}
lemma JP.mul (h : JP v P P1 P2) (k : JP v Q Q1 Q2) : JP v (fun x => P x * Q x) (fun x => P1 x * Q x + P x * Q1 x) (fun x => P2 x * Q x + 2 * (P1 x * Q1 x) + P x * Q2 x) := fun m => by
  --> ⊢ Jet False v (fun x => ((fun x => P x * Q x) x).coeff m) (fun x => ((fun x => P1 x * Q x + P x * Q1 x) x).coeff m) fun x => ((fun x => P2 x * Q x + 2 * (P1 x * Q1 x) + P x * Q2 x) x).coeff m
  apply (Jet.sum (antidiagonal m) fun p => (h p.1).mul (k p.2)).congr <;> intro x <;> simp only [two_mul, coeff_add, coeff_mul, sum_add_distrib]
lemma JP.sub (h : JP v P P1 P2) (k : JP v Q Q1 Q2) : JP v (fun x => P x - Q x) (fun x => P1 x - Q1 x) (fun x => P2 x - Q2 x) := fun m => by
  --> ⊢ Jet False v (fun x => ((fun x => P x - Q x) x).coeff m) (fun x => ((fun x => P1 x - Q1 x) x).coeff m) fun x => ((fun x => P2 x - Q2 x) x).coeff m
  apply ((h m).add ((Jet.const v (-1)).mul (k m))).congr <;> intro x <;> rw [coeff_sub] <;> ring
lemma JP.pow (h : JP v P P1 fun _ => 0) (n : ℕ) : JP v (fun x => P x ^ n) (fun x => n * P x ^ (n - 1) * P1 x) (fun x => n * (n - 1) * P x ^ (n - 2) * P1 x ^ 2) := by
  induction n with
  --> ⊢ JP v (fun x => P x ^ 0) (fun x => ↑0 * P x ^ (0 - 1) * P1 x) fun x => ↑0 * (↑0 - 1) * P x ^ (0 - 2) * P1 x ^ 2
  | zero => intro m; /-> m : ℕ  ⊢ Jet False v (fun x => ((fun x => P x ^ 0) x).coeff m) (fun x => (… x).coeff m) fun x => ((fun x => …) x).coeff m -/ simpa using Jet.const v ((1 : ℂ[X]).coeff m)
  --> ih : JP v (fun x => P x ^ n) (fun x => ↑n * P x ^ (n - 1) * P1 x) fun x => ↑n * (↑n - 1) * P x ^ (n - 2) * P1 x ^ 2
  --> ⊢ JP v (fun x => P x ^ (n + 1)) (fun x => ↑(n + 1) * P x ^ (n + 1 - 1) * P1 x) fun x => ↑(n + 1) * (↑(n + 1) - 1) * P x ^ (n + 1 - 2) * P1 x ^ 2
  | succ n ih => intro m; /-> m : ℕ  ⊢ Jet False v (fun x => ((fun x => P x ^ (n + 1)) x).coeff m) (fun x => (… x).coeff m) fun x => ((fun x => …) x).coeff m -/ apply (ih.mul h m).congr <;> intro x <;> congr 1 <;> rcases n with _ | _ | n <;> (try simp) <;> ring
def qx (y : Space) : ℂ[X] := qp (y 0 + Complex.I * y 1) (2 * y 2) (Complex.I * y 1 - y 0)
def tx (y : Space) : ℂ[X] := X * derivative (qx y)
lemma qx_lin (y : Space) : qx y = ∑ k, C (y k : ℂ) * qx (e3 k) := by simp [qx, qp, Fin.sum_univ_three, e3]; /-> ⊢ C ↑(y.ofLp 0) + C Complex.I * C ↑(y.ofLp 1) + C 2 * C ↑(y.ofLp 2) * X + (C Complex.I * C ↑(y.ofLp 1) - C ↑(y.ofLp 0)) * X ^ 2 = C ↑(y.ofLp 0) * (1 + -X ^ 2) + C ↑(y.ofLp 1) * (C Complex.I + C Complex.I * X ^ 2) + C ↑(y.ofLp 2) * (C 2 * X) -/ ring
lemma tx_lin (y : Space) : tx y = ∑ k, C (y k : ℂ) * tx (e3 k) := by rw [tx, qx_lin]; simp [tx, Fin.sum_univ_three]; /-> ⊢ X * (C ↑(y.ofLp 0) * derivative (qx (e3 0)) + C ↑(y.ofLp 1) * derivative (qx (e3 1)) + C ↑(y.ofLp 2) * derivative (qx (e3 2))) = C ↑(y.ofLp 0) * (X * derivative (qx (e3 0))) + C ↑(y.ofLp 1) * (X * derivative (qx (e3 1))) + C ↑(y.ofLp 2) * (X * derivative (qx (e3 2))) -/ ring
lemma JP.lin {q : Space → ℂ[X]} (h : ∀ y, q y = ∑ k, C (y k : ℂ) * q (e3 k)) (i j : Fin 4) (k) : JP (eN (j, k)) (fun x => q (x i)) (fun _ => if i = j then q (e3 k) else 0) fun _ => 0 := fun m => by
  --> ⊢ Jet False (eN (j, k)) (fun x => ((fun x => q (x i)) x).coeff m) (fun x => ((fun x => if i = j then q (e3 k) else 0) x).coeff m) fun x => ((fun x => 0) x).coeff m
  have e (x : Conf 4) : (q (x i)).coeff m = (∑ k, (q (e3 k)).coeff m • (Complex.ofRealCLM ∘L (EuclideanSpace.proj k : Space →L[ℝ] ℝ) ∘L Li i)) x := by rw [h]; /-> ⊢ (∑ k, C ↑((x i).ofLp k) * q (e3 k)).coeff m = … -/ simp [mul_comm]
  refine (Jet.lin _ _).congr (fun x => (e x).symm) (fun _ => ?_) (by simp)
  --> x✝ : Conf 4
  --> ⊢ (∑ k, (q (e3 k)).coeff m • Complex.ofRealCLM ∘SL EuclideanSpace.proj k ∘SL Li i) (eN (j, k)) = (… x✝).coeff m
  rw [← e]; by_cases c : i = j <;> simp [eN, c]; rw [h]; /-> c : ¬i = j  ⊢ (∑ k, C ↑(WithLp.ofLp 0 k) * q (e3 k)).coeff m = 0 -/ simp
def UP (e a b : ℕ) (x y : Space) : ℂ[X] := qx x ^ a * qx y ^ b * (qx x * tx y - tx x * qx y) ^ e
lemma UP_eq {e : ℕ} (he : e ≤ 1) (a b : ℕ) (M : ℤ) (x y) : cz M (UP e a b x y) = ‖x‖ ^ (a + e) * ‖y‖ ^ (b + e) * UU e (a + e) (b + e) M x y := by
  have Y l m x : cz m (qx x ^ l) = _ := ys_eq l m x
  --> Y : ∀ (l : ℕ) (m : ℤ) (x : Space), (cz m) (qx x ^ l) = ↑‖x‖ ^ l * yh l m x
  interval_cases e
  --> he : 0 ≤ 1  ⊢ (cz M) (UP 0 a b x y) = ↑‖x‖ ^ (a + 0) * ↑‖y‖ ^ (b + 0) * UU 0 (a + 0) (b + 0) M x y
  · rw [UP, pow_zero, mul_one, cz_mul _ _ (q := qx y ^ b) (qp_deg _ _ _ b), UU, mul_sum]; scg m; simp only [Y]; simp [uc]; /-> m : ℕ;  hi✝ : m ∈ range (2 * (b + 0) + 1);  x✝ : m < 2 * (b + 0) + 1  ⊢ ↑‖x‖ ^ a * yh a (M - ↑m) x * (↑‖y‖ ^ b * yh b (↑m) y) = ↑‖x‖ ^ a * ↑‖y‖ ^ b * (yh a (M - ↑m) x * yh b (↑m) y) -/ ring
  --> he : 1 ≤ 1  ⊢ (cz M) (UP 1 a b x y) = ↑‖x‖ ^ (a + 1) * ↑‖y‖ ^ (b + 1) * UU 1 (a + 1) (b + 1) M x y
  have n1 : (a + 1 : ℂ) ≠ 0 := by norm_cast
  have n2 : (b + 1 : ℂ) ≠ 0 := by norm_cast
  apply mul_left_cancel₀ (mul_ne_zero n1 n2)
  --> ⊢ (↑a + 1) * (↑b + 1) * (cz M) (UP 1 a b x y) = (↑a + 1) * (↑b + 1) * (↑‖x‖ ^ (a + 1) * ↑‖y‖ ^ (b + 1) * UU 1 (a + 1) (b + 1) M x y)
  rw [← cz_C, show C ((a + 1) * (b + 1) : ℂ) * UP 1 a b x y = C (a + 1 : ℂ) * (qx x ^ (a + 1) * (X * derivative (qx y ^ (b + 1)))) - C (b + 1 : ℂ) * (X * derivative (qx x ^ (a + 1)) * qx y ^ (b + 1)) by
    simp only [derivative_pow_succ, UP, tx, C_mul]; ring, map_sub, cz_C, cz_C, cz_mul _ _ (q := qx y ^ (b + 1)) (qp_deg _ _ _ _), cz_mul _ (qx x ^ _) (n := 2 * (b + 1) + 1)]
  --> ⊢ (↑a + 1) * ∑ m ∈ range (2 * (b + 1) + 1), (cz (M - ↑m)) (qx x ^ (a + 1)) * (cz ↑m) (X * derivative (qx y ^ (b + 1))) - (↑b + 1) * ∑ m ∈ range (2 * (b + 1) + 1), (cz (M - ↑m)) (X * derivative (qx x ^ (a + 1))) * (cz ↑m) (qx y ^ (b + 1)) = …
  · simp only [UU, mul_sum, ← sum_sub_distrib, cz_th, Y]; scg m; simp [uc]; field_simp
  --> ⊢ (X * derivative (qx y ^ (b + 1))).natDegree < 2 * (b + 1) + 1
  refine Nat.lt_succ_of_le (natDegree_le_iff_coeff_eq_zero.2 fun m h => ?_)
  --> m : ℕ;  h : 2 * (b + 1) < m  ⊢ (X * derivative (qx y ^ (b + 1))).coeff m = 0
  rw [← cz_nat, cz_th, Y, yh_out (by omega)]; /-> ⊢ ↑↑m * (↑‖y‖ ^ (b + 1) * 0) = 0 -/ simp
lemma UP_swap (e a b x y) : UP e a b y x = C ((-1) ^ e) * UP e b a x y := by
  rw [UP, UP, show qx y * tx x - tx y * qx x = -1 * (qx x * tx y - tx x * qx y) by ring, mul_pow]; simp; /-> ⊢ qx y ^ a * qx x ^ b * ((-1) ^ e * (qx x * tx y - tx x * qx y) ^ e) = (-1) ^ e * (qx x ^ b * qx y ^ a * (qx x * tx y - tx x * qx y) ^ e) -/ ring
lemma qx_null : qx (e3 0) ^ 2 + qx (e3 1) ^ 2 + qx (e3 2) ^ 2 = 0 := by
  have : (C Complex.I) ^ 2 = -1 := by simp [← C_pow]
  simp [qx, qp, e3, C_ofNat]; /-> ⊢ (1 + -X ^ 2) ^ 2 + (C Complex.I + C Complex.I * X ^ 2) ^ 2 + (2 * X) ^ 2 = 0 -/ linear_combination (1 + X ^ 2) ^ 2 * this
lemma tx_null : qx (e3 0) * tx (e3 0) + qx (e3 1) * tx (e3 1) + qx (e3 2) * tx (e3 2) = 0 := by
  have := congrArg derivative qx_null
  --> this : derivative (qx (e3 0) ^ 2 + qx (e3 1) ^ 2 + qx (e3 2) ^ 2) = derivative 0
  simp only [sq, derivative_add, derivative_mul, derivative_zero] at this
  --> this : derivative (qx (e3 0)) * qx (e3 0) + qx (e3 0) * derivative (qx (e3 0)) + (derivative (qx (e3 1)) * qx (e3 1) + qx (e3 1) * derivative (qx (e3 1))) + (derivative (qx (e3 2)) * qx (e3 2) + qx (e3 2) * derivative (qx (e3 2))) = 0
  apply mul_left_cancel₀ (two_ne_zero' ℂ[X]); simp only [tx]; /-> ⊢ 2 * (qx (e3 0) * (X * derivative (qx (e3 0))) + qx (e3 1) * (X * derivative (qx (e3 1))) + qx (e3 2) * (X * derivative (qx (e3 2)))) = 2 * 0 -/ linear_combination X * this
/-- `Y` is harmonic in electron `i`, and its derivative along the position of electron `j` is `D j`, for `j` in `s`. -/
def Har {𝕜} [RCLike 𝕜] (i j : Fin 4) (l : ℕ) (Y D : Conf 4 → 𝕜) : Prop := ∃ Y1 Y2 : Fin 3 → Conf 4 → 𝕜, (∀ k, Jet False (eN (i, k)) Y (Y1 k) (Y2 k)) ∧
  ∀ x, ∑ k, Y2 k x = 0 ∧ ∑ k, x i k • Y1 k x = (l : ℝ) • Y x ∧ ∑ k, x j k • Y1 k x = D x
lemma Har.of {i j : Fin 4} {l : ℕ} {D : Conf 4 → ℂ[X]} {P1 P2 : Fin 3 → Conf 4 → ℂ[X]} (h : ∀ k, JP (eN (i, k)) P (P1 k) (P2 k))
    (e : ∀ x, ∑ k, P2 k x = 0 ∧ ∑ k, C (x i k : ℂ) * P1 k x = C (l : ℂ) * P x ∧ ∑ k, C (x j k : ℂ) * P1 k x = D x) (M : ℤ) : Har i j l (fun x => cz M (P x)) fun x => cz M (D x) := by
  refine ⟨fun k x => cz M (P1 k x), fun k x => cz M (P2 k x), fun k => ?_, fun x => by simp only [Complex.real_smul, ← cz_C, ← map_sum, e x, map_zero, Complex.ofReal_natCast, and_self]⟩
  --> k : Fin 3
  --> ⊢ Jet False (eN (i, k)) (fun x => (cz M) (P x)) ((fun k x => (cz M) (P1 k x)) k) ((fun k x => (cz M) (P2 k x)) k)
  unfold cz; split_ifs; /-> h✝ : 0 ≤ M  ⊢ Jet False (eN (i, k)) (fun x => (lcoeff ℂ M.toNat) (P x)) ((fun k x => (lcoeff ℂ M.toNat) (P1 k x)) k) ((fun k x => (lcoeff ℂ M.toNat) (P2 k x)) k) -/ exacts [h k _, Jet.const _ 0]
lemma har_ys (i : Fin 4) (l m) : Har i i l (fun x => ys l m (x i)) fun x => cz m (C (l : ℂ) * qx (x i) ^ l) := by
  refine Har.of (fun k => (JP.lin qx_lin i i k).pow l) (fun x => ?_) m
  --> x : Conf 4
  --> ⊢ ∑ k, ↑l * (↑l - 1) * qx (x i) ^ (l - 2) * (if i = i then qx (e3 k) else 0) ^ 2 = 0 ∧ ∑ k, C ↑((x i).ofLp k) * (↑l * qx (x i) ^ (l - 1) * if i = i then qx (e3 k) else 0) = C ↑l * qx (x i) ^ l ∧ ∑ k, C ↑((x i).ofLp k) * (↑l * qx (x i) ^ (l - 1) * if i = i then qx (e3 k) else 0) = C ↑l * qx (x i) ^ l
  have := qx_lin (x i); simp only [Fin.sum_univ_three, if_true, and_self] at this ⊢
  --> this : qx (x i) = C ↑((x i).ofLp 0) * qx (e3 0) + C ↑((x i).ofLp 1) * qx (e3 1) + C ↑((x i).ofLp 2) * qx (e3 2)
  --> ⊢ ↑l * (↑l - 1) * qx (x i) ^ (l - 2) * qx (e3 0) ^ 2 + ↑l * (↑l - 1) * qx (x i) ^ (l - 2) * qx (e3 1) ^ 2 + ↑l * (↑l - 1) * qx (x i) ^ (l - 2) * qx (e3 2) ^ 2 = 0 ∧ C ↑((x i).ofLp 0) * (↑l * qx (x i) ^ (l - 1) * qx (e3 0)) + C ↑((x i).ofLp 1) * (↑l * qx (x i) ^ (l - 1) * qx (e3 1)) + C ↑((x i).ofLp 2) * (↑l * qx (x i) ^ (l - 1) * qx (e3 2)) = C ↑l * qx (x i) ^ l
  refine ⟨by linear_combination (l * (l - 1) * qx (x i) ^ (l - 2)) * qx_null, ?_⟩
  --> ⊢ C ↑((x i).ofLp 0) * (↑l * qx (x i) ^ (l - 1) * qx (e3 0)) + C ↑((x i).ofLp 1) * (↑l * qx (x i) ^ (l - 1) * qx (e3 1)) + C ↑((x i).ofLp 2) * (↑l * qx (x i) ^ (l - 1) * qx (e3 2)) = C ↑l * qx (x i) ^ l
  rcases l with _ | l <;> simp; /-> ⊢ C ↑((x i).ofLp 0) * ((↑l + 1) * qx (x i) ^ l * qx (e3 0)) + C ↑((x i).ofLp 1) * ((↑l + 1) * qx (x i) ^ l * qx (e3 1)) + C ↑((x i).ofLp 2) * ((↑l + 1) * qx (x i) ^ l * qx (e3 2)) = (↑l + 1) * qx (x i) ^ (l + 1) -/ linear_combination -(l + 1) * qx (x i) ^ l * this
lemma har_UP {i j : Fin 4} (n : j ≠ i) {e : ℕ} (he : e ≤ 1) (a b : ℕ) (M) : Har i j (a + e) (fun x => cz M (UP e a b (x i) (x j))) fun x => cz M (C (a : ℂ) * UP e (a - 1) (b + 1) (x i) (x j)) := by
  have B k : JP (eN (i, k)) (fun x => qx (x i) * tx (x j) - tx (x i) * qx (x j)) (fun x => qx (e3 k) * tx (x j) - tx (e3 k) * qx (x j)) fun _ => 0 := by
    simpa [n] using ((JP.lin qx_lin i i k).mul (JP.lin tx_lin j i k)).sub ((JP.lin tx_lin i i k).mul (JP.lin qx_lin j i k))
  --> B : ∀ (k : Fin 3), JP (eN (i, k)) (fun x => qx (x i) * tx (x j) - tx (x i) * qx (x j)) (fun x => qx (e3 k) * tx (x j) - tx (e3 k) * qx (x j)) fun x => 0
  refine Har.of (fun k => (((JP.lin qx_lin i i k).pow a).mul ((JP.lin qx_lin j i k).pow b)).mul ((B k).pow e)) (fun x => ?_) M
  --> x : Conf 4  ⊢ (long)
  have z : (e * (e - 1) : ℂ[X]) = 0 := by interval_cases e <;> simp
  have E (y : ℂ[X]) (a : ℕ) : y * (a * y ^ (a - 1)) = a * y ^ a := by cases a <;> simp; ring
  have q := qx_lin; have t := tx_lin
  --> q : ∀ (y : Space), qx y = ∑ k, C ↑(y.ofLp k) * qx (e3 k)
  --> t : ∀ (y : Space), tx y = ∑ k, C ↑(y.ofLp k) * tx (e3 k)  ⊢ (long)
  simp only [Fin.sum_univ_three, if_true, if_neg n, UP, map_natCast] at q t ⊢; rw [Nat.cast_add]
  --> q : ∀ (y : Space), qx y = C ↑(y.ofLp 0) * qx (e3 0) + C ↑(y.ofLp 1) * qx (e3 1) + C ↑(y.ofLp 2) * qx (e3 2)
  --> t : ∀ (y : Space), tx y = C ↑(y.ofLp 0) * tx (e3 0) + C ↑(y.ofLp 1) * tx (e3 1) + C ↑(y.ofLp 2) * tx (e3 2)
  --> ⊢ (long)
  have E2 := E (qx (x i) * tx (x j) - tx (x i) * qx (x j)) e
  --> E2 : (qx (x i) * tx (x j) - tx (x i) * qx (x j)) * (↑e * (qx (x i) * tx (x j) - tx (x i) * qx (x j)) ^ (e - 1)) = ↑e * (qx (x i) * tx (x j) - tx (x i) * qx (x j)) ^ e
  --> ⊢ (long)
  generalize (qx (x i) * tx (x j) - tx (x i) * qx (x j)) ^ e = W0, (qx (x i) * tx (x j) - tx (x i) * qx (x j)) ^ (e - 1) = W1 at *
  --> W0 W1 : ℂ[X];  E2 : (qx (x i) * tx (x j) - tx (x i) * qx (x j)) * (↑e * W1) = ↑e * W0  ⊢ (long)
  rw [z]; refine ⟨?_, ?_, ?_⟩
  · linear_combination qx (x j) ^ b * ((a * (a - 1) * qx (x i) ^ (a - 2) * W0 + 2 * a * qx (x i) ^ (a - 1) * e * W1 * tx (x j)) * qx_null - 2 * a * qx (x i) ^ (a - 1) * e * W1 * qx (x j) * tx_null)
  · linear_combination qx (x j) ^ b * (-(a * qx (x i) ^ (a - 1) * W0 + qx (x i) ^ a * e * W1 * tx (x j)) * q (x i) + qx (x i) ^ a * e * W1 * qx (x j) * t (x i) + W0 * E (qx (x i)) a + qx (x i) ^ a * E2)
  · linear_combination qx (x j) ^ b * (-(a * qx (x i) ^ (a - 1) * W0 + qx (x i) ^ a * e * W1 * tx (x j)) * q (x j) + qx (x i) ^ a * e * W1 * qx (x j) * t (x j))
lemma jet_ys {i j : Fin 4} (n : j ≠ i) (l m k) : Jet False (eN (i, k)) (fun x => ys l m (x j)) (fun _ => 0) fun _ => 0 := by
  unfold ys Yg cz; split_ifs; simpa [n, qx] using (JP.lin qx_lin j i k).pow l m.toNat; /-> h✝ : ¬0 ≤ m  ⊢ Jet False (eN (i, k)) (fun x => 0 (qp (↑((x j).ofLp 0) + Complex.I * ↑((x j).ofLp 1)) (2 * ↑((x j).ofLp 2)) (Complex.I * ↑((x j).ofLp 1) - ↑((x j).ofLp 0)) ^ l)) (fun x => 0) fun x => 0 -/ exact Jet.const _ 0
lemma jet_UP {i : Fin 4} (n : 0 ≠ i) (n' : 1 ≠ i) (e a b M k) : Jet False (eN (i, k)) (fun x => cz M (UP e a b (x 0) (x 1))) (fun _ => 0) fun _ => 0 := by
  have B : JP (eN (i, k)) (fun x => qx (x 0) * tx (x 1) - tx (x 0) * qx (x 1)) (fun _ => 0) fun _ => 0 := by
    simpa [n, n'] using ((JP.lin qx_lin 0 i k).mul (JP.lin tx_lin 1 i k)).sub ((JP.lin tx_lin 0 i k).mul (JP.lin qx_lin 1 i k))
  --> B : JP (eN (i, k)) (fun x => qx (x 0) * tx (x 1) - tx (x 0) * qx (x 1)) (fun x => 0) fun x => 0
  unfold cz; split_ifs; simpa [n, n', UP] using (((JP.lin qx_lin 0 i k).pow a).mul ((JP.lin qx_lin 1 i k).pow b)).mul (B.pow e) M.toNat; /-> h✝ : ¬0 ≤ M  ⊢ Jet False (eN (i, k)) (fun x => 0 (UP e a b (x 0) (x 1))) (fun x => 0) fun x => 0 -/ exact Jet.const _ 0
end
section
variable {𝕜 : Type*} [RCLike 𝕜] {i j : Fin 4} {l : ℕ} {Y D Y' D' : Conf 4 → 𝕜}
lemma Har.congr (h : Har i j l Y D) (a : ∀ x, Y x = Y' x) (b : ∀ x, D x = D' x) : Har i j l Y' D' := by rwa [← funext a, ← funext b]
lemma Har.mul (h : Har i j l Y D) {c : Conf 4 → 𝕜} (k : ∀ k, Jet False (eN (i, k)) c (fun _ => 0) fun _ => 0) : Har i j l (fun x => c x * Y x) fun x => c x * D x := by
  obtain ⟨Y1, Y2, a, b⟩ := h
  --> Y1 Y2 : Fin 3 → Conf 4 → 𝕜;  a : ∀ (k : Fin 3), Jet False (eN (i, k)) Y (Y1 k) (Y2 k)
  --> b : ∀ (x : Conf 4), ∑ k, Y2 k x = 0 ∧ ∑ k, (x i).ofLp k • Y1 k x = ↑l • Y x ∧ ∑ k, (x j).ofLp k • Y1 k x = D x
  exact ⟨fun k x => c x * Y1 k x, fun k x => c x * Y2 k x, fun m => by simpa using (k m).mul (a m), fun x => by simp only [← mul_smul_comm, ← mul_sum, b x, mul_zero, and_self]⟩
lemma Har.sum {ι} (s : Finset ι) {Y D : ι → Conf 4 → 𝕜} (h : ∀ a, Har i j l (Y a) (D a)) : Har i j l (fun x => ∑ a ∈ s, Y a x) fun x => ∑ a ∈ s, D a x := by
  choose Y1 Y2 a b using h
  --> Y1 Y2 : ι → Fin 3 → Conf 4 → 𝕜
  --> a : ∀ (a : ι) (k : Fin 3), Jet False (eN (i, k)) (Y a) (Y1 a k) (Y2 a k)
  --> b : ∀ (a : ι) (x : Conf 4), ∑ k, Y2 a k x = 0 ∧ ∑ k, (x i).ofLp k • Y1 a k x = ↑l • Y a x ∧ ∑ k, (x j).ofLp k • Y1 a k x = D a x
  exact ⟨_, _, fun k => Jet.sum s fun m => a m k, fun x => by simp only [smul_sum, sum_comm (s := univ (α := Fin 3)), b, sum_const_zero, and_self]⟩
lemma Har.map (h : Har i j l Y D) (L : 𝕜 →L[ℝ] ℝ) : Har i j l (fun x => L (Y x)) fun x => L (D x) := by
  obtain ⟨Y1, Y2, a, b⟩ := h
  --> Y1 Y2 : Fin 3 → Conf 4 → 𝕜;  a : ∀ (k : Fin 3), Jet False (eN (i, k)) Y (Y1 k) (Y2 k)
  --> b : ∀ (x : Conf 4), ∑ k, Y2 k x = 0 ∧ ∑ k, (x i).ofLp k • Y1 k x = ↑l • Y x ∧ ∑ k, (x j).ofLp k • Y1 k x = D x
  exact ⟨_, _, fun k => (a k).map L, fun x => by simp only [← map_smul, ← map_sum, b x, map_zero, and_self]⟩
end
lemma cas_mul (r : ℝ) (z : ℂ) : cas (r * z) = r * cas z := cas.map_smul r z
/-- The angular part of a basis function, as a polynomial. -/
def YP (q o a b : ℕ) (x : Conf 4) : ℝ := cas (∑ m ∈ range (2 * al q o + 1), ∑ n ∈ range (2 * al q (1 - o) + 1),
  So q o m n * (cz (aM q - (m + n : ℕ)) (UP (Numerics.ae q) a b (x 0) (x 1)) * (ys (al q o) m (x 2) * ys (al q (1 - o)) n (x 3))))
lemma YP_har {q} (he : Numerics.ae q ≤ 1) (o a b : ℕ) : Har 0 1 (a + Numerics.ae q) (YP q o a b) (fun x => a * YP q o (a - 1) (b + 1) x) ∧ Har 1 0 (b + Numerics.ae q) (YP q o a b) (fun x => b * YP q o (a + 1) (b - 1) x) ∧
    (∃ D, Har 2 2 (al q o) (YP q o a b) D) ∧ ∃ D, Har 3 3 (al q (1 - o)) (YP q o a b) D := by
  have S {i j l} {Y D : ℕ → ℕ → Conf 4 → ℂ} (h : ∀ m n, Har i j l (Y m n) (D m n)) := (Har.sum (range (2 * al q o + 1)) fun m => Har.sum (range (2 * al q (1 - o) + 1)) fun n => (h m n).mul fun _ => Jet.const _ (So q o m n : ℂ)).map cas
  --> S : ∀ {i j : Fin 4} {l : ℕ} {Y D : ℕ → ℕ → Conf 4 → ℂ}, (∀ (m n : ℕ), Har i j l (Y m n) (D m n)) → Har i j l (fun x => cas (∑ a ∈ range (2 * al q o + 1), ∑ a_1 ∈ range (2 * al q (1 - o) + 1), ↑(So q o a a_1) * Y a a_1 x)) fun x => cas (∑ a ∈ range (2 * al q o + 1), ∑ a_1 ∈ range (2 * al q (1 - o) + 1), ↑(So q o a a_1) * D a a_1 x)
  refine ⟨?_, ?_, ?_, ?_⟩
  --> ⊢ Har 0 1 (a + Numerics.ae q) (YP q o a b) fun x => ↑a * YP q o (a - 1) (b + 1) x
  · apply (S fun m n => ((har_UP (i := 0) (j := 1) (by decide) he a b (aM q - (m + n : ℕ))).mul (jet_ys (j := 2) (by decide) (al q o) m)).mul (jet_ys (j := 3) (by decide) (al q (1 - o)) n)).congr <;>
      (intro x; simp only [YP, ← cas_mul, mul_sum, cz_C]; refine congrArg cas ?_; scg m n; push_cast; ring)
  --> ⊢ Har 1 0 (b + Numerics.ae q) (YP q o a b) fun x => ↑b * YP q o (a + 1) (b - 1) x
  · apply (S fun m n => (((har_UP (i := 1) (j := 0) (by decide) he b a (aM q - (m + n : ℕ))).mul (jet_ys (j := 2) (by decide) (al q o) m)).mul (jet_ys (j := 3) (by decide) (al q (1 - o)) n)).mul fun _ => Jet.const _ ((-1 : ℂ) ^ Numerics.ae q)).congr <;>
      (intro x; simp only [YP, ← cas_mul, mul_sum, UP_swap _ _ _ (x 1) (x 0), cz_C]; refine congrArg cas ?_; scg m n; push_cast; ring)
  --> ⊢ ∃ D, Har 2 2 (al q o) (YP q o a b) D
  · exact ⟨_, (S fun m n => ((har_ys 2 (al q o) m).mul (jet_UP (by decide) (by decide) (Numerics.ae q) a b (aM q - (m + n : ℕ)))).mul (jet_ys (j := 3) (by decide) (al q (1 - o)) n)).congr (fun x => by rw [YP]; refine congrArg cas ?_; scg m n; ring) fun _ => rfl⟩
  --> ⊢ ∃ D, Har 3 3 (al q (1 - o)) (YP q o a b) D
  · exact ⟨_, (S fun m n => ((har_ys 3 (al q (1 - o)) n).mul (jet_UP (by decide) (by decide) (Numerics.ae q) a b (aM q - (m + n : ℕ)))).mul (jet_ys (j := 2) (by decide) (al q o) m)).congr (fun x => by rw [YP]; refine congrArg cas ?_; scg m n; ring) fun _ => rfl⟩

/-- `g` is the one-electron Hamiltonian of electron `i` applied to `f`. -/
def Hop (i : Fin 4) (f g : Conf 4 → ℝ) : Prop := ∃ h : f ∈ HN 4, ∀ u : HN 4, HasInt volume (fun x => g x * u.1 x) (hh Zc i ⟨f, h⟩ u)
lemma Hop.ae {i f g f' g'} (h : Hop i f g) (a : ∀ x, f x = f' x) (b : ∀ᵐ x, g x = g' x) : Hop i f' g' := by
  obtain rfl := funext a; /-> a : ∀ (x : Conf 4), f x = f x  ⊢ Hop i f g' -/ exact ⟨h.1, fun u => (h.2 u).ae (b.mono fun x e => by rw [e]) rfl⟩
lemma Hop.jet {i f} {f1 f2 : Fin 3 → Conf 4 → ℝ} (h : ∀ k, Jet True (eN (i, k)) f (f1 k) (f2 k)) (m : f ∈ HN 4) : Hop i f fun x => -(∑ k, f2 k x) / 2 - Zc * f x / ‖x i‖ :=
  ⟨m, fun u => (((HasInt.sum fun k (_ : k ∈ univ) => ((h k).ibp u.2).congr (fun _ => rfl) (congrArg Neg.neg (jD_int (i, k) ⟨f, m⟩ u).2)).mul (-1 / 2)).sub ((VV_int i ⟨f, m⟩ u).mul Zc)).congr
    (fun x => by rw [← sum_mul]; ring) (by rw [hh_apply, KK_apply, sum_neg_distrib]; /-> ⊢ -1 / 2 * -∑ x, inner ℝ ((jD eN (i, x)) ⟨f, m⟩) ((jD eN (i, x)) u) - Zc * ((VV i) ⟨f, m⟩) u = (∑ k, inner ℝ ((jD eN (i, k)) ⟨f, m⟩) ((jD eN (i, k)) u)) / 2 - Zc * ((VV i) ⟨f, m⟩) u -/ ring)⟩
def RM (z : ℝ) (i j c a b : ℕ) (x : Conf 4) : ℝ := Real.exp (∑ k, -![z, z, ze, ze] k * ‖x k‖) * ‖x 0‖ ^ i * ‖x 1‖ ^ j * ‖x 0 - x 1‖ ^ c * ‖x 2‖ ^ a * ‖x 3‖ ^ b
def hfac (z l i : ℝ) (r : ℝ) : ℝ := -i * (i + 1 + 2 * l) / 2 / r ^ 2 + (z * (i + 1 + l) - Zc) / r - z ^ 2 / 2
def ufac (z l i c : ℝ) (r s u : ℝ) : ℝ := -c / 2 * (c + 1 + 2 * l + (i / r - z) * (r ^ 2 + u ^ 2 - s ^ 2) / r) / u ^ 2
def Reg (x : Conf 4) : Prop := ‖x 0‖ ≠ 0 ∧ ‖x 1‖ ≠ 0 ∧ ‖x 2‖ ≠ 0 ∧ ‖x 3‖ ≠ 0 ∧ ‖x 0 - x 1‖ ≠ 0
lemma reg : ∀ᵐ x, Reg x := (reli 0).ne.and ((reli 1).ne.and ((reli 2).ne.and ((reli 3).ne.and (relij (i := 0) (j := 1) (by decide)).ne)))
lemma basis_hop {q z} (hz : 0 < z) (hze : 0 < ze) (he : Numerics.ae q ≤ 1) (o g d i j c a b : ℕ) :
    Hop 0 (fun x => RM z i j c a b x * YP q o g d x) (fun x => RM z i j c a b x * ((hfac z (g + Numerics.ae q) i ‖x 0‖ + ufac z (g + Numerics.ae q) i c ‖x 0‖ ‖x 1‖ ‖x 0 - x 1‖) * YP q o g d x + c / ‖x 0 - x 1‖ ^ 2 * (g * YP q o (g - 1) (d + 1) x))) ∧
    Hop 1 (fun x => RM z i j c a b x * YP q o g d x) (fun x => RM z i j c a b x * ((hfac z (d + Numerics.ae q) j ‖x 1‖ + ufac z (d + Numerics.ae q) j c ‖x 1‖ ‖x 0‖ ‖x 0 - x 1‖) * YP q o g d x + c / ‖x 0 - x 1‖ ^ 2 * (d * YP q o (g + 1) (d - 1) x))) ∧
    Hop 2 (fun x => RM z i j c a b x * YP q o g d x) (fun x => RM z i j c a b x * (hfac ze (al q o) a ‖x 2‖ * YP q o g d x)) ∧
    Hop 3 (fun x => RM z i j c a b x * YP q o g d x) (fun x => RM z i j c a b x * (hfac ze (al q (1 - o)) b ‖x 3‖ * YP q o g d x)) := by
  have D : Dec fun x : Conf 4 => Real.exp (∑ k, -![z, z, ze, ze] k * ‖x k‖) := ⟨by fun_prop, fun n => let ⟨C, h⟩ := exp_bd (lt_min hz hze) n; ⟨C, fun x => le_trans (by
    --> n : ℕ;  C : ℝ;  h : ∀ (r : ℝ), 0 ≤ r → (1 + r) ^ n * Real.exp (-min z ze * r) ≤ C;  x : Conf 4
    --> ⊢ (1 + ‖x‖) ^ n * ‖(fun x => Real.exp (∑ k, -![z, z, ze, ze] k * ‖x k‖)) x‖ ≤ (1 + ∑ k, ‖x k‖) ^ n * Real.exp (-min z ze * ∑ k, ‖x k‖)
    rw [Real.norm_of_nonneg (by positivity)]; refine mul_le_mul ?_ (Real.exp_le_exp.2 ?_) (by positivity) (by positivity); swap; (rw [mul_sum]; exact sum_le_sum fun k _ => mul_le_mul_of_nonneg_right (by fin_cases k <;> simp) (norm_nonneg _)); gcongr; exact (pi_norm_le_iff_of_nonneg (by positivity)).2 fun i => single_le_sum (f := fun k => ‖x k‖) (fun _ _ => norm_nonneg _) (mem_univ i)) (h (∑ k, ‖x k‖) (by positivity))⟩⟩
  have J (v : Conf 4) := ((((LJet.mul ((Jet.sum univ fun k => (Jet.const v (-![z, z, ze, ze] k)).mul ((reli k).jet v)).exp D) ((reli 0).pow v i)).mul ((reli 1).pow v j)).mul ((relij (i := 0) (j := 1) (by decide)).pow v c)).mul ((reli 2).pow v a)).mul ((reli 3).pow v b)
  obtain ⟨h0, h1, ⟨_, h2⟩, _, h3⟩ := YP_har he o g d
  --> h0 : Har 0 1 (g + Numerics.ae q) (YP q o g d) fun x => ↑g * YP q o (g - 1) (d + 1) x
  --> h1 : Har 1 0 (d + Numerics.ae q) (YP q o g d) fun x => ↑d * YP q o (g + 1) (d - 1) x
  --> w✝¹ : Conf 4 → ℝ;  h2 : Har 2 2 (al q o) (YP q o g d) w✝¹;  w✝ : Conf 4 → ℝ
  --> h3 : Har 3 3 (al q (1 - o)) (YP q o g d) w✝
  have mem : (fun x => RM z i j c a b x * YP q o g d x) ∈ HN 4 := Hs.jet fun ⟨m, k⟩ => by
    --> x✝ : Fin 4 × Fin 3;  m : Fin 4;  k : Fin 3
    --> ⊢ ∃ f1 f2, Jet True (eN (m, k)) (fun x => RM z i j c a b x * YP q o g d x) f1 f2
    obtain ⟨_, _, _, _, _, y, -⟩ : ∃ n l D, Har m n l (YP q o g d) D := by fin_cases m; /-> ⊢ ∃ n l D, Har ((fun i => i) ⟨0, ⋯⟩) n l (YP q o g d) D -/ exacts [⟨_, _, _, h0⟩, ⟨_, _, _, h1⟩, ⟨_, _, _, h2⟩, ⟨_, _, _, h3⟩]
    exact ⟨_, _, Jet.mul (J _) (y k)⟩
  have key {m n l D} (h : Har m n l (YP q o g d) D) (ζ p w : ℝ) (u : Conf 4 → ℝ) (J : ∀ k, LJet True (eN (m, k)) (RM z i j c a b) (fun x => (p / ‖x m‖ ^ 2 - ζ / ‖x m‖) * x m k + w / u x ^ 2 * (x m k - x n k))
      (fun x => p / ‖x m‖ ^ 2 - ζ / ‖x m‖ + (ζ / ‖x m‖ ^ 3 - 2 * p / ‖x m‖ ^ 4) * x m k ^ 2 + w / u x ^ 2 - 2 * w / u x ^ 4 * (x m k - x n k) ^ 2)) (r : ∀ x, Reg x → ‖x m‖ ≠ 0 ∧ u x ≠ 0 ∧ (w = 0 ∨ ‖x m - x n‖ = u x)) :
      Hop m (fun x => RM z i j c a b x * YP q o g d x) fun x => RM z i j c a b x * ((hfac ζ l p ‖x m‖ + ufac ζ l p w ‖x m‖ ‖x n‖ (u x)) * YP q o g d x + w / u x ^ 2 * D x) := by
    obtain ⟨Y1, Y2, y, e⟩ := h
    --> Y1 Y2 : Fin 3 → Conf 4 → ℝ;  y : ∀ (k : Fin 3), Jet False (eN (m, k)) (YP q o g d) (Y1 k) (Y2 k)
    --> e : ∀ (x : Conf 4), ∑ k, Y2 k x = 0 ∧ ∑ k, (x m).ofLp k • Y1 k x = ↑l • YP q o g d x ∧ ∑ k, (x n).ofLp k • Y1 k x = D x
    refine (Hop.jet (fun k => Jet.mul (J k) (y k)) mem).ae (fun _ => rfl) (reg.mono fun x hx => ?_)
    --> x : Conf 4;  hx : Reg x  ⊢ (long)
    obtain ⟨r1, r2, r3⟩ := r x hx; obtain ⟨e0, e1, e2⟩ := e x
    --> r1 : ‖x m‖ ≠ 0;  r2 : u x ≠ 0;  r3 : w = 0 ∨ ‖x m - x n‖ = u x;  e0 : ∑ k, Y2 k x = 0
    --> e1 : ∑ k, (x m).ofLp k • Y1 k x = ↑l • YP q o g d x;  e2 : ∑ k, (x n).ofLp k • Y1 k x = D x  ⊢ (long)
    have n1 := nsq (x m); have n2 := nsq (x n); have n3 := nsq (x m - x n)
    --> n1 : ‖x m‖ ^ 2 = (x m).ofLp 0 ^ 2 + (x m).ofLp 1 ^ 2 + (x m).ofLp 2 ^ 2
    --> n2 : ‖x n‖ ^ 2 = (x n).ofLp 0 ^ 2 + (x n).ofLp 1 ^ 2 + (x n).ofLp 2 ^ 2
    --> n3 : ‖x m - x n‖ ^ 2 = (x m - x n).ofLp 0 ^ 2 + (x m - x n).ofLp 1 ^ 2 + (x m - x n).ofLp 2 ^ 2
    --> ⊢ (long)
    simp only [Fin.sum_univ_three, smul_eq_mul, PiLp.sub_apply, hfac, ufac] at e0 e1 e2 n3 ⊢
    --> n3 : ‖x m - x n‖ ^ 2 = ((x m).ofLp 0 - (x n).ofLp 0) ^ 2 + ((x m).ofLp 1 - (x n).ofLp 1) ^ 2 + ((x m).ofLp 2 - (x n).ofLp 2) ^ 2
    --> e0 : Y2 0 x + Y2 1 x + Y2 2 x = 0
    --> e1 : (x m).ofLp 0 * Y1 0 x + (x m).ofLp 1 * Y1 1 x + (x m).ofLp 2 * Y1 2 x = ↑l * YP q o g d x
    --> e2 : (x n).ofLp 0 * Y1 0 x + (x n).ofLp 1 * Y1 1 x + (x n).ofLp 2 * Y1 2 x = D x  ⊢ (long)
    linear_combination (norm := skip) -RM z i j c a b x / 2 * (e0 + 2 * (p / ‖x m‖ ^ 2 - ζ / ‖x m‖ + w / u x ^ 2) * e1 - 2 * w / u x ^ 2 * e2 - YP q o g d x *
      (((p / ‖x m‖ ^ 2 - ζ / ‖x m‖) ^ 2 + ζ / ‖x m‖ ^ 3 - 2 * p / ‖x m‖ ^ 4) * n1 + (w ^ 2 - 2 * w) / u x ^ 4 * n3 + (p / ‖x m‖ ^ 2 - ζ / ‖x m‖) * w / u x ^ 2 * (n1 + n3 - n2)))
    rcases r3 with e | e <;> rw [e] <;> field_simp <;> ring
  refine ⟨(key h0 z i c (fun x => ‖x 0 - x 1‖) (fun k => ?_) fun x h => ⟨h.1, h.2.2.2.2, .inr rfl⟩).ae (fun _ => rfl) (by simp), (key h1 z j c (fun x => ‖x 0 - x 1‖) (fun k => ?_) fun x h => ⟨h.2.1, h.2.2.2.2, .inr (norm_sub_rev _ _)⟩).ae (fun _ => rfl) (by simp),
    (key h2 ze a 0 (fun _ => 1) (fun k => ?_) fun x h => ⟨h.2.2.1, one_ne_zero, .inl rfl⟩).ae (fun _ => rfl) (by simp [ufac]), (key h3 ze b 0 (fun _ => 1) (fun k => ?_) fun x h => ⟨h.2.2.2.1, one_ne_zero, .inl rfl⟩).ae (fun _ => rfl) (by simp [ufac])⟩
  --> k : Fin 3
  --> ⊢ LJet True (eN (0, k)) (RM z i j c a b) (fun x => (↑i / ‖x 0‖ ^ 2 - z / ‖x 0‖) * (x 0).ofLp k + ↑c / ‖x 0 - x 1‖ ^ 2 * ((x 0).ofLp k - (x 1).ofLp k)) fun x => ↑i / ‖x 0‖ ^ 2 - z / ‖x 0‖ + (z / ‖x 0‖ ^ 3 - 2 * ↑i / ‖x 0‖ ^ 4) * (x 0).ofLp k ^ 2 + ↑c / ‖x 0 - x 1‖ ^ 2 - 2 * ↑c / ‖x 0 - x 1‖ ^ 4 * ((x 0).ofLp k - (x 1).ofLp k) ^ 2
  all_goals
    have C {v} {f a b a' b' : Conf 4 → ℝ} (h : LJet True v f a b) (p : ∀ x, a x = a' x) (q : ∀ x, b x = b' x) : LJet True v f a' b' := by rwa [← funext p, ← funext q]
    refine C (J _) (fun x => ?_) (fun x => ?_) <;> simp [eN, Fin.sum_univ_four] <;> ring
end FS
end

/-! The trial functions of one channel: the Hamiltonian on them, and their symmetries. -/
noncomputable section
open MeasureTheory Filter Topology Finset
namespace FS
open Numerics
abbrev Kn := ℕ → ℕ → ℕ → ℕ → ℕ → ℝ
def PSm (h t f : ℕ) (K : Kn) : ℝ := ∑ g ∈ range (aL (cq h) + 1), ∑ c ∈ range (pc (pid h t 0)), ∑ i ∈ range (pd (pid h t 0)), ∑ j ∈ range (pd (pid h t 0)), CX f (pid h t g) i j c * K g (aL (cq h) - g) i j c
def ofac (s l n : ℕ) (r : ℝ) : ℝ := if s = 0 then 1 else if s = 2 then r⁻¹ else hfac ze l n r
def ob (s l b : ℕ) (r : ℝ) : ℝ := ∑ n ∈ range (no l), oc l b n * (r ^ n * Real.exp (-ze * r) * ofac s l n r)
def Spc (h o t s : ℕ) (r u : ℝ) : ℝ := ∑ b ∈ range (cn h o), ∑ c ∈ range (cn h (1 - o)), Gc h o t b c * (ob (s3 s) (al (cq h) o) b r * ob (s4 s) (al (cq h) (1 - o)) c u)
/-- `a + b / r12 + w0 h0 + w1 h1` on a basis function, over its radial factor. -/
def Kr (h o : ℕ) (a b w0 w1 : ℝ) (x : Conf 4) : Kn := fun g d i j c => ‖x 0‖ ^ i * ‖x 1‖ ^ j * ‖x 0 - x 1‖ ^ c * (Real.exp (-zz (cx h) * ‖x 0‖) * Real.exp (-zz (cx h) * ‖x 1‖)) * ((a + b / ‖x 0 - x 1‖) * YP (cq h) o g d x
  + w0 * ((hfac (zz (cx h)) (g + Numerics.ae (cq h)) i ‖x 0‖ + ufac (zz (cx h)) (g + Numerics.ae (cq h)) i c ‖x 0‖ ‖x 1‖ ‖x 0 - x 1‖) * YP (cq h) o g d x + c / ‖x 0 - x 1‖ ^ 2 * (g * YP (cq h) o (g - 1) (d + 1) x))
  + w1 * ((hfac (zz (cx h)) (d + Numerics.ae (cq h)) j ‖x 1‖ + ufac (zz (cx h)) (d + Numerics.ae (cq h)) j c ‖x 1‖ ‖x 0‖ ‖x 0 - x 1‖) * YP (cq h) o g d x + c / ‖x 0 - x 1‖ ^ 2 * (d * YP (cq h) o (g + 1) (d - 1) x)))
def GF (h o f s : ℕ) (a b w0 w1 : ℝ) (x : Conf 4) : ℝ := ∑ t ∈ range (cR h), Spc h o t s ‖x 2‖ ‖x 3‖ * PSm h t f (Kr h o a b w0 w1 x)
lemma GF_lin (h o f s a b w0 w1 x) : GF h o f s a b w0 w1 x = (a + b / ‖x 0 - x 1‖) * GF h o f s 1 0 0 0 x + w0 * GF h o f s 0 0 1 0 x + w1 * GF h o f s 0 0 0 1 x := by
  simp only [GF, PSm, mul_sum, ← sum_add_distrib]; scg t g c i j; simp only [Kr]; /-> t : ℕ;  hi✝⁴ : t ∈ range (cR h);  x✝⁴ : t < cR h;  g : ℕ;  hi✝³ : g ∈ range (aL (cq h) + 1);  x✝³ : g < aL (cq h) + 1;  c : ℕ;  hi✝² : c ∈ range (pc (pid h t 0));  x✝² : c < pc (pid h t 0);  i : ℕ;  hi✝¹ : i ∈ range (pd (pid h t 0));  x✝¹ : i < pd (pid h t 0);  j : ℕ;  hi✝ : j ∈ range (pd (pid h t 0));  x✝ : j < pd (pid h t 0)  ⊢ (long) -/ ring
lemma Hop.sum {i} {s : Finset ℕ} {f g : ℕ → Conf 4 → ℝ} (h : ∀ a, Hop i (f a) (g a)) : Hop i (fun x => ∑ a ∈ s, f a x) fun x => ∑ a ∈ s, g a x := by
  have e : (fun x => ∑ a ∈ s, f a x) = (∑ a ∈ s, (⟨f a, (h a).1⟩ : HN 4)).1 := by ext; /-> x✝ : Conf 4  ⊢ ∑ a ∈ s, f a x✝ = ↑(∑ a ∈ s, ⟨f a, ⋯⟩) x✝ -/ simp
  rw [e]; /-> ⊢ Hop i ↑(∑ a ∈ s, ⟨f a, ⋯⟩) fun x => ∑ a ∈ s, g a x -/ exact ⟨Subtype.prop _, fun u => (HasInt.sum fun a (_ : a ∈ s) => (h a).2 u).congr (by simp [sum_mul]) (by rw [Subtype.coe_eta]; /-> u : ↥(HN 4)  ⊢ ∑ i_1 ∈ s, ((hh Zc i) ⟨f i_1, ⋯⟩) u = ((hh Zc i) (∑ a ∈ s, ⟨f a, ⋯⟩)) u -/ simp)⟩
lemma Hop.mul {i f g} (c : ℝ) (h : Hop i f g) : Hop i (fun x => c * f x) fun x => c * g x :=
  ⟨(c • (⟨f, h.1⟩ : HN 4)).2, fun u => ((h.2 u).mul c).congr (by simp [mul_assoc]) (LinearMap.map_smul₂ (hh Zc i) c ⟨f, h.1⟩ u).symm⟩
lemma YP_swap (q o a b) (x : Conf 4) : YP q o a b (x ∘ ![1, 0, 2, 3]) = (-1) ^ Numerics.ae q * YP q o b a x := by
  simp only [YP, ← cas_mul, mul_sum]; refine congrArg cas ?_; scg m n; simp only [Function.comp, Matrix.cons_val, UP_swap _ _ _ (x 0) (x 1), cz_C]; push_cast; ring
def fl (s : ℕ) : ℕ := [0, 2, 1, 4, 3].getD s 0
lemma GF_V (h o f a b w0 w1 x) : GF h o f 3 a b w0 w1 x = ‖x 2‖⁻¹ * GF h o f 0 a b w0 w1 x ∧ GF h o f 4 a b w0 w1 x = ‖x 3‖⁻¹ * GF h o f 0 a b w0 w1 x := by
  have e l b r : ob 2 l b r = r⁻¹ * ob 0 l b r := by simp only [ob, mul_sum]; scg n; simp [ofac]; /-> n : ℕ;  hi✝ : n ∈ range (no l);  x✝ : n < no l  ⊢ oc l b n * (r ^ n * Real.exp (-(ze * r)) * r⁻¹) = r⁻¹ * (oc l b n * (r ^ n * Real.exp (-(ze * r)))) -/ ring
  constructor <;> simp only [GF, Spc, sum_mul, mul_sum] <;> scg t p q <;> simp [s3, s4, e] <;> ring
lemma GF_34 (h f) {o s} (ho : o < 2) (hs : s < 5) (a b w0 w1) (x : Conf 4) : GF h o f s a b w0 w1 (x ∘ ![0, 1, 3, 2]) = GF h (1 - o) f (fl s) a b w0 w1 x := by
  have Y a b : YP (cq h) o a b (x ∘ ![0, 1, 3, 2]) = YP (cq h) (1 - o) a b x := by
    rw [YP, YP, sum_comm, Nat.sub_sub_self (by omega)]; refine congrArg cas ?_; scg m n; simp only [Function.comp, Matrix.cons_val, add_comm n m]; interval_cases o <;> simp only [So] <;> norm_num1 <;> simp only [if_true, if_false] <;> ring
  unfold GF Kr; scg t; simp only [Y]; refine congrArg₂ _ ?_ rfl
  --> t : ℕ;  hi✝ : t ∈ range (cR h);  x✝ : t < cR h
  --> ⊢ Spc h o t s ‖(x ∘ ![0, 1, 3, 2]) 2‖ ‖(x ∘ ![0, 1, 3, 2]) 3‖ = Spc h (1 - o) t (fl s) ‖x 2‖ ‖x 3‖
  rw [Spc, Spc, sum_comm, Nat.sub_sub_self (by omega), show s3 (fl s) = s4 s by interval_cases s <;> rfl, show s4 (fl s) = s3 s by interval_cases s <;> rfl]; scg m n
  --> m : ℕ;  hi✝¹ : m ∈ range (cn h (1 - o));  x✝¹ : m < cn h (1 - o);  n : ℕ;  hi✝ : n ∈ range (cn h o)
  --> x✝ : n < cn h o
  --> ⊢ Gc h o t n m * (ob (s3 s) (al (cq h) o) n ‖(x ∘ ![0, 1, 3, 2]) 2‖ * ob (s4 s) (al (cq h) (1 - o)) m ‖(x ∘ ![0, 1, 3, 2]) 3‖) = Gc h (1 - o) t m n * (ob (s4 s) (al (cq h) (1 - o)) m ‖x 2‖ * ob (s3 s) (al (cq h) o) n ‖x 3‖)
  exact congrArg₂ _ (by interval_cases o <;> rfl) (mul_comm _ _)
lemma hs_sup {s g d i j c : ℕ} {z x y v w e} (l : s < 15) (h : hs s z x y v w e g d i j c ≠ 0) : 1 ≤ g + sg s ∧ sg s ≤ d + 1 ∧ 1 ≤ i + si s ∧ 1 ≤ j + sj s ∧ 1 ≤ c + sc s ∧ sc s ≤ 2 ∧ si s + sj s + sc s ≤ 6 := by
  interval_cases s <;> simp [hs, sg, si, sj, sc] at h ⊢ <;> omega
lemma orb_ob (s l b) {r : ℝ} (h : r ≠ 0) : orb s l b r = r ^ l * ob s l b r := by
  rw [orb, ob, mul_sum]; scg n; unfold oh ofac; split_ifs <;> rcases n with _ | n <;> simp [sum_range_succ, hfac] <;> field_simp <;> ring
variable (hF : Facts) {h : ℕ} (hh : h < NH)
include hF hh
lemma GF_hop (o f) : Hop 0 (GF h o f 0 1 0 0 0) (GF h o f 0 0 0 1 0) ∧ Hop 1 (GF h o f 0 1 0 0 0) (GF h o f 0 0 0 0 1) ∧ Hop 2 (GF h o f 0 1 0 0 0) (GF h o f 1 1 0 0 0) ∧ Hop 3 (GF h o f 0 1 0 0 0) (GF h o f 2 1 0 0 0) := by
  have B := basis_hop (zz_pos hF (cx h)) hF.1.1 (hF.2.1 h hh).1 o
  have E (s a b w0 w1) : GF h o f s a b w0 w1 = fun x => ∑ t ∈ range (cR h), ∑ p ∈ range (cn h o), ∑ q ∈ range (cn h (1 - o)), ∑ m ∈ range (no (al (cq h) o)), ∑ n ∈ range (no (al (cq h) (1 - o))), Gc h o t p q * oc (al (cq h) o) p m * oc (al (cq h) (1 - o)) q n *
      PSm h t f fun g d i j c => Kr h o a b w0 w1 x g d i j c * (‖x 2‖ ^ m * Real.exp (-ze * ‖x 2‖) * ofac (s3 s) (al (cq h) o) m ‖x 2‖) * (‖x 3‖ ^ n * Real.exp (-ze * ‖x 3‖) * ofac (s4 s) (al (cq h) (1 - o)) n ‖x 3‖) := by
    ext x; simp only [GF, Spc, sum_mul]; scg t p q; rw [ob, ob, sum_mul_sum]; simp only [mul_sum, sum_mul]; scg m n; simp only [PSm, mul_sum]; scg g c i j; ring
  simp only [E, PSm]
  refine ⟨?_, ?_, ?_, ?_⟩ <;> refine .sum fun t => .sum fun p => .sum fun q => .sum fun m => .sum fun n => .mul _ <| .sum fun g => .sum fun c => .sum fun i => .sum fun j => .mul _ ?_ <;> have B := B g (aL (cq h) - g) i j c m n
  --> t p q m n g c i j : ℕ
  --> ⊢ Hop 0 (fun x => Kr h o 1 0 0 0 x g (aL (cq h) - g) i j c * (‖x 2‖ ^ m * Real.exp (-ze * ‖x 2‖) * ofac (s3 0) (al (cq h) o) m ‖x 2‖) * (‖x 3‖ ^ n * Real.exp (-ze * ‖x 3‖) * ofac (s4 0) (al (cq h) (1 - o)) n ‖x 3‖)) fun x => Kr h o 0 0 1 0 x g (aL (cq h) - g) i j c * (‖x 2‖ ^ m * Real.exp (-ze * ‖x 2‖) * ofac (s3 0) (al (cq h) o) m ‖x 2‖) * (‖x 3‖ ^ n * Real.exp (-ze * ‖x 3‖) * ofac (s4 0) (al (cq h) (1 - o)) n ‖x 3‖)
  on_goal 1 => replace B := B.1
  on_goal 2 => replace B := B.2.1
  on_goal 3 => replace B := B.2.2.1
  on_goal 4 => replace B := B.2.2.2
  --> B : Hop 0 (fun x => RM (zz (cx h)) i j c m n x * YP (cq h) o g (aL (cq h) - g) x) fun x => RM (zz (cx h)) i j c m n x * ((hfac (zz (cx h)) (↑g + ↑(Numerics.ae (cq h))) ↑i ‖x 0‖ + ufac (zz (cx h)) (↑g + ↑(Numerics.ae (cq h))) ↑i ↑c ‖x 0‖ ‖x 1‖ ‖x 0 - x 1‖) * YP (cq h) o g (aL (cq h) - g) x + ↑c / ‖x 0 - x 1‖ ^ 2 * (↑g * YP (cq h) o (g - 1) (aL (cq h) - g + 1) x))
  all_goals refine B.ae (fun x => ?_) (ae_of_all _ fun x => ?_) <;> simp only [RM, Kr, Fin.sum_univ_four, Real.exp_add, Matrix.cons_val, ofac, s3, s4, Nat.reduceEqDiff, if_true, one_ne_zero, if_false] <;> ring
lemma GF_12 (o f s a b w) (x : Conf 4) : GF h o f s a b w w (x ∘ ![1, 0, 2, 3]) = cw h 0 * GF h o f s a b w w x := by
  simp only [GF, PSm, mul_sum]; scg t; rw [← sum_range_reflect]; scg g c; rw [sum_comm]; scg i j; rw [Nat.add_sub_cancel]
  --> t : ℕ;  hi✝⁴ : t ∈ range (cR h);  x✝⁴ : t < cR h;  g : ℕ;  hi✝³ : g ∈ range (aL (cq h) + 1)
  --> x✝³ : g < aL (cq h) + 1;  c : ℕ;  hi✝² : c ∈ range (pc (pid h t 0));  x✝² : c < pc (pid h t 0);  i : ℕ
  --> hi✝¹ : i ∈ range (pd (pid h t 0));  x✝¹ : i < pd (pid h t 0);  j : ℕ
  --> hi✝ : j ∈ range (pd (pid h t 0));  x✝ : j < pd (pid h t 0)
  --> ⊢ Spc h o t s ‖(x ∘ ![1, 0, 2, 3]) 2‖ ‖(x ∘ ![1, 0, 2, 3]) 3‖ * (CX f (pid h t (aL (cq h) - g)) j i c * Kr h o a b w w (x ∘ ![1, 0, 2, 3]) (aL (cq h) - g) (aL (cq h) - (aL (cq h) - g)) j i c) = cw h 0 * (Spc h o t s ‖x 2‖ ‖x 3‖ * (CX f (pid h t g) i j c * Kr h o a b w w x g (aL (cq h) - g) i j c))
  obtain ⟨-, a1, -, a2, a3, a4, -, a5, -⟩ := hF.2.2.2.1 h hh t ‹_› g ‹_›
  --> a1 : pL (pid h t g) = aL (cq h);  a2 : pg (pid h t g) = g;  a3 : pd (pid h t g) = pd (pid h t 0)
  --> a4 : pc (pid h t g) = pc (pid h t 0);  a5 : ps (pid h t g) = cw h 0 * (-1) ^ Numerics.ae (cq h)
  obtain ⟨-, b1, -, b2, b3, b4, -, b5, -⟩ := hF.2.2.2.1 h hh t ‹_› (aL (cq h) - g) (by omega)
  --> b1 : pL (pid h t (aL (cq h) - g)) = aL (cq h);  b2 : pg (pid h t (aL (cq h) - g)) = aL (cq h) - g
  --> b3 : pd (pid h t (aL (cq h) - g)) = pd (pid h t 0)
  --> b4 : pc (pid h t (aL (cq h) - g)) = pc (pid h t 0)
  --> b5 : ps (pid h t (aL (cq h) - g)) = cw h 0 * (-1) ^ Numerics.ae (cq h)
  have u := (hF.2.1 h hh).2.2.1
  --> u : cw h 0 * cw h 0 = 1
  have v : ((-1 : ℝ) ^ Numerics.ae (cq h)) ^ 2 = 1 := by rw [← pow_mul, mul_comm, pow_mul]; /-> ⊢ ((-1) ^ 2) ^ Numerics.ae (cq h) = 1 -/ simp
  have C : CX f (pid h t (aL (cq h) - g)) j i c * (-1) ^ Numerics.ae (cq h) = cw h 0 * CX f (pid h t g) i j c := by
    rw [CX, CX, a1, a2, a3, a4, a5, b1, b2, b3, b4, b5, add_comm j i, show pid h t g + aL (cq h) - 2 * g = pid h t (aL (cq h) - g) by unfold pid; omega, show pid h t (aL (cq h) - g) + aL (cq h) - 2 * (aL (cq h) - g) = pid h t g by unfold pid; /-> ⊢ cp h + t * (aL (cq h) + 1) + (aL (cq h) - g) + aL (cq h) - 2 * (aL (cq h) - g) = cp h + t * (aL (cq h) + 1) + g -/ omega]
    --> ⊢ (if c < pc (pid h t 0) ∧ i + j + c < pd (pid h t 0) then half f (pid h t (aL (cq h) - g)) j i c + cw h 0 * (-1) ^ Numerics.ae (cq h) * half f (pid h t g) i j c else 0) * (-1) ^ Numerics.ae (cq h) = cw h 0 * if c < pc (pid h t 0) ∧ i + j + c < pd (pid h t 0) then half f (pid h t g) i j c + cw h 0 * (-1) ^ Numerics.ae (cq h) * half f (pid h t (aL (cq h) - g)) j i c else 0
    split_ifs; linear_combination cw h 0 * half f (pid h t g) i j c * v - (-1) ^ Numerics.ae (cq h) * half f (pid h t (aL (cq h) - g)) j i c * u; /-> h✝ : ¬(c < pc (pid h t 0) ∧ i + j + c < pd (pid h t 0))  ⊢ 0 * (-1) ^ Numerics.ae (cq h) = cw h 0 * 0 -/ simp
  have K : Kr h o a b w w (x ∘ ![1, 0, 2, 3]) (aL (cq h) - g) g j i c = (-1) ^ Numerics.ae (cq h) * Kr h o a b w w x g (aL (cq h) - g) i j c := by
    simp only [Kr, YP_swap]; simp only [Function.comp, Matrix.cons_val, norm_sub_rev (x 1)]; ring
  rw [Nat.sub_sub_self (by omega), K, ← mul_assoc (CX _ _ _ _ _), C]; simp only [Function.comp, Matrix.cons_val]; /-> ⊢ Spc h o t s ‖x 2‖ ‖x 3‖ * (cw h 0 * CX f (pid h t g) i j c * …) = cw h 0 * (Spc h o t s ‖x 2‖ ‖x 3‖ * (CX f (pid h t g) i j c * Kr h o a b w w x g (aL (cq h) - g) i j c)) -/ ring
lemma gather {t} (ht : t < cR h) (n) (W : ℕ → ℕ → ℕ → ℕ → ℝ) : ∑ g ∈ range (aL (cq h) + 1), PS n (pid h t g) (W g) = ∑ f ∈ range 3, PSm h t f fun g d i j c =>
    ∑ s ∈ range 15, hs s (zz (cx h)) (fx n f) (fy n f) (fv n f) (fw n f) (Numerics.ae (cq h)) g d i j c * W (g + sg s - 1) (c + sc s - 1) (i + si s - 1) (j + sj s - 1) := by
  obtain ⟨D, hD⟩ : ∃ D, pd (pid h t 0) = D := ⟨_, rfl⟩; obtain ⟨C, hC⟩ : ∃ D, pc (pid h t 0) = D := ⟨_, rfl⟩
  have P := hF.2.2.2.1 h hh t ht; rw [hD, hC] at P
  --> P : ∀ g < aL (cq h) + 1, pid h t g < NP ∧ pL (pid h t g) = aL (cq h) ∧ pE (pid h t g) = Numerics.ae (cq h) ∧ pg (pid h t g) = g ∧ pd (pid h t g) = D ∧ pc (pid h t g) = C ∧ pd (pid h t g) ≤ cd h ∧ ps (pid h t g) = cw h 0 * (-1) ^ Numerics.ae (cq h) ∧ pz (pid h t g) = cx h ∧ pa (pid h t g) = ca h g
  calc _ = ∑ g ∈ range (aL (cq h) + 1), ∑ c ∈ range (C + 1), ∑ i ∈ range (D + 3 - c), ∑ j ∈ range (D + 3 - c - i), ∑ f ∈ range 3, ∑ s ∈ range 15,
        if (sg s ≤ g + 1 ∧ si s ≤ i + 1 ∧ sj s ≤ j + 1 ∧ sc s ≤ c + 1) ∧ g + 1 - sg s ≤ aL (cq h) ∧ c + 1 - sc s < C ∧ i + 1 - si s + (j + 1 - sj s) + (c + 1 - sc s) < D then CX f (pid h t (g + 1 - sg s)) (i + 1 - si s) (j + 1 - sj s) (c + 1 - sc s) *
          (hs s (zz (cx h)) (fx n f) (fy n f) (fv n f) (fw n f) (Numerics.ae (cq h)) (g + 1 - sg s : ℕ) (aL (cq h) - (g + 1 - sg s) : ℕ) (i + 1 - si s : ℕ) (j + 1 - sj s : ℕ) (c + 1 - sc s : ℕ) * W g c i j) else 0 := by
        scg g; obtain ⟨-, a1, a2, a3, a4, a5, -, -, a6, -⟩ := P g ‹_›
        --> g : ℕ;  hi✝ : g ∈ range (aL (cq h) + 1);  x✝ : g < aL (cq h) + 1;  a1 : pL (pid h t g) = aL (cq h)
        --> a2 : pE (pid h t g) = Numerics.ae (cq h);  a3 : pg (pid h t g) = g;  a4 : pd (pid h t g) = D
        --> a5 : pc (pid h t g) = C;  a6 : pz (pid h t g) = cx h  ⊢ PS n (pid h t g) (W g) = …
        rw [PS, a4, a5]; scg c i j; rw [CF_eq, cf, if_pos (by omega)]; simp only [sum_mul]; scg f s
        --> c : ℕ;  hi✝⁴ : c ∈ range (C + 1);  x✝⁴ : c < C + 1;  i : ℕ;  hi✝³ : i ∈ range (D + 3 - c)
        --> x✝³ : i < D + 3 - c;  j : ℕ;  hi✝² : j ∈ range (D + 3 - c - i);  x✝² : j < D + 3 - c - i;  f : ℕ
        --> hi✝¹ : f ∈ range 3;  x✝¹ : f < 3;  s : ℕ;  hi✝ : s ∈ range 15;  x✝ : s < 15
        --> ⊢ (if sg s ≤ pg (pid h t g) + 1 ∧ … then src n f s (pid h t g) (pg (pid h t g) + 1 - sg s) (i + 1 - si s) (j + 1 - sj s) (c + 1 - sc s) else 0) * W g c i j = if (sg s ≤ g + 1 ∧ si s ≤ i + 1 ∧ sj s ≤ j + 1 ∧ sc s ≤ c + 1) ∧ … then … else 0
        simp only [src, a1, a2, a3, a4, a5, a6, ite_mul, zero_mul, ← ite_and, mul_assoc, show ∀ k, pid h t g - g + k = pid h t k from fun k => by unfold pid; /-> k : ℕ  ⊢ cp h + t * (aL (cq h) + 1) + g - g + k = cp h + t * (aL (cq h) + 1) + k -/ omega]
    _ = _ := by
      simp only [PSm, mul_sum, hD, hC]; pul f 3; pul s 15; simp only [sum_sigma']; symm
      --> f : ℕ;  hi✝¹ : f ∈ range 3;  x✝¹ : f < 3;  s : ℕ;  hi✝ : s ∈ range 15;  x✝ : s < 15  ⊢ (long)
      have M {g i j c} (a : g < aL (cq h) + 1) (b : CX f (pid h t g) i j c ≠ 0) : c < C ∧ i + j + c < D := by
        have := (ite_ne_right_iff.1 b).1; obtain ⟨-, -, -, -, a4, a5, -⟩ := P g a; /-> this : c < pc (pid h t g) ∧ i + j + c < pd (pid h t g);  a4 : pd (pid h t g) = D;  a5 : pc (pid h t g) = C -/ omega
      refine sum_bij_ne_zero (fun p _ _ => ⟨p.1 + sg s - 1, p.2.1 + sc s - 1, p.2.2.1 + si s - 1, p.2.2.2 + sj s - 1⟩) ?_ ?_ ?_ ?_
      · rintro ⟨g, c, i, j⟩ a b; simp only [mem_sigma, mem_range] at a ⊢
        --> g c i j : ℕ;  a : g < aL (cq h) + 1 ∧ c < C ∧ i < D ∧ j < D
        --> ⊢ g + sg s - 1 < aL (cq h) + 1 ∧ c + sc s - 1 < C + 1 ∧ i + si s - 1 < D + 3 - (c + sc s - 1) ∧ j + sj s - 1 < D + 3 - (c + sc s - 1) - (i + si s - 1)
        have := M a.1 (left_ne_zero_of_mul b); have := hs_sup ‹s < _› (left_ne_zero_of_mul (right_ne_zero_of_mul b)); dsimp only at *; /-> b : CX f (pid h t g) i j c * (hs s (zz (cx h)) (fx n f) (fy n f) (fv n f) (fw n f) ↑(Numerics.ae (cq h)) ↑g ↑(aL (cq h) - g) ↑i ↑j ↑c * W (g + sg s - 1) (c + sc s - 1) (i + si s - 1) (j + sj s - 1)) ≠ 0;  this✝ : c < C ∧ i + j + c < D;  this : 1 ≤ g + sg s ∧ sg s ≤ aL (cq h) - g + 1 ∧ 1 ≤ i + si s ∧ 1 ≤ j + sj s ∧ 1 ≤ c + sc s ∧ sc s ≤ 2 ∧ si s + sj s + sc s ≤ 6 -/ omega
      · rintro ⟨g, c, i, j⟩ _ b ⟨g', c', i', j'⟩ _ b'
        --> g c i j : ℕ
        --> h₁₁✝ : ⟨g, ⟨c, ⟨i, j⟩⟩⟩ ∈ (range (aL (cq h) + 1)).sigma fun a => (range C).sigma fun a => (range D).sigma fun a => range D
        --> g' c' i' j' : ℕ
        --> h₂₁✝ : ⟨g', ⟨c', ⟨i', j'⟩⟩⟩ ∈ (range (aL (cq h) + 1)).sigma fun a => (range C).sigma fun a => (range D).sigma fun a => range D
        --> ⊢ ⟨⟨g, ⟨c, ⟨i, j⟩⟩⟩.fst + sg s - 1, ⟨⟨g, ⟨c, ⟨i, j⟩⟩⟩.snd.fst + sc s - 1, ⟨⟨g, ⟨c, ⟨i, j⟩⟩⟩.snd.snd.fst + si s - 1, ⟨g, ⟨c, ⟨i, j⟩⟩⟩.snd.snd.snd + sj s - 1⟩⟩⟩ = ⟨⟨g', ⟨c', ⟨i', j'⟩⟩⟩.fst + sg s - 1, ⟨⟨g', ⟨c', ⟨i', j'⟩⟩⟩.snd.fst + sc s - 1, ⟨⟨g', ⟨c', ⟨i', j'⟩⟩⟩.snd.snd.fst + si s - 1, ⟨g', ⟨c', ⟨i', j'⟩⟩⟩.snd.snd.snd + sj s - 1⟩⟩⟩ → ⟨g, ⟨c, ⟨i, j⟩⟩⟩ = ⟨g', ⟨c', ⟨i', j'⟩⟩⟩
        have := hs_sup ‹s < _› (left_ne_zero_of_mul (right_ne_zero_of_mul b)); have := hs_sup ‹s < _› (left_ne_zero_of_mul (right_ne_zero_of_mul b')); dsimp only at *; simp; omega
      · rintro ⟨g, c, i, j⟩ a b; obtain ⟨k, b⟩ := ite_ne_right_iff.1 b; dsimp only at k b
        --> g c i j : ℕ
        --> a : ⟨g, ⟨c, ⟨i, j⟩⟩⟩ ∈ (range (aL (cq h) + 1)).sigma fun a => (range (C + 1)).sigma fun a => (range (D + 3 - a)).sigma fun a_1 => range (D + 3 - a - a_1)
        --> k : (sg s ≤ g + 1 ∧ si s ≤ i + 1 ∧ sj s ≤ j + 1 ∧ sc s ≤ c + 1) ∧ g + 1 - sg s ≤ aL (cq h) ∧ c + 1 - sc s < C ∧ i + 1 - si s + (j + 1 - sj s) + (c + 1 - sc s) < D
        --> b : CX f (pid h t (g + 1 - sg s)) (i + 1 - si s) (j + 1 - sj s) (c + 1 - sc s) * (hs s (zz (cx h)) (fx n f) (fy n f) (fv n f) (fw n f) ↑(Numerics.ae (cq h)) ↑(g + 1 - sg s) ↑(aL (cq h) - (g + 1 - sg s)) ↑(i + 1 - si s) ↑(j + 1 - sj s) ↑(c + 1 - sc s) * W g c i j) ≠ 0
        --> ⊢ (long)
        obtain ⟨k1, k2, k3, k4⟩ := k.1
        --> k1 : sg s ≤ g + 1;  k2 : si s ≤ i + 1;  k3 : sj s ≤ j + 1;  k4 : sc s ≤ c + 1  ⊢ (long)
        refine ⟨⟨g + 1 - sg s, c + 1 - sc s, i + 1 - si s, j + 1 - sj s⟩, by simp only [mem_sigma, mem_range]; omega, ?_, ?_⟩ <;> simp only [Nat.sub_add_cancel k1, Nat.sub_add_cancel k2, Nat.sub_add_cancel k3, Nat.sub_add_cancel k4, Nat.add_sub_cancel]; /-> ⊢ CX f (pid h t (g + 1 - sg s)) (i + 1 - si s) (j + 1 - sj s) (c + 1 - sc s) * (hs s (zz (cx h)) (fx n f) (fy n f) (fv n f) (fw n f) ↑(Numerics.ae (cq h)) ↑(g + 1 - sg s) ↑(aL (cq h) - (g + 1 - sg s)) ↑(i + 1 - si s) ↑(j + 1 - sj s) ↑(c + 1 - sc s) * W g c i j) ≠ 0 -/ exact b
      · rintro ⟨g, c, i, j⟩ a b; simp only [mem_sigma, mem_range] at a
        --> g c i j : ℕ;  a : g < aL (cq h) + 1 ∧ c < C ∧ i < D ∧ j < D  ⊢ (long)
        have := M a.1 (left_ne_zero_of_mul b); obtain ⟨k1, -, k2, k3, k4, -⟩ := hs_sup ‹s < _› (left_ne_zero_of_mul (right_ne_zero_of_mul b)); dsimp only at *
        --> b : CX f (pid h t g) i j c * (hs s (zz (cx h)) (fx n f) (fy n f) (fv n f) (fw n f) ↑(Numerics.ae (cq h)) ↑g ↑(aL (cq h) - g) ↑i ↑j ↑c * W (g + sg s - 1) (c + sc s - 1) (i + si s - 1) (j + sj s - 1)) ≠ 0
        --> this : c < C ∧ i + j + c < D;  k1 : 1 ≤ g + sg s;  k2 : 1 ≤ i + si s;  k3 : 1 ≤ j + sj s
        --> k4 : 1 ≤ c + sc s  ⊢ (long)
        rw [if_pos (by omega)]; simp only [Nat.sub_add_cancel k1, Nat.sub_add_cancel k2, Nat.sub_add_cancel k3, Nat.sub_add_cancel k4, Nat.add_sub_cancel]
def Fn (h o n s : ℕ) (x : Conf 4) : ℝ := ∑ f ∈ range 3, GF h o f s (fx n f + fv n f * (‖x 0‖⁻¹ + ‖x 1‖⁻¹) - fw n f * EL) (fy n f) (fw n f) (fw n f) x
lemma Fn_eq (o n s) {x} (r : Reg x) : Fn h o n s x = TR h o n s (x 0) (x 1) (x 2) (x 3) := by
  obtain ⟨r0, r1, r2, r3, ru⟩ := r
  --> r0 : ‖x 0‖ ≠ 0;  r1 : ‖x 1‖ ≠ 0;  r2 : ‖x 2‖ ≠ 0;  r3 : ‖x 3‖ ≠ 0;  ru : ‖x 0 - x 1‖ ≠ 0
  simp only [Fn, GF, TR, CH, map_sum, cas_mul]; rw [sum_comm]; scg t
  --> t : ℕ;  hi✝ : t ∈ range (cR h);  x✝ : t < cR h  ⊢ (long)
  calc _ = Spc h o t s ‖x 2‖ ‖x 3‖ * ∑ g ∈ range (aL (cq h) + 1), PS n (pid h t g) fun c i j => YP (cq h) o g (aL (cq h) - g) x * (Real.exp (-zz (cx h) * ‖x 0‖) * Real.exp (-zz (cx h) * ‖x 1‖)) * (‖x 0‖ ^ i / ‖x 0‖ * (‖x 1‖ ^ j / ‖x 1‖) * (‖x 0 - x 1‖ ^ c / ‖x 0 - x 1‖)) := by
        rw [gather hF hh ‹_›, ← mul_sum]; congr 1; simp only [PSm]; scg f g c i j; congr 1
        --> f : ℕ;  hi✝⁴ : f ∈ range 3;  x✝⁴ : f < 3;  g : ℕ;  hi✝³ : g ∈ range (aL (cq h) + 1)
        --> x✝³ : g < aL (cq h) + 1;  c : ℕ;  hi✝² : c ∈ range (pc (pid h t 0));  x✝² : c < pc (pid h t 0);  i : ℕ
        --> hi✝¹ : i ∈ range (pd (pid h t 0));  x✝¹ : i < pd (pid h t 0);  j : ℕ
        --> hi✝ : j ∈ range (pd (pid h t 0));  x✝ : j < pd (pid h t 0)
        --> ⊢ Kr h o (fx n f + fv n f * (‖x 0‖⁻¹ + ‖x 1‖⁻¹) - fw n f * EL) (fy n f) (fw n f) (fw n f) x g (aL (cq h) - g) i j c = ∑ s ∈ range 15, hs s (zz (cx h)) (fx n f) (fy n f) (fv n f) (fw n f) ↑(Numerics.ae (cq h)) ↑g ↑(aL (cq h) - g) ↑i ↑j ↑c * (YP (cq h) o (g + sg s - 1) (aL (cq h) - (g + sg s - 1)) x * … * (‖x 0‖ ^ (i + si s - 1) / ‖x 0‖ * (‖x 1‖ ^ (j + sj s - 1) / ‖x 1‖) * (‖x 0 - x 1‖ ^ (c + sc s - 1) / ‖x 0 - x 1‖)))
        obtain ⟨d, hd⟩ := Nat.exists_eq_add_of_le (show g ≤ aL (cq h) by omega); rw [hd, Nat.add_sub_cancel_left]
        --> d : ℕ;  hd : aL (cq h) = g + d
        --> ⊢ Kr h o … (fy n f) (fw n f) (fw n f) x g d i j c = ∑ s ∈ range 15, hs s (zz (cx h)) (fx n f) (fy n f) (fv n f) (fw n f) ↑(Numerics.ae (cq h)) ↑g ↑d ↑i ↑j ↑c * (YP (cq h) o (g + sg s - 1) (g + d - (g + sg s - 1)) x * … * …)
        rw [sum_congr rfl (g := fun s => hs s (zz (cx h)) (fx n f) (fy n f) (fv n f) (fw n f) (Numerics.ae (cq h)) g d i j c * (YP (cq h) o (g + sg s - 1) (d + 1 - sg s) x * (Real.exp (-zz (cx h) * ‖x 0‖) * Real.exp (-zz (cx h) * ‖x 1‖)) *
          (‖x 0‖ ^ (i + si s) / ‖x 0‖ ^ 2 * (‖x 1‖ ^ (j + sj s) / ‖x 1‖ ^ 2) * (‖x 0 - x 1‖ ^ (c + sc s) / ‖x 0 - x 1‖ ^ 2)))) fun s l => mul_eq_mul_left_iff.2 <| or_iff_not_imp_right.2 fun k => by
            --> l : s ∈ range 15
            --> k : ¬hs s (zz (cx h)) (fx n f) (fy n f) (fv n f) (fw n f) ↑(Numerics.ae (cq h)) ↑g ↑d ↑i ↑j ↑c = 0
            --> ⊢ … * … = YP (cq h) o (g + sg s - 1) (d + 1 - sg s) x * (Real.exp (-zz (cx h) * ‖x 0‖) * Real.exp (-zz (cx h) * ‖x 1‖)) * (‖x 0‖ ^ (i + si s) / ‖x 0‖ ^ 2 * (‖x 1‖ ^ (j + sj s) / ‖x 1‖ ^ 2) * (‖x 0 - x 1‖ ^ (c + sc s) / ‖x 0 - x 1‖ ^ 2))
            obtain ⟨k1, k0, k2, k3, k4, -⟩ := hs_sup (mem_range.1 l) k
            --> k1 : 1 ≤ g + sg s;  k0 : sg s ≤ d + 1;  k2 : 1 ≤ i + si s;  k3 : 1 ≤ j + sj s;  k4 : 1 ≤ c + sc s
            rw [pow_sub₀ _ r0 k2, pow_sub₀ _ r1 k3, pow_sub₀ _ ru k4, show g + d - (g + sg s - 1) = d + 1 - sg s by omega]; /-> ⊢ … * (‖x 0‖ ^ (i + si s) * (‖x 0‖ ^ 1)⁻¹ / ‖x 0‖ * (‖x 1‖ ^ (j + sj s) * (‖x 1‖ ^ 1)⁻¹ / ‖x 1‖) * (‖x 0 - x 1‖ ^ (c + sc s) * (‖x 0 - x 1‖ ^ 1)⁻¹ / ‖x 0 - x 1‖)) = YP (cq h) o (g + sg s - 1) (d + 1 - sg s) x * (Real.exp (-zz (cx h) * ‖x 0‖) * Real.exp (-zz (cx h) * ‖x 1‖)) * … -/ ring]
        --> ⊢ … = ∑ s ∈ range 15, … * (YP (cq h) o (g + sg s - 1) (d + 1 - sg s) x * … * (‖x 0‖ ^ (i + si s) / ‖x 0‖ ^ 2 * (‖x 1‖ ^ (j + sj s) / ‖x 1‖ ^ 2) * (‖x 0 - x 1‖ ^ (c + sc s) / ‖x 0 - x 1‖ ^ 2)))
        simp [sum_range_succ, hs, sg, si, sj, sc, Kr, hfac, ufac, pow_add]; field_simp; ring
    _ = _ := by
      simp only [Spc, sum_mul]; scg b c; rw [mul_sum]; scg g
      --> b : ℕ;  hi✝² : b ∈ range (cn h o);  x✝² : b < cn h o;  c : ℕ;  hi✝¹ : c ∈ range (cn h (1 - o))
      --> x✝¹ : c < cn h (1 - o);  g : ℕ;  hi✝ : g ∈ range (aL (cq h) + 1);  x✝ : g < aL (cq h) + 1
      --> ⊢ (Gc h o t b c * (ob (s3 s) (al (cq h) o) b ‖x 2‖ * ob (s4 s) (al (cq h) (1 - o)) c ‖x 3‖) * …) = Gc h o t b c * cas (BK (cq h) o (aM (cq h)) (So (cq h) o) g (rf n (pid h t g)) (orb (s3 s) (al (cq h) o) b) (orb (s4 s) (al (cq h) (1 - o)) c) (x 0) (x 1) (x 2) (x 3))
      obtain ⟨p1, p2, p3, -⟩ := pid_eq hF hh ‹t < _› ‹g < _›
      --> p1 : pl1 (pid h t g) = l1 (cq h) g;  p2 : pl2 (pid h t g) = l2 (cq h) g;  p3 : pz (pid h t g) = cx h
      simp only [BK, PF, RF.at, rf, ← PS_mul, YP, map_sum]; generalize PS n _ _ = w; distr; refine sum_congr rfl fun m _ => sum_congr rfl fun k _ => ?_
      --> w : ℝ;  m : ℕ;  x✝¹ : m ∈ range (2 * al (cq h) o + 1);  k : ℕ
      --> x✝ : k ∈ range (2 * al (cq h) (1 - o) + 1)  ⊢ (long)
      simp only [UP_eq (hF.2.1 h hh).1, ys_eq, OF, orb_ob _ _ _ r2, orb_ob _ _ _ r3, p1, p2, p3, l1, l2, ← Complex.ofReal_pow, mul_assoc, mul_left_comm (UU _ _ _ _ _ _) (Complex.ofReal _), mul_left_comm (yh _ _ _) (Complex.ofReal _), cas_mul]; ring
def Nl (A : Conf 4 → ℝ) : Prop := ∀ x : Conf 4, A (x ∘ ![0, 2, 1, 3]) + A (x ∘ ![1, 3, 0, 2]) = A (x ∘ ![1, 2, 0, 3]) + A (x ∘ ![0, 3, 1, 2])
lemma GF_null {o} (ho : o < 2) : (∀ x, GF h o 2 0 1 0 0 0 x = 0) ∨ cw h 3 = 0 ∧ cw h 4 = 0 ∧ Nl (GF h o 2 0 1 0 0 0) := by
  have N := hF.2.2.2.2.2.2.1 h hh
  --> N : ∀ t < cR h, ∀ g < aL (cq h) + 1, pn (pid h t g) = 0 ∨ lsum (cq h) = 0 ∧ cw h 0 = 1 ∧ cx h = 0 ∧ 0 < pc (pid h t g) ∧ 6 + pn (pid h t g) ≤ pd (pid h t g) ∧ (pw (pid h t g) ≠ 1 ∨ pn (pid h t g) = 6) ∧ ∀ b < cn h 0, ∀ c < cn h 1, b = 0 ∧ (c = 0 ∨ pw (pid h t g) = 1) ∨ gdat (cg h + t) b c = 0
  by_cases z : ∀ t < cR h, ∀ g < aL (cq h) + 1, pn (pid h t g) = 0
  --> z : ∀ t < cR h, ∀ g < aL (cq h) + 1, pn (pid h t g) = 0
  · refine .inl fun x => sum_eq_zero fun t a => mul_eq_zero_of_right _ (sum_eq_zero fun g b => ?_)
    --> x : Conf 4;  t : ℕ;  a : t ∈ range (cR h);  g : ℕ;  b : g ∈ range (aL (cq h) + 1)
    --> ⊢ ∑ c ∈ range (pc (pid h t 0)), ∑ i ∈ range (pd (pid h t 0)), ∑ j ∈ range (pd (pid h t 0)), CX 2 (pid h t g) i j c * Kr h o 1 0 0 0 x g (aL (cq h) - g) i j c = 0
    rw [mem_range] at a b; obtain ⟨-, a1, -, a2, -⟩ := hF.2.2.2.1 h hh t a g b
    --> a : t < cR h;  b : g < aL (cq h) + 1;  a1 : pL (pid h t g) = aL (cq h);  a2 : pg (pid h t g) = g
    simp [CX, half, a1, a2, show pid h t g + aL (cq h) - 2 * g = pid h t (aL (cq h) - g) by unfold pid; omega, z t a g b, z t a (aL (cq h) - g) (by omega)]
  --> z : ¬∀ t < cR h, ∀ g < aL (cq h) + 1, pn (pid h t g) = 0
  push Not at z; obtain ⟨t, a, g, b, z⟩ := z
  --> t : ℕ;  a : t < cR h;  g : ℕ;  b : g < aL (cq h) + 1;  z : pn (pid h t g) ≠ 0
  obtain ⟨l, s, x0, -⟩ := (N t a g b).resolve_left z; clear a b z
  --> l : lsum (cq h) = 0;  s : cw h 0 = 1;  x0 : cx h = 0
  obtain ⟨w3, w4⟩ := (hF.2.1 h hh).2.2.2.2.resolve_left (by norm_num [s])
  --> w3 : cw h 3 = 0;  w4 : cw h 4 = 0
  obtain ⟨l0, l1, l2, l3⟩ : aL (cq h) = 0 ∧ Numerics.ae (cq h) = 0 ∧ al (cq h) o = 0 ∧ al (cq h) (1 - o) = 0 := by unfold lsum at l; /-> l : aL (cq h) + 2 * Numerics.ae (cq h) + al (cq h) 0 + al (cq h) 1 = 0 -/ interval_cases o <;> simp <;> omega
  obtain ⟨y, hy⟩ : ∃ y, ∀ x, YP (cq h) o 0 0 x = y := ⟨YP (cq h) o 0 0 0, fun x => by simp only [YP, l1, l2, l3, UP, ys, Yg_zero, pow_zero]⟩
  suffices ∀ t < cR h, Nl fun x => Spc h o t 0 ‖x 2‖ ‖x 3‖ * PSm h t 2 (Kr h o 1 0 0 0 x) from .inr ⟨w3, w4, fun x => by simp only [GF, ← sum_add_distrib]; scg t; /-> this : ∀ t < cR h, Nl fun x => Spc h o t 0 ‖x 2‖ ‖x 3‖ * PSm h t 2 (Kr h o 1 0 0 0 x);  x : Conf 4;  hi✝ : t ∈ range (cR h)  ⊢ (long) -/ exact this t ‹_› x⟩
  intro t ht
  --> ht : t < cR h
  obtain ⟨-, a1, -, a2, -, -, -, a5, -⟩ := hF.2.2.2.1 h hh t ‹_› 0 (by omega)
  --> a1 : pL (pid h t 0) = aL (cq h);  a2 : pg (pid h t 0) = 0
  --> a5 : ps (pid h t 0) = cw h 0 * (-1) ^ Numerics.ae (cq h)
  rcases N t ‹_› 0 (by omega) with z | ⟨-, -, -, c0, d0, p6, G⟩
  --> z : pn (pid h t 0) = 0
  · simp [Nl, PSm, l0, CX, half, a1, a2, z]
  --> c0 : 0 < pc (pid h t 0);  d0 : 6 + pn (pid h t 0) ≤ pd (pid h t 0)
  --> p6 : pw (pid h t 0) ≠ 1 ∨ pn (pid h t 0) = 6
  --> G : ∀ b < cn h 0, ∀ c < cn h 1, b = 0 ∧ (c = 0 ∨ pw (pid h t 0) = 1) ∨ gdat (cg h + t) b c = 0
  have A r : ob 0 0 0 r = ∑ i ∈ range (pd (pid h t 0)), if i < 6 then oc 0 0 i * (r ^ i * Real.exp (-ze * r)) else 0 := by
    rw [cut (by omega), ← cut hF.2.2.2.2.2.1.1, ob]; scg i; /-> i : ℕ;  hi✝ : i ∈ range (no 0);  x✝ : i < no 0  ⊢ oc 0 0 i * (r ^ i * Real.exp (-ze * r) * ofac 0 0 i r) = … -/ rcases hF.2.2.2.2.2.1.2 i ‹_› with e | e <;> simp [e, ofac]
  have P x : PSm h t 2 (Kr h o 1 0 0 0 x) = y * (ob 0 0 0 ‖x 0‖ * (∑ j ∈ range (pn (pid h t 0)), vv (pid h t 0) j * (‖x 1‖ ^ j * Real.exp (-ze * ‖x 1‖))) + (∑ j ∈ range (pn (pid h t 0)), vv (pid h t 0) j * (‖x 0‖ ^ j * Real.exp (-ze * ‖x 0‖))) * ob 0 0 0 ‖x 1‖) := by
    rw [A, A, ← cut (show pn (pid h t 0) ≤ pd (pid h t 0) by omega), ← cut (show pn (pid h t 0) ≤ pd (pid h t 0) by omega), sum_mul_sum, sum_mul_sum, PSm, l0, sum_range_one, sum_eq_single_of_mem 0 (mem_range.2 c0) fun c _ e => by simp [CX, half, e]]
    simp only [← sum_add_distrib, mul_sum]; scg i j
    --> i : ℕ;  hi✝¹ : i ∈ range (pd (pid h t 0));  x✝¹ : i < pd (pid h t 0);  j : ℕ
    --> hi✝ : j ∈ range (pd (pid h t 0));  x✝ : j < pd (pid h t 0)
    --> ⊢ CX 2 (pid h t 0) i j 0 * Kr h o 1 0 0 0 x 0 (0 - 0) i j 0 = y * (((if i < 6 then oc 0 0 i * (‖x 0‖ ^ i * Real.exp (-ze * ‖x 0‖)) else 0) * if j < pn (pid h t 0) then … else 0) + (if i < pn (pid h t 0) then vv (pid h t 0) i * (‖x 0‖ ^ i * Real.exp (-ze * ‖x 0‖)) else 0) * if j < 6 then oc 0 0 j * (‖x 1‖ ^ j * Real.exp (-ze * ‖x 1‖)) else 0)
    simp only [CX, half, a1, a2, a5, l0, l1, s, Kr, Nat.sub_self, hy, x0, zz, if_true, lt_irrefl, if_false, true_and, add_zero, mul_zero, Nat.sub_zero]; split_ifs <;> first | omega | ring
  let w r := ∑ b ∈ range (cn h 0), ∑ c ∈ range (cn h 1), gdat (cg h + t) b c * ob 0 0 c r
  have S r u : Spc h o t 0 r u = if o = 0 then ob 0 0 0 r * w u else ob 0 0 0 u * w r := by
    rw [Spc, l2, l3]; interval_cases o <;> simp only [w, Gc, mul_sum, if_true, one_ne_zero, if_false, Nat.reduceSub, s3_0, s4_0]
    on_goal 2 => rw [sum_comm]
    --> ho : 0 < 2;  l2 : al (cq h) 0 = 0;  l3 : al (cq h) (1 - 0) = 0
    --> hy : ∀ (x : Conf 4), YP (cq h) 0 0 0 x = y;  P : ∀ (x : Conf 4), PSm h t 2 (Kr h 0 1 0 0 0 x) = …
    --> ⊢ ∑ x ∈ range (cn h 0), ∑ c ∈ range (cn h 1), gdat (cg h + t) x c * (ob 0 0 x r * ob 0 0 c u) = ∑ x ∈ range (cn h 0), ∑ i ∈ range (cn h 1), ob 0 0 0 r * (gdat (cg h + t) x i * ob 0 0 i u)
    all_goals scg b c; rcases G b ‹_› c ‹_› with ⟨e, -⟩ | e <;> rw [e] <;> ring
  intro x; simp only [S, P, Function.comp, Matrix.cons_val]
  --> x : Conf 4  ⊢ (long)
  by_cases q : pw (pid h t 0) = 1
  --> q : pw (pid h t 0) = 1  ⊢ (long)
  · have V r : ∑ j ∈ range (pn (pid h t 0)), vv (pid h t 0) j * (r ^ j * Real.exp (-ze * r)) = ob 0 0 0 r := by rw [A, cut (by omega), p6.neg_resolve_left q]; /-> ⊢ ∑ j ∈ range 6, … = ∑ i ∈ range 6, oc 0 0 i * (r ^ i * Real.exp (-ze * r)) -/ simp [vv, q]
    simp only [V]; split_ifs <;> ring
  --> q : ¬pw (pid h t 0) = 1  ⊢ (long)
  have W r : w r = (∑ b ∈ range (cn h 0), ∑ c ∈ range (cn h 1), gdat (cg h + t) b c) * ob 0 0 0 r := by
    simp only [w, sum_mul]; scg b c; rcases G b ‹_› c ‹_› with ⟨-, e⟩ | e; rw [e.resolve_right q]; /-> b : ℕ;  hi✝¹ : b ∈ range (cn h 0);  x✝¹ : b < cn h 0;  c : ℕ;  hi✝ : c ∈ range (cn h 1);  x✝ : c < cn h 1;  e : gdat (cg h + t) b c = 0  ⊢ gdat (cg h + t) b c * ob 0 0 c r = gdat (cg h + t) b c * ob 0 0 0 r -/ simp [e]
  simp only [W]; split_ifs <;> ring
end FS
end

/-! The Feshbach-Schur inequality for trial functions that are sums over pairs, and the sums over spin. -/
noncomputable section
open MeasureTheory Filter Topology Finset
namespace FS
/-- The six pairs, each followed by its two spectators. -/
def sig : Fin 6 → Fin 4 → Fin 4 := ![![0, 2, 1, 3], ![1, 2, 0, 3], ![0, 3, 1, 2], ![1, 3, 0, 2], ![0, 1, 2, 3], ![2, 3, 0, 1]]
def sigP (e : Fin 6) : Equiv.Perm (Fin 4) := Equiv.ofBijective (sig e) (by revert e; /-> ⊢ ∀ (e : Fin 6), Function.Bijective (sig e) -/ decide)
def spin (w : ℕ → ℝ) : Fin 6 → ℝ := ![w 2, -w 2, -w 2, w 2, w 3, w 4]
def Par (w : ℕ → ℝ) (A : Conf 4 → ℝ) : Prop := (∀ x : Conf 4, A (x ∘ ![1, 0, 2, 3]) = w 0 * A x) ∧ ∀ x : Conf 4, A (x ∘ ![0, 1, 3, 2]) = w 1 * A x
def SpinOK (w : ℕ → ℝ) : Prop := w 0 * w 0 = 1 ∧ w 1 * w 1 = 1 ∧ (w 0 = -1 ∧ w 1 = -1 ∨ w 3 = 0 ∧ w 4 = 0)
def sw : Fin 2 → Fin 2 → Fin 4 → Fin 4 := ![![id, ![0, 1, 3, 2]], ![![1, 0, 2, 3], ![1, 0, 2, 3] ∘ ![0, 1, 3, 2]]]
variable {w v : ℕ → ℝ} {A B : Conf 4 → ℝ}
lemma Par.at (h : Par w A) (x : Conf 4) (s p : Fin 4 → Fin 4) (a b : Fin 2) (e : s = p ∘ sw a b) : A (x ∘ s) = w 0 ^ a.1 * w 1 ^ b.1 * A (x ∘ p) := by
  rw [e, ← Function.comp_assoc]; generalize x ∘ p = y
  --> y : Fin 4 → Space  ⊢ A (y ∘ sw a b) = w 0 ^ ↑a * w 1 ^ ↑b * A y
  fin_cases a <;> fin_cases b <;> simp [sw, ← Function.comp_assoc, h.1, h.2]; /-> e : s = p ∘ sw ((fun i => i) ⟨1, ⋯⟩) ((fun i => i) ⟨1, ⋯⟩)  ⊢ w 1 * (w 0 * A y) = w 0 * w 1 * A y -/ ring
def IB (A B : Conf 4 → ℝ) (k : Fin 4 → Fin 4) : ℝ := ∫ x : Conf 4, A x * B (x ∘ k)
lemma IB_perm (A B : Conf 4 → ℝ) {p : Fin 4 → Fin 4} (h : p.Bijective) (k) : ∫ x : Conf 4, A (x ∘ p) * B (x ∘ p ∘ k) = IB A B k := int_perm (Equiv.ofBijective p h) fun x => A x * B (x ∘ k)
lemma spin_sum (hw : SpinOK w) (hv : SpinOK v) (a : Par w A) (b : Par v B) : ∑ e, ∑ f, spin w e * spin v f * ∫ x : Conf 4, A (x ∘ sig e) * B (x ∘ sig f) =
    (4 * w 2 * v 2 + w 3 * v 3 + w 4 * v 4) * IB A B ![0, 1, 2, 3] + 4 * (w 2 * (v 3 + w 0 * w 1 * v 4) + v 2 * (w 3 + v 0 * v 1 * w 4) - w 2 * v 2 * (w 0 * v 0 + w 1 * v 1)) * IB A B ![0, 2, 1, 3]
    + (4 * w 2 * v 2 + w 3 * v 4 + w 4 * v 3) * IB A B ![2, 3, 0, 1] := by
  have key (s t p k : Fin 4 → Fin 4) (i j m n : Fin 2) (h : p.Bijective ∧ s = p ∘ sw i j ∧ t = (p ∘ k) ∘ sw m n) :
      ∫ x : Conf 4, A (x ∘ s) * B (x ∘ t) = w 0 ^ i.1 * w 1 ^ j.1 * (v 0 ^ m.1 * v 1 ^ n.1) * IB A B k := by
    rw [← IB_perm A B h.1, ← integral_const_mul]; /-> ⊢ … = ∫ (a : Conf 4), … * (A (a ∘ p) * B (a ∘ p ∘ k)) -/ exact integral_congr_ae (ae_of_all _ fun x => by simp only [a.at x _ _ _ _ h.2.1, b.at x _ _ _ _ h.2.2]; /-> x : Conf 4  ⊢ w 0 ^ ↑i * w 1 ^ ↑j * A (x ∘ p) * (v 0 ^ ↑m * v 1 ^ ↑n * B (x ∘ p ∘ k)) = … * (A (x ∘ p) * B (x ∘ p ∘ k)) -/ ring)
  simp only [Fin.sum_univ_six, sig, spin, Matrix.cons_val]
  simp only [key ![0, 2, 1, 3] ![0, 2, 1, 3] ![0, 2, 1, 3] ![0, 1, 2, 3] 0 0 0 0 (by decide), key ![0, 2, 1, 3] ![1, 2, 0, 3] ![2, 0, 1, 3] ![0, 2, 1, 3] 1 0 1 0 (by decide),
    key ![0, 2, 1, 3] ![0, 3, 1, 2] ![0, 2, 3, 1] ![0, 2, 1, 3] 0 1 0 1 (by decide), key ![0, 2, 1, 3] ![1, 3, 0, 2] ![0, 2, 1, 3] ![2, 3, 0, 1] 0 0 0 0 (by decide),
    key ![0, 2, 1, 3] ![0, 1, 2, 3] ![0, 2, 1, 3] ![0, 2, 1, 3] 0 0 0 0 (by decide), key ![0, 2, 1, 3] ![2, 3, 0, 1] ![2, 0, 3, 1] ![0, 2, 1, 3] 1 1 0 0 (by decide),
    key ![1, 2, 0, 3] ![0, 2, 1, 3] ![2, 1, 0, 3] ![0, 2, 1, 3] 1 0 1 0 (by decide), key ![1, 2, 0, 3] ![1, 2, 0, 3] ![1, 2, 0, 3] ![0, 1, 2, 3] 0 0 0 0 (by decide),
    key ![1, 2, 0, 3] ![0, 3, 1, 2] ![1, 2, 0, 3] ![2, 3, 0, 1] 0 0 0 0 (by decide), key ![1, 2, 0, 3] ![1, 3, 0, 2] ![1, 2, 3, 0] ![0, 2, 1, 3] 0 1 0 1 (by decide),
    key ![1, 2, 0, 3] ![0, 1, 2, 3] ![1, 2, 0, 3] ![0, 2, 1, 3] 0 0 1 0 (by decide), key ![1, 2, 0, 3] ![2, 3, 0, 1] ![2, 1, 3, 0] ![0, 2, 1, 3] 1 1 0 1 (by decide),
    key ![0, 3, 1, 2] ![0, 2, 1, 3] ![0, 3, 2, 1] ![0, 2, 1, 3] 0 1 0 1 (by decide), key ![0, 3, 1, 2] ![1, 2, 0, 3] ![0, 3, 1, 2] ![2, 3, 0, 1] 0 0 0 0 (by decide),
    key ![0, 3, 1, 2] ![0, 3, 1, 2] ![0, 3, 1, 2] ![0, 1, 2, 3] 0 0 0 0 (by decide), key ![0, 3, 1, 2] ![1, 3, 0, 2] ![3, 0, 1, 2] ![0, 2, 1, 3] 1 0 1 0 (by decide),
    key ![0, 3, 1, 2] ![0, 1, 2, 3] ![0, 3, 1, 2] ![0, 2, 1, 3] 0 0 0 1 (by decide), key ![0, 3, 1, 2] ![2, 3, 0, 1] ![3, 0, 2, 1] ![0, 2, 1, 3] 1 1 1 0 (by decide),
    key ![1, 3, 0, 2] ![0, 2, 1, 3] ![1, 3, 0, 2] ![2, 3, 0, 1] 0 0 0 0 (by decide), key ![1, 3, 0, 2] ![1, 2, 0, 3] ![1, 3, 2, 0] ![0, 2, 1, 3] 0 1 0 1 (by decide),
    key ![1, 3, 0, 2] ![0, 3, 1, 2] ![3, 1, 0, 2] ![0, 2, 1, 3] 1 0 1 0 (by decide), key ![1, 3, 0, 2] ![1, 3, 0, 2] ![1, 3, 0, 2] ![0, 1, 2, 3] 0 0 0 0 (by decide),
    key ![1, 3, 0, 2] ![0, 1, 2, 3] ![1, 3, 0, 2] ![0, 2, 1, 3] 0 0 1 1 (by decide), key ![1, 3, 0, 2] ![2, 3, 0, 1] ![3, 1, 2, 0] ![0, 2, 1, 3] 1 1 1 1 (by decide),
    key ![0, 1, 2, 3] ![0, 2, 1, 3] ![0, 1, 2, 3] ![0, 2, 1, 3] 0 0 0 0 (by decide), key ![0, 1, 2, 3] ![1, 2, 0, 3] ![1, 0, 2, 3] ![0, 2, 1, 3] 1 0 0 0 (by decide),
    key ![0, 1, 2, 3] ![0, 3, 1, 2] ![0, 1, 3, 2] ![0, 2, 1, 3] 0 1 0 0 (by decide), key ![0, 1, 2, 3] ![1, 3, 0, 2] ![1, 0, 3, 2] ![0, 2, 1, 3] 1 1 0 0 (by decide),
    key ![0, 1, 2, 3] ![0, 1, 2, 3] ![0, 1, 2, 3] ![0, 1, 2, 3] 0 0 0 0 (by decide), key ![0, 1, 2, 3] ![2, 3, 0, 1] ![0, 1, 2, 3] ![2, 3, 0, 1] 0 0 0 0 (by decide),
    key ![2, 3, 0, 1] ![0, 2, 1, 3] ![2, 3, 0, 1] ![0, 2, 1, 3] 0 0 1 1 (by decide), key ![2, 3, 0, 1] ![1, 2, 0, 3] ![2, 3, 1, 0] ![0, 2, 1, 3] 0 1 1 1 (by decide),
    key ![2, 3, 0, 1] ![0, 3, 1, 2] ![3, 2, 0, 1] ![0, 2, 1, 3] 1 0 1 1 (by decide), key ![2, 3, 0, 1] ![1, 3, 0, 2] ![3, 2, 1, 0] ![0, 2, 1, 3] 1 1 1 1 (by decide),
    key ![2, 3, 0, 1] ![0, 1, 2, 3] ![2, 3, 0, 1] ![2, 3, 0, 1] 0 0 0 0 (by decide), key ![2, 3, 0, 1] ![2, 3, 0, 1] ![2, 3, 0, 1] ![0, 1, 2, 3] 0 0 0 0 (by decide)]
  simp only [Fin.val_zero, Fin.val_one]
  have c {w} (h : SpinOK w) : w 0 = -1 ∧ w 1 = -1 ∨ (w 0 = 1 ∧ w 1 = 1 ∨ w 0 = 1 ∧ w 1 = -1 ∨ w 0 = -1 ∧ w 1 = 1) ∧ w 3 = 0 ∧ w 4 = 0 := by
    simp only [SpinOK, mul_self_eq_one_iff] at h; /-> h : (w 0 = 1 ∨ w 0 = -1) ∧ (w 1 = 1 ∨ w 1 = -1) ∧ (w 0 = -1 ∧ w 1 = -1 ∨ w 3 = 0 ∧ w 4 = 0) -/ tauto
  clear key
  rcases c hw with h | ⟨h | h | h, h'⟩ <;> rcases c hv with k | ⟨k | k | k, k'⟩ <;> simp only [*] <;> ring
lemma spin_anti (hw : SpinOK w) (a : Par w A) : Anti 2 fun x => ∑ e, spin w e * A (x ∘ sig e) := by
  have s (x : Conf 4) (σ : Equiv.Perm (Fin 4)) (a b c d : Fin 4) : (x ∘ σ) ∘ ![a, b, c, d] = x ∘ ![σ a, σ b, σ c, σ d] := by funext i; /-> i : Fin (Nat.succ 0).succ.succ.succ  ⊢ ((x ∘ ⇑σ) ∘ ![a, b, c, d]) i = (x ∘ ![σ a, σ b, σ c, σ d]) i -/ fin_cases i <;> rfl
  refine anti4 (fun x => ?_) (fun x => ?_) <;> simp only [Fin.sum_univ_six, sig, spin, Matrix.cons_val, s, Equiv.swap_apply_def, Fin.reduceEq, if_true, if_false]
  --> x : Conf 4
  --> ⊢ w 2 * A (x ∘ ![1, 2, 0, 3]) + -w 2 * A (x ∘ ![0, 2, 1, 3]) + -w 2 * A (x ∘ ![1, 3, 0, 2]) + w 2 * A (x ∘ ![0, 3, 1, 2]) + w 3 * A (x ∘ ![1, 0, 2, 3]) + w 4 * A (x ∘ ![2, 3, 1, 0]) = -(w 2 * A (x ∘ ![0, 2, 1, 3]) + -w 2 * A (x ∘ ![1, 2, 0, 3]) + -w 2 * A (x ∘ ![0, 3, 1, 2]) + w 2 * A (x ∘ ![1, 3, 0, 2]) + w 3 * A (x ∘ ![0, 1, 2, 3]) + w 4 * A (x ∘ ![2, 3, 0, 1]))
  · rw [a.at x ![1, 0, 2, 3] ![0, 1, 2, 3] 1 0 (by decide), a.at x ![2, 3, 1, 0] ![2, 3, 0, 1] 0 1 (by decide)]; /-> ⊢ … + w 3 * (w 0 ^ ↑1 * w 1 ^ ↑0 * A (x ∘ ![0, 1, 2, 3])) + w 4 * (w 0 ^ ↑0 * w 1 ^ ↑1 * A (x ∘ ![2, 3, 0, 1])) = … -/ rcases hw.2.2 with h | h <;> simp [h] <;> ring
  --> x : Conf 4
  --> ⊢ w 2 * A (x ∘ ![0, 3, 1, 2]) + -w 2 * A (x ∘ ![1, 3, 0, 2]) + -w 2 * A (x ∘ ![0, 2, 1, 3]) + w 2 * A (x ∘ ![1, 2, 0, 3]) + w 3 * A (x ∘ ![0, 1, 3, 2]) + w 4 * A (x ∘ ![3, 2, 0, 1]) = -(w 2 * A (x ∘ ![0, 2, 1, 3]) + -w 2 * A (x ∘ ![1, 2, 0, 3]) + -w 2 * A (x ∘ ![0, 3, 1, 2]) + w 2 * A (x ∘ ![1, 3, 0, 2]) + w 3 * A (x ∘ ![0, 1, 2, 3]) + w 4 * A (x ∘ ![2, 3, 0, 1]))
  · rw [a.at x ![0, 1, 3, 2] ![0, 1, 2, 3] 0 1 (by decide), a.at x ![3, 2, 0, 1] ![2, 3, 0, 1] 1 0 (by decide)]; /-> ⊢ … + w 3 * (w 0 ^ ↑0 * w 1 ^ ↑1 * A (x ∘ ![0, 1, 2, 3])) + w 4 * (w 0 ^ ↑1 * w 1 ^ ↑0 * A (x ∘ ![2, 3, 0, 1])) = … -/ rcases hw.2.2 with h | h <;> simp [h] <;> ring

/-- For each pair: its part of the trial state, its approximation to the whole state, and its residual. -/
abbrev Tri := Fin 6 → HN 4 × HN 4 × HL (Conf 4)
def We (e : Fin 6) := WW (sig e 0) (sig e 1)
def H0 (Z E : ℝ) : HN 4 →ₗ[ℝ] HN 4 →ₗ[ℝ] ℝ := ∑ i, hh Z i + (-E) • NN
lemma H0_apply (Z E f g) : H0 Z E f g = ∑ i, hh Z i f g - E * NN f g := by simp only [H0, LinearMap.add_apply, LinearMap.sum_apply, LinearMap.smul_apply, smul_eq_mul]; /-> ⊢ ∑ d, ((hh Z d) f) g + -E * (NN f) g = ∑ d, ((hh Z d) f) g - E * (NN f) g -/ ring
def Psi : Tri →ₗ[ℝ] HN 4 := ∑ e, .fst ℝ _ _ ∘ₗ LinearMap.proj e
lemma Psi_apply (v : Tri) : Psi v = ∑ e, (v e).1 := by simp [Psi]
def Solves (Z E : ℝ) : Submodule ℝ Tri where
  carrier := {v | Anti 2 (Psi v).1 ∧ ∀ u, H0 Z E (Psi v) u + ∑ e, We e (v e).2.1 u = ∑ e, inner ℝ (v e).2.2 (j0 eN u)}
  zero_mem' := by simp [Anti]
  add_mem' h k := ⟨fun i j a b x => by simp [h.1 i j a b, k.1 i j a b, add_comm], fun u => by simp [inner_add_left, sum_add_distrib]; /-> ⊢ ((H0 Z E) (Psi a✝)) u + ((H0 Z E) (Psi b✝)) u + (∑ x, ((We x) (a✝ x).2.1) u + ∑ x, ((We x) (b✝ x).2.1) u) = ∑ x, inner ℝ (a✝ x).2.2 ((j0 eN) u) + ∑ x, inner ℝ (b✝ x).2.2 ((j0 eN) u) -/ linarith [h.2 u, k.2 u]⟩
  smul_mem' c _ h := ⟨fun i j a b x => by simp [h.1 i j a b], fun u => by simp [inner_smul_left, ← mul_sum, ← h.2 u]; /-> ⊢ c * ((H0 Z E) (Psi x✝)) u + c * ∑ i, ((We i) (x✝ i).2.1) u = c * (((H0 Z E) (Psi x✝)) u + ∑ i, ((We i) (x✝ i).2.1) u) -/ ring⟩
lemma En_eq (Z E f) : En Z f - E * NN f f = H0 Z E f f + ∑ e, We e f f := by
  simp only [En, H0_apply, Fin.sum_univ_four, Fin.sum_univ_six, We, sig, Matrix.cons_val, show Iio (0 : Fin 4) = ∅ from rfl, show Iio (1 : Fin 4) = {0} from rfl, show Iio (2 : Fin 4) = {0, 1} from rfl, show Iio (3 : Fin 4) = {0, 1, 2} from rfl]
  --> ⊢ ((hh Z 0) f) f + ∑ x ∈ ∅, ((WW 0 x) f) f + (((hh Z 1) f) f + ∑ x ∈ {0}, ((WW 1 x) f) f) + (((hh Z 2) f) f + ∑ x ∈ {0, 1}, ((WW 2 x) f) f) + (((hh Z 3) f) f + ∑ x ∈ {0, 1, 2}, ((WW 3 x) f) f) - E * (NN f) f = ((hh Z 0) f) f + ((hh Z 1) f) f + ((hh Z 2) f) f + ((hh Z 3) f) f - E * (NN f) f + (((WW 0 2) f) f + ((WW 1 2) f) f + ((WW 0 3) f) f + ((WW 1 3) f) f + ((WW 0 1) f) f + ((WW 2 3) f) f)
  simp [WW_comm (1 : Fin 4) 0, WW_comm (2 : Fin 4) 0, WW_comm (3 : Fin 4) 0, WW_comm (2 : Fin 4) 1, WW_comm (3 : Fin 4) 1, WW_comm (3 : Fin 4) 2]; /-> ⊢ ((hh Z 0) f) f + (((hh Z 1) f) f + ((WW 0 1) f) f) + (((hh Z 2) f) f + (((WW 0 2) f) f + ((WW 1 2) f) f)) + (((hh Z 3) f) f + (((WW 0 3) f) f + (((WW 1 3) f) f + ((WW 2 3) f) f))) - E * (NN f) f = … -/ ring
lemma young (r : HL (Conf 4)) (f : HN 4) {k : ℝ} (h : 0 < k) : |inner ℝ r (j0 eN f)| ≤ k * NN f f + 1 / (4 * k) * inner ℝ r r := by
  refine (abs_real_inner_le_norm _ _).trans (sub_nonneg.1 ?_); rw [NN, bf_apply, real_inner_self_eq_norm_sq, real_inner_self_eq_norm_sq]
  --> ⊢ 0 ≤ k * ‖(j0 eN) f‖ ^ 2 + 1 / (4 * k) * ‖r‖ ^ 2 - ‖r‖ * ‖(j0 eN) f‖
  exact (show 0 ≤ (2 * k * ‖j0 eN f‖ - ‖r‖) ^ 2 / (4 * k) by positivity).trans_eq (by field_simp; /-> ⊢ (2 * k * ‖(j0 eN) f‖ - ‖r‖) ^ 2 = k ^ 2 * ‖(j0 eN) f‖ ^ 2 * 4 + ‖r‖ ^ 2 - k * ‖(j0 eN) f‖ * ‖r‖ * 4 -/ ring)
lemma sq_sub (B : HN 4 →ₗ[ℝ] HN 4 →ₗ[ℝ] ℝ) (s : ∀ f g, B f g = B g f) (f g) : B (f - g) (f - g) = B f f - 2 * B g f + B g g := by simp only [map_sub, LinearMap.sub_apply, s f g]; /-> ⊢ (B f) f - (B g) f - ((B g) f - (B g) g) = (B f) f - 2 * (B g) f + (B g) g -/ ring
/-- The Schur complement, as a quadratic form. -/
def Schur (k g : ℝ) (v : Tri) : ℝ := ∑ e, (We e (v e).2.1 (Psi v) - We e (v e).2.1 (v e).2.1 - k * NN (Psi v - (v e).2.1) (Psi v - (v e).2.1) + inner ℝ (v e).2.2 (j0 eN (v e).2.1) - (1 / (4 * k) + 6 / g) * inner ℝ (v e).2.2 (v e).2.2)
theorem feshbach {Z E k g : ℝ} (hZ : 0 < Z) (hk : 0 < k) (hg : 0 < g) (eg : g = -(85 / 72) * Z ^ 2 - E) (T : (Fin 16 → ℝ) →ₗ[ℝ] Tri) (m : ∀ t, T t ∈ Solves Z E) (p : ∀ t ≠ 0, 0 < Schur k g (T t)) :
    EnergyAtLeast 4 2 [(Z, !₂[0, 0, 0])] E := by
  obtain ⟨ℓ, gp⟩ := gap4 hZ
  --> ℓ : ↥(HN 4) →ₗ[ℝ] Fin 4 × Fin 4 → ℝ
  --> gp : ∀ (f : ↥(HN 4)), Anti 2 ↑f → ℓ f = 0 → -(85 / 72) * Z ^ 2 * (NN f) f ≤ ∑ i, ((hh Z i) f) f
  have key (f : HN 4) (a : Anti 2 f.1) (t) (e : ℓ (Psi (T t)) = ℓ f) : Schur k g (T t) ≤ En Z f - E * NN f f := by
    obtain ⟨b, s⟩ := m t; generalize T t = v at *
    --> v : Tri;  e : ℓ (Psi v) = ℓ f;  b : Anti 2 ↑(Psi v)
    --> s : ∀ (u : ↥(HN 4)), ((H0 Z E) (Psi v)) u + ∑ e, ((We e) (v e).2.1) u = ∑ e, inner ℝ (v e).2.2 ((j0 eN) u)
    --> ⊢ Schur k g v ≤ En Z f - E * (NN f) f
    have G : g * NN (f - Psi v) (f - Psi v) ≤ H0 Z E (f - Psi v) (f - Psi v) := by
      rw [H0_apply, eg]; /-> ⊢ (-(85 / 72) * Z ^ 2 - E) * (NN (f - Psi v)) (f - Psi v) ≤ ∑ i, ((hh Z i) (f - Psi v)) (f - Psi v) - E * (NN (f - Psi v)) (f - Psi v) -/ linarith [gp (f - Psi v) (fun i j p q x => by simp [a i j p q, b i j p q]; ring) (by rw [map_sub, e, sub_self])]
    rw [sq_sub (H0 Z E) fun f g => by simp only [H0_apply, hh_symm Z _ f, NN_symm f]] at G
    --> G : g * (NN (f - Psi v)) (f - Psi v) ≤ ((H0 Z E) f) f - 2 * ((H0 Z E) (Psi v)) f + ((H0 Z E) (Psi v)) (Psi v)
    refine (sum_le_sum (g := fun e => We e f f + g / 6 * NN (f - Psi v) (f - Psi v) + 2 * (inner ℝ (v e).2.2 (j0 eN f) - We e (v e).2.1 f) - (inner ℝ (v e).2.2 (j0 eN (Psi v)) - We e (v e).2.1 (Psi v))) fun e _ => ?_).trans ?_
    --> e : Fin 6;  x✝ : e ∈ univ
    --> ⊢ ((We e) (v e).2.1) (Psi v) - ((We e) (v e).2.1) (v e).2.1 - k * (NN (Psi v - (v e).2.1)) (Psi v - (v e).2.1) + inner ℝ (v e).2.2 ((j0 eN) (v e).2.1) - (1 / (4 * k) + 6 / g) * inner ℝ (v e).2.2 (v e).2.2 ≤ ((We e) f) f + g / 6 * (NN (f - Psi v)) (f - Psi v) + 2 * (inner ℝ (v e).2.2 ((j0 eN) f) - ((We e) (v e).2.1) f) - (inner ℝ (v e).2.2 ((j0 eN) (Psi v)) - ((We e) (v e).2.1) (Psi v))
    · have a := (abs_le.1 (young (v e).2.2 (Psi v - (v e).2.1) hk)).1; have b := (abs_le.1 (young (v e).2.2 (f - Psi v) (show 0 < g / 12 by positivity))).1
      --> a : -(k * (NN (Psi v - (v e).2.1)) (Psi v - (v e).2.1) + 1 / (4 * k) * inner ℝ (v e).2.2 (v e).2.2) ≤ inner ℝ (v e).2.2 ((j0 eN) (Psi v - (v e).2.1))
      --> b : -(g / 12 * (NN (f - Psi v)) (f - Psi v) + 1 / (4 * (g / 12)) * inner ℝ (v e).2.2 (v e).2.2) ≤ inner ℝ (v e).2.2 ((j0 eN) (f - Psi v))
      have c : 0 ≤ We e _ _ := WW_pos _ _ (f - (v e).2.1)
      --> c : 0 ≤ ((We e) (f - (v e).2.1)) (f - (v e).2.1)
      rw [sq_sub (We e) (WW_symm _ _)] at c; rw [map_sub (j0 eN), inner_sub_right] at a b
      --> a : … ≤ inner ℝ (v e).2.2 ((j0 eN) (Psi v)) - inner ℝ (v e).2.2 ((j0 eN) (v e).2.1)
      --> b : … ≤ inner ℝ (v e).2.2 ((j0 eN) f) - inner ℝ (v e).2.2 ((j0 eN) (Psi v))
      --> c : 0 ≤ ((We e) f) f - 2 * ((We e) (v e).2.1) f + ((We e) (v e).2.1) (v e).2.1
      linear_combination a + 2 * b + c
    --> ⊢ ∑ i, (((We i) f) f + g / 6 * (NN (f - Psi v)) (f - Psi v) + 2 * (inner ℝ (v i).2.2 ((j0 eN) f) - ((We i) (v i).2.1) f) - (inner ℝ (v i).2.2 ((j0 eN) (Psi v)) - ((We i) (v i).2.1) (Psi v))) ≤ En Z f - E * (NN f) f
    simp only [En_eq, sum_add_distrib, sum_sub_distrib, ← mul_sum, sum_const, card_univ, Fintype.card_fin, nsmul_eq_mul]; push_cast; /-> ⊢ ∑ x, ((We x) f) f + g / 6 * (6 * (NN (f - Psi v)) (f - Psi v)) + 2 * (∑ x, inner ℝ (v x).2.2 ((j0 eN) f) - ∑ x, ((We x) (v x).2.1) f) - (∑ x, inner ℝ (v x).2.2 ((j0 eN) (Psi v)) - ∑ x, ((We x) (v x).2.1) (Psi v)) ≤ ((H0 Z E) f) f + ∑ x, ((We x) f) f -/ linarith [s f, s (Psi v)]
  have sur := (LinearMap.injective_iff_surjective_of_finrank_eq_finrank (f := ℓ ∘ₗ Psi ∘ₗ T) (by simp)).1 ((injective_iff_map_eq_zero _).2 fun t e => by
    --> t : Fin 16 → ℝ;  e : (ℓ ∘ₗ Psi ∘ₗ T) t = 0  ⊢ t = 0
    by_contra n; /-> n : ¬t = 0  ⊢ False -/ simpa [En] using (p t n).trans_le (key 0 (by simp [Anti]) t (by simpa using e)))
  --> sur : Function.Surjective ⇑(ℓ ∘ₗ Psi ∘ₗ T)
  refine lower_of fun f a => ?_
  --> f : ↥(HN 4);  a : Anti 2 ↑f  ⊢ E * (NN f) f ≤ En Z f
  obtain ⟨t, e⟩ := sur (ℓ f)
  --> t : Fin 16 → ℝ;  e : (ℓ ∘ₗ Psi ∘ₗ T) t = ℓ f
  refine sub_nonneg.1 (le_trans ?_ (key f a t e))
  --> ⊢ 0 ≤ Schur k g (T t)
  by_cases n : t = 0; simp [n, Schur]; /-> n : ¬t = 0 -/ exact (p t n).le
def Ve (e : Fin 6) : HN 4 →ₗ[ℝ] HN 4 →ₗ[ℝ] ℝ := VV (sig e 0) + VV (sig e 1)
lemma Ve_symm (e f g) : Ve e f g = Ve e g f := congrArg₂ (· + ·) (jM_symm (sgi _) f g) (jM_symm (sgi _) f g)
def He (Z E : ℝ) (e : Fin 6) : HN 4 →ₗ[ℝ] HN 4 →ₗ[ℝ] ℝ := hh Z (sig e 0) + hh Z (sig e 1) + (-E) • NN
lemma He_apply (Z E e f g) : He Z E e f g = hh Z (sig e 0) f g + hh Z (sig e 1) f g - E * NN f g := by simp only [He, LinearMap.add_apply, LinearMap.smul_apply, smul_eq_mul]; /-> ⊢ … + -E * (NN f) g = ((hh Z (sig e 0)) f) g + ((hh Z (sig e 1)) f) g - E * (NN f) g -/ ring
theorem rayleigh {Z E U k a b : ℝ} (hk : 0 < k) (ha : 0 < a) (eb : b = 1 / (4 * a) + a * E) {v : Tri} (m : v ∈ Solves Z E)
    (l : (E - U - 3 * a * E) * NN (Psi v) (Psi v) + ∑ e, ((1 - 3 * a) * We e (v e).2.1 (Psi v) - We e (v e).2.1 (v e).2.1 + a * (He Z E e (v e).2.1 (v e).2.1 - 2 * He Z E e (v e).2.1 (Psi v))
      + a * Z * (Ve e (Psi v) (Psi v) - 2 * Ve e (v e).2.1 (Psi v) + Ve e (v e).2.1 (v e).2.1) + (b + (1 + 3 * a) * k) * NN (Psi v - (v e).2.1) (Psi v - (v e).2.1) + (1 + 3 * a) * (inner ℝ (v e).2.2 (j0 eN (v e).2.1) + 1 / (4 * k) * inner ℝ (v e).2.2 (v e).2.2)) < 0) :
    ¬EnergyAtLeast 4 2 [(Z, !₂[0, 0, 0])] U := by
  refine upper_of _ m.1 (sub_neg.1 (lt_of_le_of_lt (le_trans (le_of_eq ?_) (add_le_add le_rfl (sum_le_sum (f := fun e => We e (Psi v) (Psi v) - a * He Z E e (Psi v) (Psi v) + (1 + 3 * a) * (inner ℝ (v e).2.2 (j0 eN (Psi v)) - We e (v e).2.1 (Psi v))) fun e _ => ?_))) l))
  --> ⊢ En Z (Psi v) - U * (NN (Psi v)) (Psi v) = (E - U - 3 * a * E) * (NN (Psi v)) (Psi v) + ∑ i, (((We i) (Psi v)) (Psi v) - a * ((He Z E i) (Psi v)) (Psi v) + (1 + 3 * a) * (inner ℝ (v i).2.2 ((j0 eN) (Psi v)) - ((We i) (v i).2.1) (Psi v)))
  · have : ∑ e, He Z E e (Psi v) (Psi v) = 3 * H0 Z E (Psi v) (Psi v) - 3 * E * NN (Psi v) (Psi v) := by simp only [He_apply, H0_apply, Fin.sum_univ_four, Fin.sum_univ_six, sig, Matrix.cons_val]; ring
    simp only [sum_add_distrib, sum_sub_distrib, ← mul_sum, this]; /-> ⊢ … = … + (∑ x, ((We x) (Psi v)) (Psi v) - a * (3 * ((H0 Z E) (Psi v)) (Psi v) - 3 * E * (NN (Psi v)) (Psi v)) + (1 + 3 * a) * (∑ x, inner ℝ (v x).2.2 ((j0 eN) (Psi v)) - ∑ x, ((We x) (v x).2.1) (Psi v))) -/ linear_combination En_eq Z E (Psi v) + (1 + 3 * a) * m.2 (Psi v)
  --> e : Fin 6;  x✝ : e ∈ univ  ⊢ (long)
  have p := mul_le_mul_of_nonneg_left (abs_le.1 (young (v e).2.2 (Psi v - (v e).2.1) hk)).2 (show 0 ≤ 1 + 3 * a by positivity)
  --> p : (1 + 3 * a) * inner ℝ (v e).2.2 ((j0 eN) (Psi v - (v e).2.1)) ≤ (1 + 3 * a) * (k * (NN (Psi v - (v e).2.1)) (Psi v - (v e).2.1) + 1 / (4 * k) * inner ℝ (v e).2.2 (v e).2.2)
  --> ⊢ (long)
  have q f : We e f f ≤ a * He Z E e f f + a * Z * Ve e f f + b * NN f f := by
    have n := (by decide : ∀ e, sig e 0 ≠ sig e 1) e
    --> n : sig e 0 ≠ sig e 1
    refine sub_nonneg.1 ((sub_nonneg.2 (mul_le_mul_of_nonneg_left (add_le_add (kato2 n f (1 / (2 * a))) (kato2 n.symm f (1 / (2 * a)))) (half_pos ha).le)).trans_eq ?_)
    --> ⊢ a / 2 * (((KK (sig e 0)) f) f + (1 / (2 * a)) ^ 2 * (NN f) f + (((KK (sig e 1)) f) f + (1 / (2 * a)) ^ 2 * (NN f) f)) - a / 2 * (2 * (1 / (2 * a)) * ((WW (sig e 0) (sig e 1)) f) f + 2 * (1 / (2 * a)) * ((WW (sig e 1) (sig e 0)) f) f) = … - ((We e) f) f
    rw [WW_comm (sig e 1), He_apply, hh_apply, hh_apply, eb, Ve, We]; simp only [LinearMap.add_apply]; field_simp; ring
  have q := q (Psi v - (v e).2.1)
  --> q : ((We e) (Psi v - (v e).2.1)) (Psi v - (v e).2.1) ≤ a * ((He Z E e) (Psi v - (v e).2.1)) (Psi v - (v e).2.1) + a * Z * ((Ve e) (Psi v - (v e).2.1)) (Psi v - (v e).2.1) + b * (NN (Psi v - (v e).2.1)) (Psi v - (v e).2.1)
  --> ⊢ (long)
  rw [sq_sub (We e) (WW_symm _ _), sq_sub (Ve e) (Ve_symm e), sq_sub (He Z E e) fun f g => by simp only [He_apply, hh_symm Z _ f, NN_symm f]] at q; rw [map_sub (j0 eN), inner_sub_right] at p
  --> p : (1 + 3 * a) * (inner ℝ (v e).2.2 ((j0 eN) (Psi v)) - inner ℝ (v e).2.2 ((j0 eN) (v e).2.1)) ≤ …
  --> q : ((We e) (Psi v)) (Psi v) - 2 * ((We e) (v e).2.1) (Psi v) + ((We e) (v e).2.1) (v e).2.1 ≤ a * (((He Z E e) (Psi v)) (Psi v) - 2 * ((He Z E e) (v e).2.1) (Psi v) + ((He Z E e) (v e).2.1) (v e).2.1) + a * Z * (((Ve e) (Psi v)) (Psi v) - 2 * ((Ve e) (v e).2.1) (Psi v) + ((Ve e) (v e).2.1) (v e).2.1) + …
  --> ⊢ (long)
  linear_combination p + q
end FS
end

/-! The matrix of numerics.py is the Schur complement. -/
noncomputable section
open MeasureTheory Filter Topology Finset Real
namespace FS
open Numerics
def Sy2 (h : ℕ) (F : ℕ → Conf 4 → ℝ) (x : Conf 4) : ℝ := F 0 x + cw h 1 * F 1 x
def Fo (h n o : ℕ) (x : Conf 4) : ℝ := Fn h o n 0 x + (if n = 2 then 1 else 0) * (Fn h o 0 1 x + Fn h o 0 2 x) + (if n = 7 then 1 else 0) * (Fn h o 0 3 x + Fn h o 0 4 x)
lemma Fn0 (h o s x) : Fn h o 0 s x = GF h o 0 s 1 0 0 0 x := by simp only [Fn, GF_lin h o _ _ (_ - _)]; /-> ⊢ ∑ x_1 ∈ range 3, ((fx 0 x_1 + fv 0 x_1 * (‖x 0‖⁻¹ + ‖x 1‖⁻¹) - fw 0 x_1 * EL + fy 0 x_1 / ‖x 0 - x 1‖) * GF h o x_1 s 1 0 0 0 x + fw 0 x_1 * GF h o x_1 s 0 0 1 0 x + fw 0 x_1 * GF h o x_1 s 0 0 0 1 x) = GF h o 0 s 1 0 0 0 x -/ simp [sum_range_succ, fx, fy, fv, fw]
def Sd (h n : ℕ) := Sy2 h (Fo h n)
def SG (h f s : ℕ) (a b w0 w1 : ℝ) := Sy2 h fun o => GF h o f s a b w0 w1
lemma Hop.sym {i h} {F G : ℕ → Conf 4 → ℝ} (k : ∀ o, Hop i (F o) (G o)) : Hop i (Sy2 h F) (Sy2 h G) :=
  (Hop.sum (s := range 2) fun o => (k o).mul (cw h 1 ^ o)).ae (by simp [sum_range_succ, Sy2]) (by simp [sum_range_succ, Sy2])
lemma Fo_34 (h n) {o} (ho : o < 2) (x : Conf 4) : Fo h n o (x ∘ ![0, 1, 3, 2]) = Fo h n (1 - o) x := by
  simp (disch := omega) only [Fo, Fn, GF_34]; simp only [Function.comp, Matrix.cons_val, show fl 0 = 0 ∧ fl 1 = 2 ∧ fl 2 = 1 ∧ fl 3 = 4 ∧ fl 4 = 3 by decide]; ring
lemma l2_perm {A : Conf 4 → ℝ} (h : L2 A) {p : Fin 4 → Fin 4} (b : p.Bijective) : L2 fun x : Conf 4 => A (x ∘ p) := h.comp_measurePreserving (pe_mp (Equiv.ofBijective p b))
/-- `A`, moved to pair `e`, represents the linear form `L`. -/
def Rep (e : Fin 6) (A : Conf 4 → ℝ) (L : HN 4 → ℝ) : Prop := ∀ u : HN 4, HasInt volume (fun x : Conf 4 => A (x ∘ sig e) * u.1 x) (L u)
lemma Hop.rep {i g} {f : HN 4} (h : Hop i f.1 g) (e) : Rep e g (hh Zc (sig e i) (pm (sigP e) f)) := fun u => by
  --> ⊢ HasInt volume (fun x => g (x ∘ sig e) * ↑u x) (((hh Zc (sig e i)) ((pm (sigP e)) f)) u)
  obtain ⟨u, rfl⟩ : ∃ v, u = pm (sigP e) v := ⟨pm (sigP e).symm u, by ext x; /-> x : Conf 4  ⊢ ↑u x = ↑((pm (sigP e)) ((pm (Equiv.symm (sigP e))) u)) x -/ simp [pm_apply, Function.comp_assoc]⟩
  --> ⊢ HasInt volume (fun x => g (x ∘ sig e) * ↑((pm (sigP e)) u) x) (… ((pm (sigP e)) u))
  exact ⟨(pe_mp (sigP e)).integrable_comp_of_integrable (h.2 u).1, ((int_perm (sigP e) _).trans (h.2 u).2).trans (hh_perm (sigP e) Zc i f u).symm⟩
def Rf (n : ℕ) (e : Fin 6) (v : Tri) (u : HN 4) : ℝ := fx n 0 * NN (v e).1 u + fx n 1 * NN (v e).2.1 u + fy n 1 * We e (v e).2.1 u + fw n 1 * He Zc EL e (v e).2.1 u + fv n 0 * Ve e (v e).1 u + fv n 1 * Ve e (v e).2.1 u
def cP (u : ℕ) : ℝ := if u = 0 then 1 else 1 + 3 * alp
def cQ (u : ℕ) : ℝ := if u = 0 then -(1 / (4 * kap) + 6 / gap) else (1 + 3 * alp) / (4 * kap)
def Qf (u : ℕ) : Tri →ₗ[ℝ] Tri →ₗ[ℝ] ℝ := by
  refine LinearMap.mk₂ ℝ (fun v w => ∑ e, (Rf (3 + u) e w (Psi v) + Rf (5 + u) e w (v e).2.1 + cP u * inner ℝ (w e).2.2 (j0 eN (v e).2.1) + cQ u * inner ℝ (w e).2.2 (v e).2.2)) ?_ ?_ ?_ ?_ <;>
  · intros; simp only [smul_eq_mul, mul_sum, ← sum_add_distrib]; refine sum_congr rfl fun e _ => ?_
    simp only [Rf, Pi.add_apply, Pi.smul_apply, Prod.fst_add, Prod.snd_add, Prod.smul_fst, Prod.smul_snd, map_add, map_smul, LinearMap.add_apply, LinearMap.smul_apply, smul_eq_mul, inner_add_left, inner_add_right, real_inner_smul_left, real_inner_smul_right]; ring
variable (hF : Facts) {h H : ℕ} (hh : h < NH) (hH : H < NH)
include hF hh
lemma Fn_l2 (o n s) : L2 (Fn h o n s) := by
  suffices k : MemLp (fun x : Conf 4 => CH h o (aM (cq h)) (So (cq h) o) n s (x 0) (x 1) (x 2) (x 3)) 2 from (cas.comp_memLp' k).ae_eq (reg.mono fun x r => by rw [Fn_eq hF hh o n s r, TR, Function.comp_apply])
  have B {P : Space × Space → ℂ} {b c : Space → ℂ} (p : MemLp P 2) (q : MemLp b 2) (r : MemLp c 2) : MemLp (fun x : Conf 4 => P (x 0, x 1) * (b (x 2) * c (x 3))) 2 := by
    simpa only [Function.comp_def] using (l2_prod p (l2_prod q r)).comp_measurePreserving mp22
  unfold CH BK
  iterate 4 with_reducible refine memLp_finset_sum _ fun _ _ => ?_
  --> x✝⁶ : x✝⁷ ∈ range (cR h);  x✝⁴ : x✝⁵ ∈ range (cn h o);  x✝² : x✝³ ∈ range (cn h (1 - o))
  --> x✝ : x✝¹ ∈ range (aL (cq h) + 1)
  --> ⊢ MemLp (fun x => ↑(Gc h o x✝⁷ x✝⁵ x✝³) * ∑ m ∈ range (2 * al (cq h) o + 1), ∑ n_1 ∈ range (2 * al (cq h) (1 - o) + 1), ↑(So (cq h) o m n_1) * (PF (Numerics.ae (cq h)) (l1 (cq h) x✝¹) (l2 (cq h) x✝¹) (aM (cq h)) (m + n_1) (rf n (pid h x✝⁷ x✝¹)) (x 0, x 1) * (OF (al (cq h) o) m (orb (s3 s) (al (cq h) o) x✝⁵) (x 2) * OF (al (cq h) (1 - o)) n_1 (orb (s4 s) (al (cq h) (1 - o)) x✝³) (x 3)))) 2 volume
  with_reducible apply MemLp.const_mul
  --> ⊢ MemLp (fun x => …) 2 volume
  iterate 2 with_reducible refine memLp_finset_sum _ fun _ _ => ?_
  --> x✝¹⁰ : x✝¹¹ ∈ range (cR h);  x✝⁸ : x✝⁹ ∈ range (cn h o);  x✝⁶ : x✝⁷ ∈ range (cn h (1 - o))
  --> x✝⁴ : x✝⁵ ∈ range (aL (cq h) + 1);  x✝² : x✝³ ∈ range (2 * al (cq h) o + 1)
  --> x✝ : x✝¹ ∈ range (2 * al (cq h) (1 - o) + 1)
  --> ⊢ MemLp (fun x => ↑(So (cq h) o x✝³ x✝¹) * (PF (Numerics.ae (cq h)) (l1 (cq h) x✝⁵) (l2 (cq h) x✝⁵) (aM (cq h)) (x✝³ + x✝¹) (rf n (pid h x✝¹¹ x✝⁵)) (x 0, x 1) * (OF (al (cq h) o) x✝³ (orb (s3 s) (al (cq h) o) x✝⁹) (x 2) * OF (al (cq h) (1 - o)) x✝¹ (orb (s4 s) (al (cq h) (1 - o)) x✝⁷) (x 3)))) 2 volume
  with_reducible apply MemLp.const_mul
  --> ⊢ MemLp (fun x => … * …) 2 volume
  with_reducible apply B
  --> ⊢ MemLp (OF (al (cq h) (1 - o)) x✝¹ (orb (s4 s) (al (cq h) (1 - o)) x✝⁷)) 2 volume
  all_goals with_reducible first | exact PF_l2 (rf_l2 hF _ _) _ _ _ _ _ | exact OF_l2 (orb_l2 hF _ _ _) _ _
lemma Fo_l2 (n o) : L2 (Fo h n o) := ((Fn_l2 hF hh o n 0).add (((Fn_l2 hF hh o 0 1).add (Fn_l2 hF hh o 0 2)).const_mul _)).add (((Fn_l2 hF hh o 0 3).add (Fn_l2 hF hh o 0 4)).const_mul _)
lemma Sd_l2 (n) : L2 (Sd h n) := (Fo_l2 hF hh n 0).add ((Fo_l2 hF hh n 1).const_mul _)
lemma Fo_12 (n o) (x : Conf 4) : Fo h n o (x ∘ ![1, 0, 2, 3]) = cw h 0 * Fo h n o x := by simp only [Fo, Fn, GF_12 hF hh, ← mul_sum]; simp only [Function.comp, Matrix.cons_val, add_comm ‖x 1‖⁻¹]; ring
lemma Sd_par (n) : Par (cw h) (Sd h n) := ⟨fun x => by simp only [Sd, Sy2, Fo_12 hF hh]; /-> ⊢ cw h 0 * Fo h n 0 x + cw h 1 * (cw h 0 * Fo h n 1 x) = cw h 0 * (Fo h n 0 x + cw h 1 * Fo h n 1 x) -/ ring,
  fun x => by simp (disch := omega) only [Sd, Sy2, Fo_34, Nat.reduceSub]; /-> ⊢ Fo h n 1 x + cw h 1 * Fo h n 0 x = cw h 1 * (Fo h n 0 x + cw h 1 * Fo h n 1 x) -/ linear_combination -Fo h n 1 x * (hF.2.1 h hh).2.2.2.1⟩
lemma Sd_eq (n x) : Sd h n x = ∑ f ∈ range 3, ((fx n f + fv n f * (‖x 0‖⁻¹ + ‖x 1‖⁻¹) - fw n f * EL + fy n f / ‖x 0 - x 1‖) * SG h f 0 1 0 0 0 x + fw n f * (SG h f 0 0 0 1 0 x + SG h f 0 0 0 0 1 x))
    + (if n = 2 then 1 else 0) * (SG h 0 1 1 0 0 0 x + SG h 0 2 1 0 0 0 x) + (if n = 7 then 1 else 0) * (‖x 2‖⁻¹ + ‖x 3‖⁻¹) * SG h 0 0 1 0 0 0 x := by
  simp only [Sd, Fo, Sy2, Fn0, GF_V]; simp only [Fn, SG, Sy2, GF_lin h _ _ _ (_ - _), sum_range_succ, sum_range_zero]; ring
def XV (f : ℕ) : HN 4 := ⟨SG h f 0 1 0 0 0, (Hop.sym fun o => (GF_hop hF hh o f).1).1⟩
lemma XV_eq {f} (l : f < 2) (x) : (XV hF hh f).1 x = Sd h f x := by rw [Sd_eq hF hh]; /-> ⊢ ↑(XV hF hh f) x = ∑ f_1 ∈ range 3, ((fx f f_1 + fv f f_1 * (‖x 0‖⁻¹ + ‖x 1‖⁻¹) - fw f f_1 * EL + fy f f_1 / ‖x 0 - x 1‖) * SG h f_1 0 1 0 0 0 x + fw f f_1 * (SG h f_1 0 0 0 1 0 x + SG h f_1 0 0 0 0 1 x)) + (if f = 2 then 1 else 0) * (SG h 0 1 1 0 0 0 x + SG h 0 2 1 0 0 0 x) + (if f = 7 then 1 else 0) * (‖x 2‖⁻¹ + ‖x 3‖⁻¹) * SG h 0 0 1 0 0 0 x -/ interval_cases f <;> simp [sum_range_succ, fx, fy, fv, fw, XV]
def TV : Tri := fun e => spin (cw h) e • (pm (sigP e) (XV hF hh 0), pm (sigP e) (XV hF hh 1), tl fun x : Conf 4 => Sd h 2 (x ∘ sig e))
lemma Psi_TV (x : Conf 4) : (Psi (TV hF hh)).1 x = ∑ e, spin (cw h) e * Sd h 0 (x ∘ sig e) := by simp [Psi_apply, TV, pm_apply, XV_eq, sigP]
lemma Sd_rep {n} (n7 : n ≠ 7) (e) : Rep e (Sd h n) fun u => ∑ f ∈ range 3, (fv n f * Ve e (pm (sigP e) (XV hF hh f)) u + fx n f * NN (pm (sigP e) (XV hF hh f)) u + fy n f * We e (pm (sigP e) (XV hF hh f)) u + fw n f * He Zc EL e (pm (sigP e) (XV hF hh f)) u)
    + (if n = 2 then 1 else 0) * (FS.hh Zc (sig e 2) (pm (sigP e) (XV hF hh 0)) u + FS.hh Zc (sig e 3) (pm (sigP e) (XV hF hh 0)) u) := fun u => by
  have R {i} {G : ℕ → Conf 4 → ℝ} f (k : ∀ o, Hop i (GF h o f 0 1 0 0 0) (G o)) := Hop.rep (f := XV hF hh f) (Hop.sym k) e u
  --> R : ∀ {i : Fin 4} {G : ℕ → Conf 4 → ℝ} (f : ℕ), (∀ (o : ℕ), Hop i (GF h o f 0 1 0 0 0) (G o)) → HasInt volume (fun x => Sy2 h G (x ∘ sig e) * ↑u x) (((FS.hh Zc (sig e i)) ((pm (sigP e)) (XV hF hh f))) u)
  --> ⊢ (long)
  refine ((HasInt.sum fun f (_ : f ∈ range 3) => ((((NN_int (pm (sigP e) (XV hF hh f)) u).mul (fx n f - fw n f * EL)).add (((VV_int (sig e 0) (pm (sigP e) (XV hF hh f)) u).add (VV_int (sig e 1) (pm (sigP e) (XV hF hh f)) u)).mul (fv n f))).add ((WW_int (sig e 0) (sig e 1) (pm (sigP e) (XV hF hh f)) u).mul (fy n f))).add
    (((R f fun o => (GF_hop hF hh o f).1).add (R f fun o => (GF_hop hF hh o f).2.1)).mul (fw n f))).add (((R 0 fun o => (GF_hop hF hh o 0).2.2.1).add (R 0 fun o => (GF_hop hF hh o 0).2.2.2)).mul (if n = 2 then 1 else 0))).congr (fun x => ?_) ?_
  --> x : Conf 4  ⊢ (long)
  · simp only [Sd_eq hF hh, if_neg n7, sum_range_succ, sum_range_zero, pm_apply, XV, SG, sigP, Equiv.coe_ofBijective, Function.comp_apply]; ring
  · simp only [sum_range_succ, sum_range_zero, We, He_apply, Ve, LinearMap.add_apply]; ring
lemma rho_int (e) (u : HN 4) : inner ℝ (TV hF hh e).2.2 (j0 eN u) = spin (cw h) e * ∫ x : Conf 4, Sd h 2 (x ∘ sig e) * u.1 x :=
  (real_inner_smul_left _ _ _).trans (congrArg _ (tl_inner (l2_perm (Sd_l2 hF hh 2) (sigP e).bijective) u.2.1.l2))
lemma TV_mem : TV hF hh ∈ Solves Zc EL := by
  refine ⟨by rw [funext (Psi_TV hF hh)]; exact spin_anti (hF.2.1 h hh).2.2 (Sd_par hF hh 0), fun u => ?_⟩
  --> u : ↥(HN 4)
  --> ⊢ ((H0 Zc EL) (Psi (TV hF hh))) u + ∑ e, ((We e) (TV hF hh e).2.1) u = ∑ e, inner ℝ (TV hF hh e).2.2 ((j0 eN) u)
  have z : ∑ e, spin (cw h) e • pm (sigP e) (XV hF hh 2) = 0 := by
    ext x
    --> x : Conf 4  ⊢ ↑(∑ e, spin (cw h) e • (pm (sigP e)) (XV hF hh 2)) x = ↑0 x
    have {o} (ho : o < 2) : ∑ e, spin (cw h) e * GF h o 2 0 1 0 0 0 (x ∘ sig e) = 0 := by
      obtain k | ⟨p, q, k⟩ := GF_null hF hh ho; /-> k : ∀ (x : Conf 4), GF h o 2 0 1 0 0 0 x = 0 -/ simp [k]
      --> p : cw h 3 = 0;  q : cw h 4 = 0;  k : Nl (GF h o 2 0 1 0 0 0)
      simp only [Fin.sum_univ_six, spin, sig, Matrix.cons_val, p, q]; /-> ⊢ cw h 2 * GF h o 2 0 1 0 0 0 (x ∘ ![0, 2, 1, 3]) + -cw h 2 * GF h o 2 0 1 0 0 0 (x ∘ ![1, 2, 0, 3]) + -cw h 2 * GF h o 2 0 1 0 0 0 (x ∘ ![0, 3, 1, 2]) + cw h 2 * GF h o 2 0 1 0 0 0 (x ∘ ![1, 3, 0, 2]) + 0 * GF h o 2 0 1 0 0 0 (x ∘ ![0, 1, 2, 3]) + 0 * GF h o 2 0 1 0 0 0 (x ∘ ![2, 3, 0, 1]) = 0 -/ linear_combination cw h 2 * k x
    simp [pm_apply, XV, SG, Sy2, sigP, mul_add, sum_add_distrib, mul_left_comm _ (cw h 1), ← mul_sum, this]
  have z := congrArg (NN · u) z; simp only [map_sum, LinearMap.sum_apply, map_zero, LinearMap.zero_apply] at z
  --> z : ∑ d, (NN (spin (cw h) d • (pm (sigP d)) (XV hF hh 2))) u = 0
  rw [← add_zero (_ + _), ← z, Psi_apply]; simp only [map_sum, LinearMap.sum_apply, ← sum_add_distrib]; refine sum_congr rfl fun e _ => ?_
  --> e : Fin 6;  x✝ : e ∈ univ
  --> ⊢ ((H0 Zc EL) (TV hF hh e).1) u + ((We e) (TV hF hh e).2.1) u + (NN (spin (cw h) e • (pm (sigP e)) (XV hF hh 2))) u = …
  rw [rho_int, (Sd_rep hF hh (n := 2) (by omega) e u).2, H0_apply, ← Equiv.sum_comp (sigP e)]; simp [TV, sum_range_succ, fx, fy, fv, fw, He_apply, Fin.sum_univ_four, show ∀ i, sigP e i = sig e i from fun _ => rfl]; ring
lemma Rf_int {n} (a : 3 ≤ n ∧ n ≠ 7) (e u) : Rf n e (TV hF hh) u = spin (cw h) e * ∫ x : Conf 4, Sd h n (x ∘ sig e) * u.1 x := by
  have b : n ≠ 2 := by omega
  rw [(Sd_rep hF hh a.2 e u).2]; simp [Rf, TV, sum_range_succ, b, show fx n 2 = 0 ∧ fv n 2 = 0 ∧ fy n 0 = 0 ∧ fy n 2 = 0 ∧ fw n 0 = 0 ∧ fw n 2 = 0 by simp [fx, fy, fv, fw, b]]; ring
def Qv : Tri →ₗ[ℝ] Tri →ₗ[ℝ] ℝ := by
  refine LinearMap.mk₂ ℝ (fun v w => ∑ e, (∑ i, VV i (w e).1 (Psi v) - Ve e (w e).1 (Psi v) - Ve e (v e).1 (Psi w))) ?_ ?_ ?_ ?_ <;>
  · intros; simp only [smul_eq_mul, mul_sum, ← sum_add_distrib]; refine sum_congr rfl fun e _ => ?_
    simp only [Fin.sum_univ_four, Pi.add_apply, Pi.smul_apply, Prod.fst_add, Prod.smul_fst, map_add, map_smul, LinearMap.add_apply, LinearMap.smul_apply, smul_eq_mul]; ring
def VW (a b : ℝ) (A : Conf 4 → ℝ) (x : Conf 4) : ℝ := A x * ((‖x 0‖⁻¹ + ‖x 1‖⁻¹) * a + (‖x 2‖⁻¹ + ‖x 3‖⁻¹) * b)
lemma VW_l2 (a b) : L2 (VW a b (Sd h 0)) := by
  rw [← funext (XV_eq hF hh two_pos)]; /-> ⊢ L2 (VW a b ↑(XV hF hh 0)) -/ exact Sg.dec ((((sgi 0).add (sgi 1)).mul (.const a)).add (((sgi 2).add (sgi 3)).mul (.const b))) (XV hF hh 0).2.1
lemma VW_par (a b) : Par (cw h) (VW a b (Sd h 0)) := by
  constructor <;> intro x <;> simp only [VW, (Sd_par hF hh 0).1, (Sd_par hF hh 0).2] <;> simp only [Function.comp, Matrix.cons_val] <;> ring
include hH
lemma Qv_eq : Qv (TV hF hh) (TV hF hH) = (∑ e, ∑ f, spin (cw h) e * spin (cw H) f * ∫ x : Conf 4, Sd h 0 (x ∘ sig e) * VW 0 1 (Sd H 0) (x ∘ sig f))
    - ∑ e, ∑ f, spin (cw h) e * spin (cw H) f * ∫ x : Conf 4, VW 1 0 (Sd h 0) (x ∘ sig e) * Sd H 0 (x ∘ sig f) := by
  rw [Qv, LinearMap.mk₂_apply, sum_sub_distrib]; refine congrArg₂ _ (Eq.trans ?_ sum_comm) ?_ <;> refine sum_congr rfl fun e _ => ?_
  --> e : Fin 6;  x✝ : e ∈ univ
  --> ⊢ ∑ i, ((VV i) (TV hF hH e).1) (Psi (TV hF hh)) - ((Ve e) (TV hF hH e).1) (Psi (TV hF hh)) = ∑ y, spin (cw h) y * spin (cw H) e * ∫ (x : Conf 4), Sd h 0 (x ∘ sig y) * VW 0 1 (Sd H 0) (x ∘ sig e)
  · rw [← Equiv.sum_comp (sigP e), Fin.sum_univ_four, Psi_apply]; simp only [map_sum, ← sum_add_distrib, ← sum_sub_distrib]; refine sum_congr rfl fun f _ => ?_
    --> f : Fin 6;  x✝ : f ∈ univ
    --> ⊢ ((VV ((sigP e) 0)) (TV hF hH e).1) (TV hF hh f).1 + ((VV ((sigP e) 1)) (TV hF hH e).1) (TV hF hh f).1 + ((VV ((sigP e) 2)) (TV hF hH e).1) (TV hF hh f).1 + ((VV ((sigP e) 3)) (TV hF hH e).1) (TV hF hh f).1 - ((Ve e) (TV hF hH e).1) (TV hF hh f).1 = spin (cw h) f * spin (cw H) e * ∫ (x : Conf 4), Sd h 0 (x ∘ sig f) * VW 0 1 (Sd H 0) (x ∘ sig e)
    have V i := VV_int (sig e i) (pm (sigP e) (XV hF hH 0)) (pm (sigP f) (XV hF hh 0))
    --> V : ∀ (i : Fin 4), HasInt volume (fun x => ↑((pm (sigP e)) (XV hF hH 0)) x * ‖x (sig e i)‖⁻¹ * ↑((pm (sigP f)) (XV hF hh 0)) x) (((VV (sig e i)) ((pm (sigP e)) (XV hF hH 0))) ((pm (sigP f)) (XV hF hh 0)))
    rw [(((V 2).add (V 3)).congr (g := fun x : Conf 4 => Sd h 0 (x ∘ sig f) * VW 0 1 (Sd H 0) (x ∘ sig e)) (fun x => by simp [VW, pm_apply, XV_eq, sigP]; ring) rfl).2]
    --> ⊢ … = spin (cw h) f * spin (cw H) e * (((VV (sig e 2)) ((pm (sigP e)) (XV hF hH 0))) ((pm (sigP f)) (XV hF hh 0)) + ((VV (sig e 3)) ((pm (sigP e)) (XV hF hH 0))) ((pm (sigP f)) (XV hF hh 0)))
    simp [TV, Ve, show ∀ i, sigP e i = sig e i from fun _ => rfl]; ring
  --> e : Fin 6;  x✝ : e ∈ univ  ⊢ ((Ve e) (TV hF hh e).1) (Psi (TV hF hH)) = …
  · rw [Psi_apply, map_sum]; refine sum_congr rfl fun f _ => ?_
    --> f : Fin 6;  x✝ : f ∈ univ  ⊢ ((Ve e) (TV hF hh e).1) (TV hF hH f).1 = …
    have V i := VV_int (sig e i) (pm (sigP e) (XV hF hh 0)) (pm (sigP f) (XV hF hH 0))
    --> V : ∀ (i : Fin 4), HasInt volume (fun x => ↑((pm (sigP e)) (XV hF hh 0)) x * ‖x (sig e i)‖⁻¹ * ↑((pm (sigP f)) (XV hF hH 0)) x) (((VV (sig e i)) ((pm (sigP e)) (XV hF hh 0))) ((pm (sigP f)) (XV hF hH 0)))
    rw [(((V 0).add (V 1)).congr (g := fun x : Conf 4 => VW 1 0 (Sd h 0) (x ∘ sig e) * Sd H 0 (x ∘ sig f)) (fun x => by simp [VW, pm_apply, XV_eq, sigP]; ring) rfl).2]
    --> ⊢ … = spin (cw h) e * spin (cw H) f * (((VV (sig e 0)) ((pm (sigP e)) (XV hF hh 0))) ((pm (sigP f)) (XV hF hH 0)) + ((VV (sig e 1)) ((pm (sigP e)) (XV hF hh 0))) ((pm (sigP f)) (XV hF hH 0)))
    simp [TV, Ve]; /-> ⊢ spin (cw H) f * (spin (cw h) e * … + spin (cw h) e * …) = spin (cw h) e * spin (cw H) f * (((VV (sig e 0)) ((pm (sigP e)) (XV hF hh 0))) ((pm (sigP f)) (XV hF hH 0)) + ((VV (sig e 1)) ((pm (sigP e)) (XV hF hh 0))) ((pm (sigP f)) (XV hF hH 0))) -/ ring
lemma QQ_eq {u} (hu : u < 2) (st : u * (cst h + cst H) = 0) : Qf u (TV hF hh) (TV hF hH) = (4 * π) ^ 4 * QQ u h H ∧
    (H ≤ h → cst h + cst H = 0 → Qv (TV hF hh) (TV hF hH) = (4 * π) ^ 4 * QV h H) := by
  have id (x : Conf 4) : x ∘ ![0, 1, 2, 3] = x := by funext i; /-> i : Fin (Nat.succ 0).succ.succ.succ  ⊢ (x ∘ ![0, 1, 2, 3]) i = x i -/ fin_cases i <;> rfl
  have I {A B : Conf 4 → ℝ} (a : L2 A) (b : L2 B) {k : Fin 4 → Fin 4} (c : k.Bijective) : HasInt volume (fun x : Conf 4 => A x * B (x ∘ k)) (IB A B k) := ⟨imul a (l2_perm b c), rfl⟩
  have S e m n : ∫ x : Conf 4, Sd H n (x ∘ sig e) * Sd h m (x ∘ sig e) = IB (Sd h m) (Sd H n) ![0, 1, 2, 3] := (int_perm (sigP e) fun x => Sd H n x * Sd h m x).trans (by simp only [IB, id, mul_comm])
  have P e n : ∫ x : Conf 4, Sd H n (x ∘ sig e) * (TV hF hh e).2.1.1 x = spin (cw h) e * IB (Sd h 1) (Sd H n) ![0, 1, 2, 3] := by
    rw [← S e, ← integral_const_mul]; /-> ⊢ … = ∫ (a : Conf 4), spin (cw h) e * (Sd H n (a ∘ sig e) * Sd h 1 (a ∘ sig e)) -/ simp [TV, pm_apply, XV_eq, sigP, mul_left_comm]
  have R e : inner ℝ (TV hF hH e).2.2 (TV hF hh e).2.2 = spin (cw H) e * (spin (cw h) e * IB (Sd h 2) (Sd H 2) ![0, 1, 2, 3]) :=
    (real_inner_smul_left _ _ _).trans (congrArg _ ((real_inner_smul_right _ _ _).trans (congrArg _ ((tl_inner (l2_perm (Sd_l2 hF hH 2) (sigP e).bijective) (l2_perm (Sd_l2 hF hh 2) (sigP e).bijective)).trans (S e 2 2)))))
  have F : ∑ e, Rf (3 + u) e (TV hF hH) (Psi (TV hF hh)) = _ := Eq.trans (by
    --> ⊢ ∑ e, Rf (3 + u) e (TV hF hH) (Psi (TV hF hh)) = ∑ e, ∑ f, spin (cw h) e * spin (cw H) f * ∫ (x : Conf 4), Sd h 0 (x ∘ sig e) * Sd H (3 + u) (x ∘ sig f)
    rw [sum_comm]; refine sum_congr rfl fun e _ => ?_; rw [Rf_int hF hH (by omega), ← integral_const_mul]
    --> e : Fin 6;  x✝ : e ∈ univ
    --> ⊢ ∫ (a : Conf 4), spin (cw H) e * (Sd H (3 + u) (a ∘ sig e) * ↑(Psi (TV hF hh)) a) = ∑ x, spin (cw h) x * spin (cw H) e * ∫ (x_1 : Conf 4), Sd h 0 (x_1 ∘ sig x) * Sd H (3 + u) (x_1 ∘ sig e)
    exact (HasInt.congr (.sum fun f _ => .mul ⟨imul (l2_perm (Sd_l2 hF hh 0) (p := sig f) (sigP f).bijective) (l2_perm (Sd_l2 hF hH (3 + u)) (p := sig e) (sigP e).bijective), rfl⟩ _) (fun x => by
      --> x : Conf 4
      --> ⊢ ∑ i, spin (cw h) i * spin (cw H) e * (Sd h 0 (x ∘ sig i) * Sd H (3 + u) (x ∘ sig e)) = spin (cw H) e * (Sd H (3 + u) (x ∘ sig e) * ↑(Psi (TV hF hh)) x)
      simp only [Psi_TV, mul_sum]; exact sum_congr rfl fun _ _ => by ring) rfl).2) (spin_sum (hF.2.1 h hh).2.2 (hF.2.1 H hH).2.2 (Sd_par hF hh 0) (Sd_par hF hH (3 + u)))
  have SL m {B k} (b : L2 B) (c : Function.Bijective k) : IB (Sd h m) B k = IB (Fo h m 0) B k + cw h 1 * IB (Fo h m 1) B k :=
    (((I (Fo_l2 hF hh m 0) b c).add ((I (Fo_l2 hF hh m 1) b c).mul (cw h 1))).congr (fun x => by simp only [Sd, Sy2]; ring) rfl).2
  have SR m {B k} (b : L2 B) (c : Function.Bijective k) : IB B (Sd H m) k = IB B (Fo H m 0) k + cw H 1 * IB B (Fo H m 1) k :=
    (((I b (Fo_l2 hF hH m 0) c).add ((I b (Fo_l2 hF hH m 1) c).mul (cw H 1))).congr (fun x => by simp only [Sd, Sy2]; ring) rfl).2
  have mv {A B A' B' : Conf 4 → ℝ} {p q : Fin 4 → Fin 4} {a b : ℝ} (k : Fin 4 → Fin 4) (e : ∀ x : Conf 4, A (x ∘ p) = a * A' x) (f : ∀ x : Conf 4, B (x ∘ q) = b * B' x) (c : p.Bijective ∧ p ∘ k = k ∘ q) : IB A B k = a * b * IB A' B' k := by
    rw [← IB_perm A B c.1, c.2, IB, ← integral_const_mul]; /-> ⊢ ∫ (x : Conf 4), A (x ∘ p) * B (x ∘ k ∘ q) = ∫ (a_1 : Conf 4), a * b * (A' a_1 * B' (a_1 ∘ k)) -/ exact integral_congr_ae (ae_of_all _ fun x => by simp only [e, ← Function.comp_assoc, f]; /-> x : Conf 4  ⊢ a * A' x * (b * B' (x ∘ k)) = a * b * (A' x * B' (x ∘ k)) -/ ring)
  have t h n x := (Fo_34 h n one_lt_two x).trans (one_mul (Fo h n 0 x)).symm
  --> t : ∀ (h n : ℕ) (x : Conf 4), Fo h n 1 (x ∘ ![0, 1, 3, 2]) = 1 * Fo h n 0 x
  have E o m s O n S {k : Fin 4 → Fin 4} (c : k.Bijective) : IB (Fn h o m s) (Fn H O n S) k = ∫ x : Conf 4, TR h o m s (x 0) (x 1) (x 2) (x 3) * TR H O n S (x (k 0)) (x (k 1)) (x (k 2)) (x (k 3)) := by
    apply integral_congr_ae; filter_upwards [reg, (pe_mp (Equiv.ofBijective k c)).quasiMeasurePreserving.ae reg] with x a b
    --> x : Conf 4;  a : Reg x;  b : Reg (x ∘ ⇑(Equiv.ofBijective k c))
    --> ⊢ Fn h o m s x * Fn H O n S (x ∘ k) = …
    exact congrArg₂ _ (Fn_eq hF hh _ _ _ a) (Fn_eq hF hH _ _ _ b)
  have f0 o : Fo h 0 o = Fn h o 0 0 := by ext; /-> x✝ : Conf 4  ⊢ Fo h 0 o x✝ = Fn h o 0 0 x✝ -/ simp [Fo]
  have f3 o : Fo H (3 + u) o = Fn H o (fam (u + 1)) 0 := by ext; /-> x✝ : Conf 4  ⊢ Fo H (3 + u) o x✝ = Fn H o (fam (u + 1)) 0 x✝ -/ interval_cases u <;> simp [Fo, fam]
  have T {o O} (a : o < 2) (b : O < 2) : w1 h H * IB (Fo h 0 o) (Fo H (3 + u) O) ![0, 2, 1, 3] = (4 * π) ^ 4 * (w1 h H * tree1 u o O h H) := by
    by_cases w : w1 h H = 0; /-> w : w1 h H = 0 -/ simp [w]
    --> w : ¬w1 h H = 0
    rw [f0, f3, E _ _ _ _ _ _ (by decide), tree1, if_neg (by simp [w, st]), mul_left_comm]; /-> ⊢ w1 h H * ∫ (x : Conf 4), TR h o 0 0 (x 0) (x 1) (x 2) (x 3) * TR H O (fam (u + 1)) 0 (x (![0, 2, 1, 3] 0)) (x (![0, 2, 1, 3] 1)) (x (![0, 2, 1, 3] 2)) (x (![0, 2, 1, 3] 3)) = w1 h H * ((4 * π) ^ 4 * if live (cq h) (cq H) = 1 ∧ al (cq H) (1 - O) = al (cq h) (1 - o) then tree (u + 1) 0 0 h o H O else 0) -/ exact congrArg _ (Eq.trans (by simp) (tree_int hF hh hH a b (f := u + 1) (e := 0) (by simp [fam]; omega) two_pos rfl))
  have D : w2 h H * IB (Fo h 0 0) (Fo H (3 + u) 0) ![2, 3, 0, 1] = (4 * π) ^ 4 * (w2 h H * apart1 u h H) := by
    by_cases w : w2 h H = 0; /-> w : w2 h H = 0 -/ simp [w]
    --> w : ¬w2 h H = 0
    rw [f0, f3, E _ _ _ _ _ _ (by decide), apart1, if_neg (by simp [w, st]), mul_left_comm]; /-> ⊢ w2 h H * ∫ (x : Conf 4), TR h 0 0 0 (x 0) (x 1) (x 2) (x 3) * TR H 0 (fam (u + 1)) 0 (x (![2, 3, 0, 1] 0)) (x (![2, 3, 0, 1] 1)) (x (![2, 3, 0, 1] 2)) (x (![2, 3, 0, 1] 3)) = w2 h H * ((4 * π) ^ 4 * if live (cq h) (cq H) = 1 then apart (u + 1) h H else 0) -/ exact congrArg _ (apart_int hF hh hH (by simp [fam]; /-> ⊢ u + 1 + 2 < 8 -/ omega))
  have J O m s n S := I (Fn_l2 hF hh 0 m s) (Fn_l2 hF hH O n S) (k := ![0, 1, 2, 3]) (by decide)
  --> J : ∀ (O m s n S : ℕ), HasInt volume (fun x => Fn h 0 m s x * Fn H O n S (x ∘ ![0, 1, 2, 3])) (IB (Fn h 0 m s) (Fn H O n S) ![0, 1, 2, 3])
  have K O m s n := ((J O m s n 0).add (((J O m s 0 1).add (J O m s 0 2)).mul (if n = 2 then 1 else 0))).add (((J O m s 0 3).add (J O m s 0 4)).mul (if n = 7 then 1 else 0))
  have L O m n (l : m ≠ 7) : IB (Fo h m 0) (Fo H n O) ![0, 1, 2, 3] = _ := (((K O m 0 n).add (((K O 0 1 n).add (K O 0 2 n)).mul (if m = 2 then 1 else 0))).congr (fun x => by simp only [Fo, if_neg l]; ring) rfl).2
  clear J K
  have A {O} (b : O < 2) : w0 h H * (IB (Fo h 0 0) (Fo H (3 + u) O) ![0, 1, 2, 3] + IB (Fo h 1 0) (Fo H (5 + u) O) ![0, 1, 2, 3] + cP u * IB (Fo h 1 0) (Fo H 2 O) ![0, 1, 2, 3] + cQ u * IB (Fo h 2 0) (Fo H 2 O) ![0, 1, 2, 3])
      = (4 * π) ^ 4 * (w0 h H * ∑ f ∈ range 3, same1 u f O h H) := by
    by_cases w : w0 h H = 0; /-> w : w0 h H = 0 -/ simp [w]
    --> w : ¬w0 h H = 0
    have M f (l : f < 8) : (4 * π) ^ 4 * same1 u f O h H = ∑ N ∈ range 8, ∑ s ∈ range 3, ∑ S ∈ range 5, wt u f s N S * IB (Fn h 0 f s) (Fn H O N S) ![0, 1, 2, 3] := by
      rw [same1, if_neg (by simp [w, st]), ← same_int hF hh hH b u l]; scg N s S; rw [E _ _ _ _ _ _ (by decide)]; /-> N : ℕ;  hi✝² : N ∈ range 8;  x✝² : N < 8;  s : ℕ;  hi✝¹ : s ∈ range 3;  x✝¹ : s < 3;  S : ℕ;  hi✝ : S ∈ range 5;  x✝ : S < 5  ⊢ wt u f s N S * ∫ (x : Conf 4), TR h 0 f s (x 0) (x 1) (x 2) (x 3) * TR H O N S (x 0) (x 1) (x 2) (x 3) = wt u f s N S * ∫ (x : Conf 4), TR h 0 f s (x 0) (x 1) (x 2) (x 3) * TR H O N S (x (![0, 1, 2, 3] 0)) (x (![0, 1, 2, 3] 1)) (x (![0, 1, 2, 3] 2)) (x (![0, 1, 2, 3] 3)) -/ rfl
    rw [mul_left_comm, mul_sum]; refine congrArg _ ?_; rw [sum_congr rfl fun f l => M f (by have := mem_range.1 l; omega)]; simp (disch := decide) only [L]; clear * - hu
    simp only [sum_range_succ, sum_range_zero]; interval_cases u <;> simp [wt, inr, cP, cQ] <;> ring
  have SS m n : IB (Sd h m) (Sd H n) ![0, 1, 2, 3] = (1 + cw h 0 * cw H 0) * (1 + cw h 1 * cw H 1) / 2 * (IB (Fo h m 0) (Fo H n 0) ![0, 1, 2, 3] + cw H 1 * IB (Fo h m 0) (Fo H n 1) ![0, 1, 2, 3]) := by
    rw [← SR n (Fo_l2 hF hh m 0) (by decide), SL m (Sd_l2 hF hH n) (by decide), mv ![0, 1, 2, 3] (t h m) (Sd_par hF hH n).2 (by decide)]
    --> ⊢ IB (Fo h m 0) (Sd H n) ![0, 1, 2, 3] + cw h 1 * (1 * cw H 1 * IB (Fo h m 0) (Sd H n) ![0, 1, 2, 3]) = … * IB (Fo h m 0) (Sd H n) ![0, 1, 2, 3]
    linear_combination (1 + cw h 1 * cw H 1) / 2 * mv ![0, 1, 2, 3] (Fo_12 hF hh m 0) (Sd_par hF hH n).1 (by decide)
  have DD : IB (Sd h 0) (Sd H (3 + u)) ![2, 3, 0, 1] = (1 + cw h 1 * cw H 0) * (1 + cw h 0 * cw H 1) * IB (Fo h 0 0) (Fo H (3 + u) 0) ![2, 3, 0, 1] := by
    rw [SL 0 (Sd_l2 hF hH _) (by decide), mv ![2, 3, 0, 1] (t h 0) (Sd_par hF hH _).1 (by decide), SR _ (Fo_l2 hF hh 0 0) (by decide), mv ![2, 3, 0, 1] (Fo_12 hF hh 0 0) (t H _) (by decide)]; /-> ⊢ … + cw H 1 * (cw h 0 * 1 * IB (Fo h 0 0) (Fo H (3 + u) 0) ![2, 3, 0, 1]) + cw h 1 * (1 * cw H 0 * (IB (Fo h 0 0) (Fo H (3 + u) 0) ![2, 3, 0, 1] + cw H 1 * (cw h 0 * 1 * IB (Fo h 0 0) (Fo H (3 + u) 0) ![2, 3, 0, 1]))) = (1 + cw h 1 * cw H 0) * (1 + cw h 0 * cw H 1) * IB (Fo h 0 0) (Fo H (3 + u) 0) ![2, 3, 0, 1] -/ ring
  refine ⟨?_, fun le s0 => ?_⟩; swap
  --> le : H ≤ h;  s0 : cst h + cst H = 0  ⊢ (Qv (TV hF hh)) (TV hF hH) = (4 * π) ^ 4 * QV h H
  · have A {O} (b : O < 2) : w0 h H * IB (Fo h 0 0) (Fo H 7 O) ![0, 1, 2, 3] = (4 * π) ^ 4 * (w0 h H * same2 O h H) := by
      by_cases w : w0 h H = 0; simp [w]
      --> w : ¬w0 h H = 0
      have M : (4 * π) ^ 4 * same2 O h H = ∑ N ∈ range 8, ∑ s ∈ range 3, ∑ S ∈ range 5, wt 2 0 s N S * IB (Fn h 0 0 s) (Fn H O N S) ![0, 1, 2, 3] := by
        rw [same2, if_neg (by simp [w, s0, le]), ← same_int hF hh hH b 2 (by omega)]; scg N s S; rw [E _ _ _ _ _ _ (by decide)]; /-> N : ℕ;  hi✝² : N ∈ range 8;  x✝² : N < 8;  s : ℕ;  hi✝¹ : s ∈ range 3;  x✝¹ : s < 3;  S : ℕ;  hi✝ : S ∈ range 5;  x✝ : S < 5  ⊢ wt 2 0 s N S * ∫ (x : Conf 4), TR h 0 0 s (x 0) (x 1) (x 2) (x 3) * TR H O N S (x 0) (x 1) (x 2) (x 3) = wt 2 0 s N S * ∫ (x : Conf 4), TR h 0 0 s (x 0) (x 1) (x 2) (x 3) * TR H O N S (x (![0, 1, 2, 3] 0)) (x (![0, 1, 2, 3] 1)) (x (![0, 1, 2, 3] 2)) (x (![0, 1, 2, 3] 3)) -/ rfl
      rw [mul_left_comm, M, L _ _ _ (by omega)]; refine congrArg _ ?_; clear * -; simp [sum_range_succ, wt]; /-> ⊢ IB (Fn h 0 0 0) (Fn H O 7 0) ![0, 1, 2, 3] + (IB (Fn h 0 0 0) (Fn H O 0 3) ![0, 1, 2, 3] + IB (Fn h 0 0 0) (Fn H O 0 4) ![0, 1, 2, 3]) = IB (Fn h 0 0 0) (Fn H O 0 3) ![0, 1, 2, 3] + IB (Fn h 0 0 0) (Fn H O 0 4) ![0, 1, 2, 3] + IB (Fn h 0 0 0) (Fn H O 7 0) ![0, 1, 2, 3] -/ ring
    have T {o O v} (a : o < 2) (b : O < 2) (c : v < 2) : HasInt volume (fun x : Conf 4 => w1 h H * (Fo h 0 o x * ‖x (if v = 0 then 3 else 0)‖⁻¹ * Fo H 0 O (x ∘ ![0, 2, 1, 3]))) (w1 h H * ((4 * π) ^ 4 * tree2 v o O h H)) := by
      by_cases w : w1 h H = 0; simpa [w] using HasInt.zero
      --> w : ¬w1 h H = 0
      refine .mul ⟨imul ((sgi _).dec (by rw [f0, funext (Fn0 h o 0)]; exact (GF_hop hF hh o 0).1.1.1)) (l2_perm (Fo_l2 hF hH 0 O) (by decide)), ?_⟩ _
      --> ⊢ ∫ (x : Conf 4), … * Fo H 0 O (x ∘ ![0, 2, 1, 3]) = (4 * π) ^ 4 * tree2 v o O h H
      rw [tree2, if_neg (c := w1 h H = 0 ∨ _) (by simp [w, s0, le]), show 2 - 2 * v = s4 (4 - 4 * v) by interval_cases v <;> rfl, ← tree_int hF hh hH a b (by simp [fam]) c (by interval_cases v <;> rfl)]
      --> ⊢ … = ∫ (x : Conf 4), (‖x 0‖ ^ v)⁻¹ * TR h o 0 (4 - 4 * v) (x 0) (x 1) (x 2) (x 3) * TR H O (fam 0) 0 (x 0) (x 2) (x 1) (x 3)
      apply integral_congr_ae; filter_upwards [reg, (pe_mp (sigP 0)).quasiMeasurePreserving.ae reg] with x p q
      --> x : Conf 4;  p : Reg x;  q : Reg (x ∘ ⇑(sigP 0))
      --> ⊢ Fo h 0 o x * ‖x (if v = 0 then 3 else 0)‖⁻¹ * Fo H 0 O (x ∘ ![0, 2, 1, 3]) = (‖x 0‖ ^ v)⁻¹ * TR h o 0 (4 - 4 * v) (x 0) (x 1) (x 2) (x 3) * TR H O (fam 0) 0 (x 0) (x 2) (x 1) (x 3)
      have q := Fn_eq hF hH O 0 0 (x := x ∘ ![0, 2, 1, 3]) q; simp only [Function.comp_apply, Matrix.cons_val] at q
      --> q : Fn H O 0 0 (x ∘ ![0, 2, 1, 3]) = TR H O 0 0 (x 0) (x 2) (x 1) (x 3)
      rw [show fam 0 = 0 from rfl, ← q, ← Fn_eq hF hh _ _ _ p, f0, show Fo H 0 O = Fn H O 0 0 by ext; simp [Fo]]; refine congrArg (· * _) ?_; clear * - c; /-> ⊢ Fn h o 0 0 x * ‖x (if v = 0 then 3 else 0)‖⁻¹ = (‖x 0‖ ^ v)⁻¹ * Fn h o 0 (4 - 4 * v) x -/ interval_cases v <;> simp [Fn0, GF_V, mul_comm]
    have U {o O} (a : o < 2) (b : O < 2) := (T a b two_pos).sub (T a b one_lt_two)
    --> U : ∀ {o O : ℕ}, o < 2 → O < 2 → HasInt volume (fun x => w1 h H * (Fo h 0 o x * ‖x (if 0 = 0 then 3 else 0)‖⁻¹ * Fo H 0 O (x ∘ ![0, 2, 1, 3])) - w1 h H * (Fo h 0 o x * ‖x (if 1 = 0 then 3 else 0)‖⁻¹ * Fo H 0 O (x ∘ ![0, 2, 1, 3]))) (w1 h H * ((4 * π) ^ 4 * tree2 0 o O h H) - w1 h H * ((4 * π) ^ 4 * tree2 1 o O h H))
    have B {k : Fin 4 → Fin 4} (c : k.Bijective) := (I (Sd_l2 hF hh 0) (VW_l2 hF hH 0 1) c).sub (I (VW_l2 hF hh 1 0) (Sd_l2 hF hH 0) c)
    --> B : ∀ {k : Fin 4 → Fin 4}, Function.Bijective k → HasInt volume (fun x => Sd h 0 x * VW 0 1 (Sd H 0) (x ∘ k) - VW 1 0 (Sd h 0) x * Sd H 0 (x ∘ k)) (IB (Sd h 0) (VW 0 1 (Sd H 0)) k - IB (VW 1 0 (Sd h 0)) (Sd H 0) k)
    have un {f g : Conf 4 → ℝ} {a b} (p : HasInt volume f a) (q : HasInt volume g b) (e : ∀ x, f x = g x) : a = b := (p.congr e rfl).2.symm.trans q.2
    have e1 := un (B (k := ![0, 1, 2, 3]) (by decide)) (I (Sd_l2 hF hh 0) (Sd_l2 hF hH 7) (k := ![0, 1, 2, 3]) (by decide)) fun x => by simp [id, VW, Sd_eq hF hH, sum_range_succ, fx, fy, fv, fw]; /-> x : Conf 4  ⊢ Sd h 0 x * (SG H 0 0 1 0 0 0 x * (‖x 2‖⁻¹ + ‖x 3‖⁻¹)) - Sd h 0 x * (‖x 0‖⁻¹ + ‖x 1‖⁻¹) * SG H 0 0 1 0 0 0 x = Sd h 0 x * ((-‖x 1‖⁻¹ + -‖x 0‖⁻¹) * SG H 0 0 1 0 0 0 x + (‖x 2‖⁻¹ + ‖x 3‖⁻¹) * SG H 0 0 1 0 0 0 x) -/ ring
    --> e1 : IB (Sd h 0) (VW 0 1 (Sd H 0)) ![0, 1, 2, 3] - IB (VW 1 0 (Sd h 0)) (Sd H 0) ![0, 1, 2, 3] = IB (Sd h 0) (Sd H 7) ![0, 1, 2, 3]
    have e2 := un ((B (k := ![0, 2, 1, 3]) (by decide)).mul (w1 h H)) ((((U two_pos two_pos).add ((U two_pos one_lt_two).mul (cw H 1))).add ((U one_lt_two two_pos).mul (cw h 1))).add ((U one_lt_two one_lt_two).mul (cw h 1 * cw H 1))) fun x => by
      --> x : Conf 4  ⊢ (long)
      simp only [VW, Sd, Sy2, Function.comp_apply, Matrix.cons_val, if_true, one_ne_zero, if_false]; ring
    have e3 := un (B (k := ![2, 3, 0, 1]) (by decide)) .zero fun x => by simp only [VW, Function.comp_apply, Matrix.cons_val]; /-> x : Conf 4  ⊢ Sd h 0 x * (Sd H 0 (x ∘ ![2, 3, 0, 1]) * ((‖x 2‖⁻¹ + ‖x 3‖⁻¹) * 0 + (‖x 0‖⁻¹ + ‖x 1‖⁻¹) * 1)) - Sd h 0 x * ((‖x 0‖⁻¹ + ‖x 1‖⁻¹) * 1 + (‖x 2‖⁻¹ + ‖x 3‖⁻¹) * 0) * Sd H 0 (x ∘ ![2, 3, 0, 1]) = 0 -/ ring
    --> e3 : IB (Sd h 0) (VW 0 1 (Sd H 0)) ![2, 3, 0, 1] - IB (VW 1 0 (Sd h 0)) (Sd H 0) ![2, 3, 0, 1] = 0
    rw [SS] at e1
    --> e1 : … = (1 + cw h 0 * cw H 0) * (1 + cw h 1 * cw H 1) / 2 * (IB (Fo h 0 0) (Fo H 7 0) ![0, 1, 2, 3] + cw H 1 * IB (Fo h 0 0) (Fo H 7 1) ![0, 1, 2, 3])
    rw [Qv_eq, spin_sum (hF.2.1 h hh).2.2 (hF.2.1 H hH).2.2 (Sd_par hF hh 0) (VW_par hF hH 0 1), spin_sum (hF.2.1 h hh).2.2 (hF.2.1 H hH).2.2 (VW_par hF hh 1 0) (Sd_par hF hH 0), sub_eq_zero.1 e3, eq_add_of_sub_eq e1]
    simp only [QV, sum_range_succ _ 1, sum_range_one]
    linear_combination (norm := (simp only [w0, w1]; ring)) A two_pos + cw H 1 * A one_lt_two + e2
  --> ⊢ ((Qf u) (TV hF hh)) (TV hF hH) = (4 * π) ^ 4 * QQ u h H
  rw [DD, SS, SL 0 (Sd_l2 hF hH _) (by decide), SR _ (Fo_l2 hF hh 0 0) (by decide), SR _ (Fo_l2 hF hh 0 1) (by decide)] at F
  simp only [Qf, LinearMap.mk₂_apply, sum_add_distrib]; rw [F]; simp only [Rf_int hF hH (n := 5 + u) (by omega), R, rho_int, P, SS]
  simp only [Fin.sum_univ_six, spin, Matrix.cons_val, QQ, sum_range_succ _ 1, sum_range_one]
  linear_combination (norm := (simp only [w0, w1, w2]; ring)) A two_pos + cw H 1 * A one_lt_two + D + T two_pos two_pos + cw H 1 * T two_pos one_lt_two + cw h 1 * T one_lt_two two_pos + cw h 1 * cw H 1 * T one_lt_two one_lt_two
omit hh hH
theorem four : EnergyAtLeast 4 2 [(Zc, !₂[0, 0, 0])] EL ∧ ¬EnergyAtLeast 4 2 [(Zc, !₂[0, 0, 0])] EU := by
  obtain ⟨V, m, W, Q⟩ : ∃ V : ℕ → Tri, (∀ a, V a ∈ Solves Zc EL) ∧ Qv (V 0) (V 0) = (4 * π) ^ 4 * MV ∧ ∀ u < 2, ∀ a b, u * (a + b) = 0 → Qf u (V a) (V b) = (4 * π) ^ 4 * MM u a b := by
    refine ⟨fun a => ∑ h ∈ range NH, if l : h < NH ∧ cst h = a then TV hF l.1 else 0, fun a => sum_mem fun h _ => by split_ifs; exacts [TV_mem hF _, zero_mem _], ?_, fun u hu a b e => ?_⟩
    --> ⊢ (Qv ((fun a => ∑ h ∈ range NH, if l : h < NH ∧ cst h = a then TV hF ⋯ else 0) 0)) ((fun a => ∑ h ∈ range NH, if l : h < NH ∧ cst h = a then TV hF ⋯ else 0) 0) = (4 * π) ^ 4 * MV
    · have s v w : Qv v w = Qv w v := by
        have e (v w : Tri) : ∑ e, ∑ i, VV i (w e).1 (Psi v) = ∑ i, VV i (Psi w) (Psi v) := by rw [sum_comm, Psi_apply w]; /-> ⊢ ∑ y, ∑ x, ((VV y) (w x).1) (Psi v) = ∑ i, ((VV i) (∑ e, (w e).1)) (Psi v) -/ simp only [LinearMap.map_sum₂]
        simp only [Qv, LinearMap.mk₂_apply, sum_sub_distrib, e, show ∀ i, VV i (Psi w) (Psi v) = VV i (Psi v) (Psi w) from fun i => jM_symm (sgi i) _ _]; /-> ⊢ ∑ x, ((VV x) (Psi v)) (Psi w) - ∑ x, ((Ve x) (w x).1) (Psi v) - ∑ x, ((Ve x) (v x).1) (Psi w) = ∑ x, ((VV x) (Psi v)) (Psi w) - ∑ x, ((Ve x) (v x).1) (Psi w) - ∑ x, ((Ve x) (w x).1) (Psi v) -/ ring
      have t (v : ℕ → Tri) n : Qv (∑ h ∈ range n, v h) (∑ h ∈ range n, v h) = ∑ h ∈ range n, (Qv (v h) (v h) + 2 * ∑ H ∈ range h, Qv (v h) (v H)) := by
        induction n with
        --> ⊢ (Qv (∑ h ∈ range 0, v h)) (∑ h ∈ range 0, v h) = ∑ h ∈ range 0, …
        | zero => simp
        --> ih : (Qv (∑ h ∈ range n, v h)) (∑ h ∈ range n, v h) = ∑ h ∈ range n, ((Qv (v h)) (v h) + 2 * ∑ H ∈ range h, (Qv (v h)) (v H))
        --> ⊢ (Qv (∑ h ∈ range (n + 1), v h)) (∑ h ∈ range (n + 1), v h) = ∑ h ∈ range (n + 1), …
        | succ n ih => rw [sum_range_succ, sum_range_succ, ← ih, ← map_sum]; simp only [map_add, LinearMap.add_apply, s _ (v n)]; /-> ⊢ (Qv (∑ x ∈ range n, v x)) (∑ x ∈ range n, v x) + (Qv (v n)) (∑ x ∈ range n, v x) + ((Qv (v n)) (∑ x ∈ range n, v x) + (Qv (v n)) (v n)) = (Qv (∑ x ∈ range n, v x)) (∑ x ∈ range n, v x) + ((Qv (v n)) (v n) + 2 * (Qv (v n)) (∑ x ∈ range n, v x)) -/ ring
      rw [t, MV, mul_sum]; scg h
      --> h : ℕ;  hi✝ : h ∈ range NH;  x✝ : h < NH
      --> ⊢ (Qv (if l : h < NH ∧ cst h = 0 then TV hF ⋯ else 0)) (if l : h < NH ∧ cst h = 0 then TV hF ⋯ else 0) + 2 * ∑ H ∈ range h, (Qv (if l : h < NH ∧ cst h = 0 then TV hF ⋯ else 0)) (if l : H < NH ∧ cst H = 0 then TV hF ⋯ else 0) = (4 * π) ^ 4 * if cst h = 0 then QV h h + 2 * ∑ H ∈ range h, if cst H = 0 then QV h H else 0 else 0
      by_cases p : cst h = 0; swap; /-> p : ¬cst h = 0 -/ simp [p]
      --> p : cst h = 0
      rw [dif_pos ⟨‹_›, p⟩, if_pos p, (QQ_eq hF _ _ two_pos (zero_mul _)).2 le_rfl (by omega), mul_add, mul_left_comm _ 2, mul_sum _ _ ((4 * π) ^ 4)]; congr 2; scg H
      --> H : ℕ;  hi✝ : H ∈ range h;  x✝ : H < h
      --> ⊢ (Qv (TV hF ⋯)) (if l : H < NH ∧ cst H = 0 then TV hF ⋯ else 0) = (4 * π) ^ 4 * if cst H = 0 then QV h H else 0
      by_cases q : cst H = 0; swap; /-> q : ¬cst H = 0 -/ simp [q]
      --> q : cst H = 0
      rw [dif_pos ⟨by omega, q⟩, if_pos q]; /-> ⊢ (Qv (TV hF ⋯)) (TV hF ⋯) = (4 * π) ^ 4 * QV h H -/ exact (QQ_eq hF _ _ two_pos (zero_mul _)).2 (by omega) (by omega)
    --> u : ℕ;  hu : u < 2;  a b : ℕ;  e : u * (a + b) = 0
    --> ⊢ ((Qf u) ((fun a => ∑ h ∈ range NH, if l : h < NH ∧ cst h = a then TV hF ⋯ else 0) a)) ((fun a => ∑ h ∈ range NH, if l : h < NH ∧ cst h = a then TV hF ⋯ else 0) b) = (4 * π) ^ 4 * MM u a b
    rw [LinearMap.map_sum₂, MM, mul_sum]; scg h
    --> h : ℕ;  hi✝ : h ∈ range NH;  x✝ : h < NH
    --> ⊢ ((Qf u) (if l : h < NH ∧ cst h = a then TV hF ⋯ else 0)) … = (4 * π) ^ 4 * if cst h = a then ∑ H ∈ range NH, if cst H = b then QQ u h H else 0 else 0
    by_cases p : cst h = a; swap; /-> p : ¬cst h = a -/ simp [p]
    --> p : cst h = a
    rw [dif_pos ⟨‹_›, p⟩, if_pos p, map_sum, mul_sum]; scg H
    --> H : ℕ;  hi✝ : H ∈ range NH;  x✝ : H < NH
    --> ⊢ ((Qf u) (TV hF ⋯)) (if l : H < NH ∧ cst H = b then TV hF ⋯ else 0) = (4 * π) ^ 4 * if cst H = b then QQ u h H else 0
    by_cases q : cst H = b; swap; /-> q : ¬cst H = b -/ simp [q]
    --> q : cst H = b
    rw [dif_pos ⟨‹_›, q⟩, if_pos q]; /-> ⊢ ((Qf u) (TV hF ⋯)) (TV hF ⋯) = (4 * π) ^ 4 * QQ u h H -/ exact (QQ_eq hF _ _ hu (by rwa [p, q])).1
  obtain ⟨⟨-, k, a, g, z, -⟩, -, -, -, -, -, -, -, -, up, lo, -⟩ := hF
  --> k : 0 < kap;  a : 0 < alp;  g : 0 < gap;  z : 0 < Zc;  up : Numerics.upper < 0
  --> lo : psd 16 fun a b => MM 0 a b - if a = b then 1e-12 else 0
  have N (v : Tri) : ∑ e, NN (v e).1 (Psi v) = NN (Psi v) (Psi v) := by rw [← LinearMap.map_sum₂, ← Psi_apply]
  constructor
  --> ⊢ EnergyAtLeast 4 2 [(Zc, !₂[0, 0, 0])] EL
  · refine feshbach z k g rfl (Fintype.linearCombination ℝ fun i : Fin 16 => V i) (fun t => by rw [Fintype.linearCombination_apply]; exact sum_mem fun i _ => Submodule.smul_mem _ _ (m _)) fun t n => ?_
    --> t : Fin 16 → ℝ;  n : t ≠ 0  ⊢ 0 < Schur kap gap ((Fintype.linearCombination ℝ fun i => V ↑i) t)
    have e v : Schur kap gap v = Qf 0 v v := by
      have := N v; simp only [Schur, sq_sub NN NN_symm, Qf, LinearMap.mk₂_apply, Fin.sum_univ_six, Rf] at this ⊢
      --> this : (NN (v 0).1) (Psi v) + (NN (v 1).1) (Psi v) + (NN (v 2).1) (Psi v) + (NN (v 3).1) (Psi v) + (NN (v 4).1) (Psi v) + (NN (v 5).1) (Psi v) = (NN (Psi v)) (Psi v)
      --> ⊢ (long)
      norm_num [fx, fy, fv, fw, cP, cQ, -inner_self_eq_norm_sq_to_K]; linear_combination 6 * kap * this
    have p := lo fun i => if l : i < 16 then t ⟨i, l⟩ else 0
    --> p : 0 ≤ ∑ i ∈ range 16, ∑ j ∈ range 16, (if l : i < 16 then t ⟨i, l⟩ else 0) * (fun a b => MM 0 a b - if a = b then 1e-12 else 0) i j * if l : j < 16 then t ⟨j, l⟩ else 0
    simp only [sum_range, Fin.is_lt, dif_pos, Fin.val_inj, mul_sub, sub_mul, sum_sub_distrib, mul_ite, ite_mul, mul_zero, zero_mul, sum_ite_eq, mem_univ, if_true, Fin.eta, sub_nonneg] at p
    --> p : (∑ x, if ↑x ∈ range 16 then t x * 1e-12 * t x else 0) ≤ ∑ x, ∑ x_1, t x * MM 0 ↑x ↑x_1 * t x_1
    obtain ⟨i, n⟩ := Function.ne_iff.1 n
    --> i : Fin 16;  n : t i ≠ 0 i
    refine (mul_pos (show 0 < (4 * π) ^ 4 by positivity) (lt_of_lt_of_le ?_ p)).trans_eq ?_
    --> ⊢ 0 < ∑ x, if ↑x ∈ range 16 then t x * 1e-12 * t x else 0
    · exact sum_pos' (fun i _ => by rw [if_pos (mem_range.2 i.2)]; nlinarith [mul_self_nonneg (t i)]) ⟨i, mem_univ _, by rw [if_pos (mem_range.2 i.2)]; /-> ⊢ 0 < t i * 1e-12 * t i -/ nlinarith [mul_self_pos.2 n]⟩
    --> ⊢ (4 * π) ^ 4 * ∑ x, ∑ x_1, t x * MM 0 ↑x ↑x_1 * t x_1 = …
    rw [e, Fintype.linearCombination_apply, LinearMap.map_sum₂]; simp only [map_sum, mul_sum]
    --> ⊢ ∑ x, ∑ i, (4 * π) ^ 4 * (t x * MM 0 ↑x ↑i * t i) = ∑ x, ∑ x_1, ((Qf 0) (t x • V ↑x)) (t x_1 • V ↑x_1)
    exact sum_congr rfl fun i _ => sum_congr rfl fun j _ => by simp only [map_smul, LinearMap.smul_apply, smul_eq_mul, Q 0 two_pos _ _ (zero_mul _)]; /-> n : t i✝ ≠ 0 i✝;  x✝¹ : i ∈ univ;  j : Fin 16;  x✝ : j ∈ univ  ⊢ (4 * π) ^ 4 * (t i * MM 0 ↑i ↑j * t j) = t j * (t i * ((4 * π) ^ 4 * MM 0 ↑i ↑j)) -/ ring
  --> ⊢ ¬EnergyAtLeast 4 2 [(Zc, !₂[0, 0, 0])] EU
  refine rayleigh (b := bet) k a rfl (m 0) (lt_of_eq_of_lt ?_ (mul_neg_of_pos_of_neg (show 0 < (4 * π) ^ 4 by positivity) up))
  rw [Numerics.upper, mul_add ((4 * π) ^ 4), ← Q 1 one_lt_two 0 0 rfl, mul_left_comm ((4 * π) ^ 4), ← W]
  have U (v : Tri) : ∑ e, Ve e (Psi v) (Psi v) = 3 * ∑ e, ∑ i, VV i (v e).1 (Psi v) := by
    rw [sum_comm]; simp only [← LinearMap.map_sum₂, ← Psi_apply]; simp only [Ve, LinearMap.add_apply, Fin.sum_univ_four, Fin.sum_univ_six, sig, Matrix.cons_val]; ring
  have U := U (V 0); have := N (V 0); simp only [Fin.sum_univ_six] at U; simp only [sq_sub NN NN_symm, Qv, Qf, LinearMap.mk₂_apply, Fin.sum_univ_six, Rf] at this ⊢
  --> this : (NN (V 0 0).1) (Psi (V 0)) + (NN (V 0 1).1) (Psi (V 0)) + (NN (V 0 2).1) (Psi (V 0)) + (NN (V 0 3).1) (Psi (V 0)) + (NN (V 0 4).1) (Psi (V 0)) + (NN (V 0 5).1) (Psi (V 0)) = (NN (Psi (V 0))) (Psi (V 0))
  --> ⊢ (long)
  norm_num [fx, fy, fv, fw, cP, cQ, -inner_self_eq_norm_sq_to_K]; linear_combination alp * Zc * U - (EL - EU - 3 * alp * EL + 6 * (bet + (1 + 3 * alp) * kap)) * this
end FS
end

theorem main : Facts → Claim (-805.337903993) ∧ ¬Claim (-805.337885043) := by
  intro h
  --> h : Facts
  have k := FS.four h
  --> k : EnergyAtLeast 4 2 [(Numerics.Zc, !₂[0, 0, 0])] Numerics.EL ∧ ¬EnergyAtLeast 4 2 [(Numerics.Zc, !₂[0, 0, 0])] Numerics.EU
  rw [show Numerics.Zc = Z by unfold Numerics.Zc Z; norm_num, show Numerics.EL = -805.337903993 by unfold Numerics.EL; norm_num, show Numerics.EU = -805.337885043 by unfold Numerics.EU; norm_num] at k
  --> k : EnergyAtLeast 4 2 [(Z, !₂[0, 0, 0])] (-805.337903993) ∧ ¬EnergyAtLeast 4 2 [(Z, !₂[0, 0, 0])] (-805.337885043)
  exact k
```
